# C₄H₇Li in an optical cavity: bounds proved in Lean

## Problem

I want rigorous lower and upper bounds on the change in the ground-state energy of the molecule C₄H₇Li (SMILES [Li][CH]=C(C)C) when it is put in an optical cavity, in hartree. One mode of light, polarised along z, adds (p² + (ωq − λX)² − ω)/2 to the Hamiltonian, where q and p are the mode's amplitude and momentum, and X is the sum of the electrons' coordinates along its polarisation. In atomic units, ω = 0.11 and λ = 0.024. The Lean file's other two modes are uncoupled, and change nothing. The change is the energy with the light minus that without it. Otherwise the Hamiltonian is the nonrelativistic Coulomb one, with fixed point nuclei, and the energy includes their repulsion. The Lean file below gives their positions in bohr.

## Result

The exact value is between 0 and 0.02542684.

## The claim in Lean 4

```lean
import Mathlib

open MeasureTheory

abbrev Space := EuclideanSpace ℝ (Fin 3)

/-- `N` quantum particles: their masses, their potential energy, and a condition on their wave function. -/
structure Particles (N : ℕ) where
  mass : Fin N → ℝ
  potential : (Fin N → Space) → ℝ
  Allowed : ((Fin N → Space) → ℝ) → Prop

def Particles.IsState {N : ℕ} (S : Particles N) (ψ : (Fin N → Space) → ℝ) : Prop :=
  ContDiff ℝ (⊤ : ℕ∞) ψ ∧ HasCompactSupport ψ ∧ S.Allowed ψ ∧ ∫ x, ψ x ^ 2 = 1

noncomputable def kinetic {N : ℕ} (mass : Fin N → ℝ) (ψ : (Fin N → Space) → ℝ)
    (x : Fin N → Space) : ℝ :=
  ∑ i, ∑ k, fderiv ℝ ψ x (Pi.single i (EuclideanSpace.single k 1)) ^ 2 / (2 * mass i)

noncomputable def Particles.energy {N : ℕ} (S : Particles N) (ψ : (Fin N → Space) → ℝ) : ℝ :=
  ∫ x, (kinetic S.mass ψ x + S.potential x * ψ x ^ 2)

noncomputable def Particles.groundEnergy {N : ℕ} (S : Particles N) : ℝ :=
  sInf (S.energy '' {ψ | S.IsState ψ})

/-- The Pauli principle for electrons, of which the first `up` have spin up and the rest spin down. -/
def Pauli {N : ℕ} (up : ℕ) (ψ : (Fin N → Space) → ℝ) : Prop :=
  ∀ i j : Fin N, i ≠ j → (i.val < up ↔ j.val < up) → ∀ x, ψ (x ∘ Equiv.swap i j) = -ψ x

/-- The Coulomb energy of electrons at `x`, among nuclei given as (charge, position). -/
noncomputable def coulomb {N : ℕ} (nuclei : List (ℝ × Space)) (x : Fin N → Space) : ℝ :=
  ∑ i, ((∑ j ∈ Finset.Iio i, 1 / ‖x i - x j‖) - (nuclei.map fun n => n.1 / ‖x i - n.2‖).sum)

/-- The Coulomb repulsion of the nuclei, with each pair counted once. -/
noncomputable def nuclearRepulsion : List (ℝ × Space) → ℝ
  | [] => 0
  | n :: rest => (rest.map fun m => n.1 * m.1 / ‖n.2 - m.2‖).sum + nuclearRepulsion rest

/-- `N` electrons, `up` of them with spin up, among fixed nuclei. -/
noncomputable def molecule (N up : ℕ) (nuclei : List (ℝ × Space)) : Particles N where
  mass _ := 1
  potential x := coulomb nuclei x + nuclearRepulsion nuclei
  Allowed := Pauli up

/-- The same particles, with a further condition on their wave function. -/
def Particles.restrict {N : ℕ} (S : Particles N) (P : ((Fin N → Space) → ℝ) → Prop) : Particles N :=
  { S with Allowed := fun ψ => S.Allowed ψ ∧ P ψ }

/-- The same particles, with `V` added to their potential energy. -/
def Particles.perturb {N : ℕ} (S : Particles N) (V : (Fin N → Space) → ℝ) : Particles N :=
  { S with potential := fun x => S.potential x + V x }

/-- The energy levels, by the min-max principle. They are counted from 0, with multiplicity. -/
noncomputable def Particles.level {N : ℕ} (S : Particles N) (k : ℕ) : ℝ :=
  sInf {E | ∃ ψ : Fin (k + 1) → (Fin N → Space) → ℝ, ∀ c : Fin (k + 1) → ℝ, ∑ a, c a ^ 2 = 1 →
    S.IsState (∑ a, c a • ψ a) ∧ S.energy (∑ a, c a • ψ a) ≤ E}

noncomputable def mean {N : ℕ} (f ψ : (Fin N → Space) → ℝ) : ℝ :=
  ∫ x, f x * ψ x ^ 2

/-- The value of `A` in the ground state, or its least value if there are several: the lower limit of
`A ψ` as the energy of `ψ` tends to the lowest. -/
noncomputable def Particles.groundValue {N : ℕ} (S : Particles N) (A : ((Fin N → Space) → ℝ) → ℝ) : ℝ :=
  sSup {a | ∃ ε > 0, ∀ ψ, S.IsState ψ → S.energy ψ ≤ S.groundEnergy + ε → a ≤ A ψ}

/-- The particles, coupled to three modes of light with frequency `ω`, polarised along the three axes.
The position of an extra, last particle stands for the modes' amplitudes. Their zero-point energy is subtracted. -/
noncomputable def Particles.inCavity {N : ℕ} (S : Particles N) (ω : ℝ) (coupling : Fin 3 → ℝ) :
    Particles (N + 1) where
  mass := Fin.snoc (α := fun _ => ℝ) S.mass 1
  potential x := S.potential (Fin.init x) +
    ∑ k, ((ω * x (Fin.last N) k - coupling k * ∑ i : Fin N, x i.castSucc k) ^ 2 - ω) / 2
  Allowed ψ := ∀ q : Space, S.Allowed fun x => ψ (Fin.snoc (α := fun _ => Space) x q)

noncomputable def nuclei : List (ℝ × Space) :=
  [(3, !₂[0.521, 5.368, 0]), (6, !₂[1.702, 1.867, 0]), (6, !₂[0.158, -0.17, 0]),
   (6, !₂[1.056, -2.894, 0]), (6, !₂[-2.699, 0.056, 0]), (1, !₂[3.709, 1.289, 0]),
   (1, !₂[0.356, -3.931, -1.667]), (1, !₂[3.125, -3.007, 0]), (1, !₂[0.356, -3.931, 1.667]),
   (1, !₂[-3.55, -0.86, -1.668]), (1, !₂[-3.55, -0.86, 1.668]), (1, !₂[-3.314, 2.043, 0])]

noncomputable def quantity : ℝ :=
  ((molecule 34 17 nuclei).inCavity 0.11 ![0, 0, 0.024]).groundEnergy - (molecule 34 17 nuclei).groundEnergy

def Claim (bound : ℝ) : Prop :=
  bound ≤ quantity
```

## Numerical facts

These assertions were checked in ball arithmetic. The proof assumes them, as the proposition `Facts` about exact real numbers, with their definitions in the namespace `Numerics`. A body of `...` stands for an array in the certificate.

```python
# Left out here: 35 repetitive lines, which define qm_gauss_derivative, qm_gauss_coefficient, qm_boys_down, qm_hermite_coulomb, qm_oscillator, nZ.

def nX(a: Nat, d: Nat) -> Real:
    return (real(0.521) if d == 0 else real(5.368) if d == 1 else real(0)) if a == 0 else (real(1.702) if d == 0 else real(1.867) if d == 1 else real(0)) if a == 1 else (real(0.158) if d == 0 else real(-0.17) if d == 1 else real(0)) if a == 2 else (real(1.056) if d == 0 else real(-2.894) if d == 1 else real(0)) if a == 3 else (real(-2.699) if d == 0 else real(0.056) if d == 1 else real(0)) if a == 4 else (real(3.709) if d == 0 else real(1.289) if d == 1 else real(0)) if a == 5 else (real(0.356) if d == 0 else real(-3.931) if d == 1 else real(-1.667)) if a == 6 else (real(3.125) if d == 0 else real(-3.007) if d == 1 else real(0)) if a == 7 else (real(0.356) if d == 0 else real(-3.931) if d == 1 else real(1.667)) if a == 8 else (real(-3.55) if d == 0 else real(-0.86) if d == 1 else real(-1.668)) if a == 9 else (real(-3.55) if d == 0 else real(-0.86) if d == 1 else real(1.668)) if a == 10 else (real(-3.314) if d == 0 else real(2.043) if d == 1 else real(0))
def sqr(x: Real) -> Real:
    return x * x
def dist2(x: Real, y: Real, z: Real, X: Real, Y: Real, Z: Real) -> Real:
    return sqr(x - X) + sqr(y - Y) + sqr(z - Z)
def vol(a: Real) -> Real:
    return pi / a * sqrt(pi / a)
def mix(a: Real, X: Real, b: Real, Y: Real) -> Real:
    return (a * X + b * Y) / (a + b)
# erf(sqrt(r D)) / sqrt(D)
def sc(r: Real, D: Real) -> Real:
    return 2 * sqrt(r) / sqrt(pi) * boys(0, r * D) if r * D * 1000000000000000 < 1 else erf(sqrt(r * D)) / sqrt(D)
def wt(i: Nat, j: Nat) -> Real:
    return real(1) if i == j else real(2)
# One list of all the spherical Gaussians.
def gN() -> Nat: ...
def gl(i: Nat) -> Real: ...
def gat(i: Nat) -> Nat: ...
def goff(i: Nat, d: Nat) -> Real: ...
@table(gN())
def ga(i: Nat) -> Real:
    return gl(i) if 0 < gl(i) else real(1)
@table(gN(), 3)
def gc(i: Nat, d: Nat) -> Real:
    return nX(gat(i), d) + goff(i, d)
def gd(i: Nat, j: Nat) -> Real:
    return dist2(gc(i, 0), gc(i, 1), gc(i, 2), gc(j, 0), gc(j, 1), gc(j, 2))
def gm(i: Nat, j: Nat) -> Real:
    return ga(i) * ga(j) / (ga(i) + ga(j))
def gS0(i: Nat, j: Nat) -> Real:
    return exp(-gm(i, j) * gd(i, j)) * vol(ga(i) + ga(j))
def gP0(i: Nat, j: Nat, d: Nat) -> Real:
    return mix(ga(i), gc(i, d), ga(j), gc(j, d))
# Only the pairs that are used often are stored.
def gk(i: Nat) -> Nat: ...
@table(gN(), gN())
def gS1(i: Nat, j: Nat) -> Real:
    return gS0(i, j) if gk(i) * gk(j) == 1 else real(0)
@table(gN(), gN(), 3)
def gP1(i: Nat, j: Nat, d: Nat) -> Real:
    return gP0(i, j, d) if gk(i) * gk(j) == 1 else real(0)
def gS(i: Nat, j: Nat) -> Real:
    return gS1(i, j) if gk(i) * gk(j) == 1 else gS0(i, j)
def gP(i: Nat, j: Nat, d: Nat) -> Real:
    return gP1(i, j, d) if gk(i) * gk(j) == 1 else gP0(i, j, d)
def gT(i: Nat, j: Nat) -> Real:
    return gS(i, j) * (gm(i, j) * (3 - 2 * gm(i, j) * gd(i, j)))
def rsc(p: Real, q: Real, D: Real) -> Real:
    return sc(p * q / (p + q), D)
def gE4(i: Nat, j: Nat, k: Nat, l: Nat) -> Real:
    return gS(i, j) * gS(k, l) * rsc(ga(i) + ga(j), ga(k) + ga(l), dist2(gP(i, j, 0), gP(i, j, 1), gP(i, j, 2), gP(k, l, 0), gP(k, l, 1), gP(k, l, 2)))
@table(gN())
def gV(i: Nat) -> Real:
    return vol(ga(i))
def gE3(i: Nat, k: Nat, l: Nat) -> Real:
    return gV(i) * gS(k, l) * rsc(ga(i), ga(k) + ga(l), dist2(gc(i, 0), gc(i, 1), gc(i, 2), gP(k, l, 0), gP(k, l, 1), gP(k, l, 2)))
def gE2(i: Nat, k: Nat) -> Real:
    return gV(i) * gV(k) * rsc(ga(i), ga(k), gd(i, k))
def rov(p: Real, q: Real, D: Real) -> Real:
    return exp(-(p * q / (p + q)) * D) / vol(p * q / (p + q))
def gS3(i: Nat, k: Nat, l: Nat) -> Real:
    return gV(i) * gS(k, l) * rov(ga(i), ga(k) + ga(l), dist2(gc(i, 0), gc(i, 1), gc(i, 2), gP(k, l, 0), gP(k, l, 1), gP(k, l, 2)))
Enn = sum(nZ(a) * nZ(b) / sqrt(sum((nX(a, k) - nX(b, k)) ** 2 for k in range(3))) for a in range(12) for b in range(a))

# Sums of Gaussians in a distance: 0 is the far part of 1/r, 1 the rest from above, 2 the bands, and 3 minus the inverse of what is left.
def rn(f: Nat) -> Nat: ...
def rc(f: Nat, t: Nat) -> Real: ...
def ra(f: Nat, t: Nat) -> Real: ...
def reps(i: Nat) -> Real: ...
def rM(f: Nat) -> Nat: ...
def rpar(f: Nat, i: Nat) -> Real: ...
def gsum(f: Nat, s: Real) -> Real:
    return sum(rc(f, t) * exp(-ra(f, t) * s) for t in range(rn(f)))
def rlog(f: Nat, j: Nat) -> Real:
    u = rpar(f, 0) + rpar(f, 1) * j
    return rpar(f, 2) * (exp(u) - exp(-u))
def rr(f: Nat, j: Nat) -> Real:
    return exp(rlog(f, j))
def rUp(r: Real) -> Real:
    return gsum(0, r ** 2) + gsum(1, r ** 2) + reps(0) * (1 / r ** 2) + reps(1)
def rLo(r: Real) -> Real:
    return gsum(0, r ** 2) + gsum(2, r ** 2) + 1 / -gsum(3, r ** 2)
assert all(0 <= rc(f, t) * ra(f, t) for f in range(4) for t in range(rn(f)))
assert all(0 <= rc(f, t) and 0 < ra(f, t) for f in range(3) for t in range(rn(f)))
assert gsum(3, 0) < 0
assert rr(0, 0) <= reps(0) and 1 / rr(0, rM(0)) <= reps(1)
assert all(1 / rr(0, j) <= rUp(rr(0, j + 1)) for j in range(rM(0)))
assert rLo(0) <= 1 / rr(1, 0) + reps(2) and rLo(rr(1, rM(1))) <= reps(2)
assert all(rLo(rr(1, j)) <= 1 / rr(1, j + 1) + reps(2) for j in range(rM(1)))

# The floor of the potential is sum lc(t) g_t. It is covered by the Gaussians pw(t) g_t.
def nL() -> Nat: ...
def nQ2() -> Nat: ...
def lc(t: Nat) -> Real: ...
def lb(t: Nat) -> Real: ...
def pw(t: Nat) -> Real: ...
def keps(m: Nat) -> Real: ...
def kth(m: Nat) -> Real: ...
def kL() -> Real: ...
nQ = nL() + nQ2()
@table(2, nQ)
def kk(m: Nat, t: Nat) -> Real:
    return pw(t) - ((1 + lb(t)) * lc(t) if t < nL() else real(0)) if m == 0 else -(pw(t) / ga(t))
def kcur(m: Real) -> Real:
    return max(0, 2 * m - 1) * exp(-m)
def kerr(k: Real, a: Real, D: Real, h: Real) -> Real:
    d = max(abs(D) - h, 0)
    S = exp(-a * sqr(d))
    return min(S, (kcur(min(max(3 / 2, a * sqr(d)), a * sqr(abs(D) + h))) if 0 < k else max(0, 1 - 2 * a * sqr(d)) * S) * (a * sqr(h) / 4))
def kfar(t: Nat, x: Real, y: Real, z: Real, h: Real) -> Real:
    return exp(-ga(t) * (sqr(max(abs(x - gc(t, 0)) - h, 0)) + sqr(max(abs(y - gc(t, 1)) - h, 0)) + sqr(max(abs(z - gc(t, 2)) - h, 0))))
@table(2, nQ)
def kabs(m: Nat, t: Nat) -> Real:
    return abs(kk(m, t))
@table(2, nQ)
def kmin(m: Nat, t: Nat) -> Real:
    return min(kk(m, t), 0)
@table(2, nQ)
def klim(m: Nat, t: Nat) -> Real:
    return kth(m) * (ga(t) if m == 0 else real(1)) / kabs(m, t)
def knear(m: Nat, t: Nat, f: Real, h: Real) -> Nat:
    return 1 if klim(m, t) < f and (kk(m, t) < 0 or ga(t) * h < 1) else 0
def kblock(m: Nat, x: Real, y: Real, z: Real, h: Real) -> Nat:
    H = 3 * h
    X = x + H
    Y = y + H
    Z = z + H
    hh = h * h
    @table(nQ)
    def fb(t: Nat) -> Real:
        return kfar(t, X, Y, Z, H)
    @table(nQ)
    def nr(t: Nat) -> Nat:
        return knear(m, t, fb(t), hh)
    @table(nQ)
    def cn(t: Nat) -> Nat:
        return sum(nr(s) for s in range(t + 1)) if nr(t) == 1 else 0
    n = sum(nr(t) for t in range(nQ))
    @table(n)
    def ix(j: Nat) -> Nat:
        return sum(t if cn(t) == j + 1 else 0 for t in range(nQ))
    base = keps(m) + sum(kmin(m, t) * fb(t) for t in range(nQ)) - sum(kmin(m, ix(j)) * fb(ix(j)) for j in range(n))
    @table(3, 7)
    def v(d: Nat, p: Nat) -> Real:
        return (x if d == 0 else y if d == 1 else z) + p * h
    @table(3, 7, n)
    def g(d: Nat, p: Nat, j: Nat) -> Real:
        return exp(-ga(ix(j)) * sqr(v(d, p) - gc(ix(j), d)))
    @table(3, 7, n)
    def u(d: Nat, p: Nat, j: Nat) -> Real:
        return g(d, p, j) + kerr(kk(m, ix(j)), ga(ix(j)), v(d, p) - gc(ix(j), d), h)
    @table(7, 7, n)
    def g2(p: Nat, q: Nat, j: Nat) -> Real:
        return (kk(m, ix(j)) + kabs(m, ix(j))) * g(0, p, j) * g(1, q, j)
    @table(7, 7, n)
    def u2(p: Nat, q: Nat, j: Nat) -> Real:
        return kabs(m, ix(j)) * u(0, p, j) * u(1, q, j)
    return sum((0 if ix(j) < nQ else 1) + sum(0 if ix(i) < ix(j) else 1 for i in range(j)) for j in range(n)) + sum(0 if 0 < base + sum(g2(p, q, j) * g(2, r, j) - u2(p, q, j) * u(2, r, j) for j in range(n)) else 1 for p in range(7) for q in range(7) for r in range(7))
def ktree(m: Nat, n: Nat, x: Real, y: Real, z: Real, h: Real) -> Nat:
    return 1 if n == 0 else 0 if kblock(m, x, y, z, h) == 0 else sum(ktree(m, n - 1, x + real(j % 2) * (3 * h), y + real(j // 2 % 2) * (3 * h), z + real(j // 4) * (3 * h), h / 2) for j in range(8))
assert 0 < kL()
assert all(0 <= keps(m) + sum(min(kk(m, t), 0) * exp(-ga(t) * sqr(max(3 * kL() - abs(gc(t, d)), 0))) for t in range(nQ)) for m in range(2) for d in range(3))
assert all(ktree(m, 18, -3 * kL(), -3 * kL(), -3 * kL(), kL()) == 0 for m in range(2))

# Coulomb integrals from Taylor polynomials, with a relative error of at most beps.
beps = 1 / real(2000000000000000000)
bhalf = 0.4999123
bcut = 45.0001
brad = 1 / real(63)
bfac = 2 / sqrt(pi)
@table(1442)
def bx(j: Nat) -> Real:
    return real(j) / 32
@table(1442, 8)
def bT(j: Nat, n: Nat) -> Real:
    return boys(n, bx(j)) / factorial(n)
@table(2048)
def bedge(j: Nat) -> Real:
    return (real(j) - bhalf) / 32
def bfind(n: Nat, m: Nat, s: Nat, x: Real) -> Nat:
    return m if n == 0 else bfind(n - 1, m + s if bedge(m + s) < x else m, s // 2, x)
def bpoly(j: Nat, x: Real) -> Real:
    e = bx(j) - x
    return bT(j, 0) + e * (bT(j, 1) + e * (bT(j, 2) + e * (bT(j, 3) + e * (bT(j, 4) + e * (bT(j, 5) + e * (bT(j, 6) + e * bT(j, 7))))))) if abs(e) < brad else boys(0, x)
def sca(r: Real, D: Real) -> Real:
    x = r * D
    return 1 / sqrt(D) if bcut < x else bfac * sqrt(r) * bpoly(bfind(11, 0, 1024, x), x)
def rsa(p: Real, q: Real, D: Real) -> Real:
    return sca(p * q / (p + q), D)
def gA4(i: Nat, j: Nat, k: Nat, l: Nat) -> Real:
    return gS(i, j) * gS(k, l) * rsa(ga(i) + ga(j), ga(k) + ga(l), dist2(gP(i, j, 0), gP(i, j, 1), gP(i, j, 2), gP(k, l, 0), gP(k, l, 1), gP(k, l, 2)))
def gA3(i: Nat, k: Nat, l: Nat) -> Real:
    return gV(i) * gS(k, l) * rsa(ga(i), ga(k) + ga(l), dist2(gc(i, 0), gc(i, 1), gc(i, 2), gP(k, l, 0), gP(k, l, 1), gP(k, l, 2)))
def gA2(i: Nat, k: Nat) -> Real:
    return gV(i) * gV(k) * rsa(ga(i), ga(k), gd(i, k))
def gw1(i: Nat) -> Real:
    return abs(gV(i)) * sqrt(sqrt(ga(i)))
def gw2(i: Nat, j: Nat) -> Real:
    return abs(gS(i, j)) * sqrt(sqrt(ga(i) + ga(j)))

# A finite rank below the kinetic energy less the floor.
def nP() -> Nat: ...
def pI(i: Nat) -> Nat: ...
def nD() -> Nat: ...
def msk(t: Nat, i: Nat) -> Nat: ...
def nY1() -> Nat: ...
def nY2() -> Nat: ...
def bX0(k: Nat, a: Nat) -> Real: ...
def bw(k: Nat) -> Real: ...
def bC0(i: Nat, k: Nat) -> Real: ...
def bL(i: Nat, k: Nat) -> Real: ...
def brho(k: Nat) -> Real: ...
def bet(k: Nat) -> Real: ...
def btau(a: Nat) -> Real: ...
def bmu(i: Nat) -> Real: ...
nB = nQ + nD()
nY = nY1() + nY2()
nE = nP() + nB
gam = 1 - keps(1)
assert 0 < gam and 0 <= keps(0)
assert all(0 <= lc(t) and 0 < lb(t) for t in range(nL()))
assert all(0 < pw(t) for t in range(nQ))
@table(nB, nB)
def GF0(a: Nat, b: Nat) -> Real:
    return real(0) if a < b else gA2(a, b)
def GF1(a: Nat, b: Nat) -> Real:
    return GF0(b, a) if a < b else GF0(a, b)
@table(nB, nB)
def GF(a: Nat, b: Nat) -> Real:
    return GF1(a, b) / (2 * pi) + (sqr(btau(a)) + 2 * beps * real(nB) * gw1(a) ** 2 / (2 * pi) if a == b else real(0))
assert psd(nD(), lambda a, b: GF(nQ + a, nQ + b) - (gV(nQ + a) * gV(nQ + a) / 1000000000000000000000000000000 if a == b else real(0)))
@table(nP(), nB)
def GS(i: Nat, b: Nat) -> Real:
    return sum(lc(t) * gA3(b, t, pI(i)) if msk(t, i) == 1 else real(0) for t in range(nL())) / (2 * pi)
def SS(i: Nat, j: Nat) -> Real:
    return sum(lc(t) * sum(lc(s) * gA4(t, pI(i), s, pI(j)) if msk(s, j) == 1 else real(0) for s in range(nL())) if msk(t, i) == 1 else real(0) for t in range(nL())) / (2 * pi)
def gwP(i: Nat) -> Real:
    return sum(abs(lc(t) if msk(t, i) == 1 else real(0)) * gw2(t, pI(i)) for t in range(nL()))
def SSt(i: Nat, j: Nat) -> Real:
    return (real(0) if i < j else wt(i, j) * SS(i, j)) + (3 * beps * real(nP()) * gwP(i) ** 2 / (2 * pi) if i == j else real(0))
def um(t: Nat, i: Nat) -> Real:
    return real(0) if msk(t, i) == 1 else real(1)
@table(nP(), nP())
def bA(i: Nat, j: Nat) -> Real:
    @table(nL())
    def s3(t: Nat) -> Real:
        return gS3(t, pI(i), pI(j))
    return 1 / gam * (2 * sum(lc(t) * s3(t) if msk(t, j) == 1 else real(0) for t in range(nL())) - (1 - gam) * gT(pI(i), pI(j)) - SSt(i, j)) - 2 * keps(0) * gS(pI(i), pI(j)) - sum(lc(t) * (s3(t) + 1 / lb(t) * (um(t, i) * s3(t) * um(t, j))) for t in range(nL()))
@table(nE, nD())
def Yt(j: Nat, a: Nat) -> Real:
    return (GS(j, nQ + a) - (1 - gam) * gS(pI(j), nQ + a) if j < nP() else GF(j - nP(), nQ + a)) / gam
# The large products are done in whole numbers, with 27 bits to a digit, and their errors are bounded.
lof = 0.99987654321
nDD = nD()
@table(3)
def lbe(l: Nat) -> Real:
    return 2 / real(134217728) ** (l + 1)
def dig(n: Nat, m: Nat, x: Real) -> Nat:
    return m if n == 0 else dig(n - 1, m + 2 ** (n - 1) if real(m + 2 ** (n - 1)) < x else m, x)
@table(nD())
def csc(a: Nat) -> Real:
    return 1 / sqrt(GF(nQ + a, nQ + a))
@table(nE)
def LYs(i: Nat) -> Real:
    return sqrt(sum(sqr(Yt(i, k) * csc(k)) for k in range(nDD))) * 101 / 100
@table(nE, nDD)
def LYr(i: Nat, k: Nat) -> Real:
    return (Yt(i, k) * csc(k) / LYs(i) + lof) * 67108864
@table(nE, nDD)
def LY0(i: Nat, k: Nat) -> Nat:
    return dig(27, 0, LYr(i, k))
@table(nE, nDD)
def LY1(i: Nat, k: Nat) -> Nat:
    return dig(27, 0, (LYr(i, k) - LY0(i, k)) * 134217728)
@table(nE, nDD)
def LY2(i: Nat, k: Nat) -> Nat:
    return dig(27, 0, ((LYr(i, k) - LY0(i, k)) * 134217728 - LY1(i, k)) * 134217728)
@table(nE, 3, nDD)
def LYn(i: Nat, l: Nat, k: Nat) -> Nat:
    return LY0(i, k) if l == 0 else LY1(i, k) if l == 1 else LY2(i, k)
@table(nE, nDD)
def LYa(i: Nat, k: Nat) -> Real:
    return sum(lbe(l) * real(LYn(i, l, k)) for l in range(3)) - lof
@table(nE)
def LYt(i: Nat) -> Real:
    return sum(LYa(i, k) for k in range(nDD))
@table(nY)
def LXs(i: Nat) -> Real:
    return sqrt(sum(sqr(bX0(i, k) / csc(k)) for k in range(nDD))) * 101 / 100
@table(nY, nDD)
def LXr(i: Nat, k: Nat) -> Real:
    return (bX0(i, k) / csc(k) / LXs(i) + lof) * 67108864
@table(nY, nDD)
def LX0(i: Nat, k: Nat) -> Nat:
    return dig(27, 0, LXr(i, k))
@table(nY, nDD)
def LX1(i: Nat, k: Nat) -> Nat:
    return dig(27, 0, (LXr(i, k) - LX0(i, k)) * 134217728)
@table(nY, 2, nDD)
def LXn(i: Nat, l: Nat, k: Nat) -> Nat:
    return LX0(i, k) if l == 0 else LX1(i, k)
@table(nY, nDD)
def LXa(i: Nat, k: Nat) -> Real:
    return sum(lbe(l) * real(LXn(i, l, k)) for l in range(2)) - lof
@table(nY)
def LXt(i: Nat) -> Real:
    return sum(LXa(i, k) for k in range(nDD))
@table(nY, nD())
def bX(k: Nat, a: Nat) -> Real:
    return csc(a) * (LXs(k) * LXa(k, a))
@table(nE, nY)
def XYa(i: Nat, j: Nat) -> Real:
    return LYs(i) * LXs(j) * (sum(lbe(l) * lbe(m) * real(sum(LYn(i, l, k) * LXn(j, m, k) for k in range(nDD))) for l in range(3) for m in range(2)) - lof * (LYt(i) + LXt(j) + lof * real(nDD)))
@table(nE)
def LYe(j: Nat) -> Real:
    return sqrt(sum(sqr(abs(Yt(j, a) * csc(a) - LYs(j) * LYa(j, a))) for a in range(nD())))
@table(nY)
def LXe(k: Nat) -> Real:
    return sqrt(sum(sqr(LXs(k) * LXa(k, a)) for a in range(nD())))
@table(nE)
def LZs(i: Nat) -> Real:
    return sqrt(sum(sqr(XYa(i, k)) for k in range(nY))) * 101 / 100
@table(nE, nY)
def LZr(i: Nat, k: Nat) -> Real:
    return (XYa(i, k) / LZs(i) + lof) * 67108864
@table(nE, nY)
def LZ0(i: Nat, k: Nat) -> Nat:
    return dig(27, 0, LZr(i, k))
@table(nE, nY)
def LZ1(i: Nat, k: Nat) -> Nat:
    return dig(27, 0, (LZr(i, k) - LZ0(i, k)) * 134217728)
@table(nE, 2, nY)
def LZn(i: Nat, l: Nat, k: Nat) -> Nat:
    return LZ0(i, k) if l == 0 else LZ1(i, k)
@table(nE, nY)
def LZa(i: Nat, k: Nat) -> Real:
    return sum(lbe(l) * real(LZn(i, l, k)) for l in range(2)) - lof
@table(nE)
def LZt(i: Nat) -> Real:
    return sum(LZa(i, k) for k in range(nY))
@table(nP())
def LCs(i: Nat) -> Real:
    return sqrt(sum(sqr(bC0(i, k)) for k in range(nY))) * 101 / 100
@table(nP(), nY)
def LCr(i: Nat, k: Nat) -> Real:
    return (bC0(i, k) / LCs(i) + lof) * 67108864
@table(nP(), nY)
def LC0(i: Nat, k: Nat) -> Nat:
    return dig(27, 0, LCr(i, k))
@table(nP(), 1, nY)
def LCn(i: Nat, l: Nat, k: Nat) -> Nat:
    return LC0(i, k)
@table(nP(), nY)
def LCa(i: Nat, k: Nat) -> Real:
    return sum(lbe(l) * real(LCn(i, l, k)) for l in range(1)) - lof
@table(nP())
def LCt(i: Nat) -> Real:
    return sum(LCa(i, k) for k in range(nY))
def ZCa(i: Nat, j: Nat) -> Real:
    return LZs(i) * LCs(j) * (sum(lbe(l) * lbe(m) * real(sum(LZn(i, l, k) * LCn(j, m, k) for k in range(nY))) for l in range(2) for m in range(1)) - lof * (LZt(i) + LCt(j) + lof * real(nY)))
@table(nE)
def LZe(j: Nat) -> Real:
    return sqrt(sum(sqr(LYe(j) * LXe(k) + abs(XYa(j, k) - LZs(j) * LZa(j, k))) for k in range(nY)))
@table(nP())
def LCe(k: Nat) -> Real:
    return sqrt(sum(sqr(LCs(k) * LCa(k, l)) for l in range(nY)))
@table(nE, nP() + nY)
def Rwa(j: Nat, k: Nat) -> Real:
    return ZCa(j, k) - (bL(j, k) if j < nP() else real(0)) if k < nP() else XYa(j, k - nP())
def Rwe(j: Nat, k: Nat) -> Real:
    return LZe(j) * LCe(k) if k < nP() else LYe(j) * LXe(k - nP())
@table(nP() + nY)
def rwt(k: Nat) -> Real:
    return bmu(k) if k < nP() else -bw(k - nP())
nR1 = nP() + nY1()
@table(nE)
def LGs(i: Nat) -> Real:
    return sqrt(sum(sqr(Rwa(i, k) * brho(k)) for k in range(nR1))) * 101 / 100
@table(nE, nR1)
def LGr(i: Nat, k: Nat) -> Real:
    return (Rwa(i, k) * brho(k) / LGs(i) + lof) * 67108864
@table(nE, nR1)
def LG0(i: Nat, k: Nat) -> Nat:
    return dig(27, 0, LGr(i, k))
@table(nE, nR1)
def LG1(i: Nat, k: Nat) -> Nat:
    return dig(27, 0, (LGr(i, k) - LG0(i, k)) * 134217728)
@table(nE, 2, nR1)
def LGn(i: Nat, l: Nat, k: Nat) -> Nat:
    return LG0(i, k) if l == 0 else LG1(i, k)
@table(nE, nR1)
def LGa(i: Nat, k: Nat) -> Real:
    return sum(lbe(l) * real(LGn(i, l, k)) for l in range(2)) - lof
@table(nE)
def LGt(i: Nat) -> Real:
    return sum(LGa(i, k) for k in range(nR1))
def GGa(i: Nat, j: Nat) -> Real:
    return LGs(i) * LGs(j) * (sum(lbe(l) * lbe(m) * real(sum(LGn(i, l, k) * LGn(j, m, k) for k in range(nR1))) for l in range(2) for m in range(2)) - lof * (LGt(i) + LGt(j) + lof * real(nR1)))
def Rb(j: Nat, k: Nat) -> Real:
    return LGs(j) * LGa(j, k) / brho(k) if k < nR1 else Rwa(j, k)
def rwb(k: Nat) -> Real:
    return brho(k) ** 2 if k < nR1 else -brho(k) ** 2
@table(nE)
def bdg(j: Nat) -> Real:
    return sum(abs(rwb(k)) * (1 + 1 / bet(k)) * (real(nE) * (Rwe(j, k) + abs(Rwa(j, k) - Rb(j, k))) ** 2) for k in range(nP() + nY))
assert show(sum(bdg(nP() + nQ + a) / sqr(btau(nQ + a)) for a in range(nD())) / nD()) < 1
assert all(0 < brho(k) and 0 < bet(k) and rwb(k) + abs(rwb(k)) * bet(k) <= rwt(k) for k in range(nP() + nY))
assert psd(nP(), lambda i, j: bL(i, j) - (1 / real(1000000000000000) if i == j else real(0)))
def bK(b: Nat, j: Nat) -> Real:
    return (2 / gam if b < nQ else real(0)) * (gS(pI(j), b) - GS(j, b))
def bG(a: Nat, b: Nat) -> Real:
    return GF(a, b) * (-(1 / gam) if b < nQ else 1 / gam) + ((gV(a) / pw(a) if a < nQ else real(0)) if a == b else real(0))
def bE(i: Nat, j: Nat) -> Real:
    return (bA(i, j) if j < nP() else real(0)) if i < nP() else bK(i - nP(), j) if j < nP() else bG(i - nP(), j - nP())
assert psd(nE + nY2(), lambda i, j: (bE(i, j) - (bdg(i) if i == j else real(0)) + (real(0) if i < j else wt(i, j) * GGa(i, j)) if j < nE else real(0)) if i < nE else 2 * (Rb(j, nR1 + (i - nE)) * rwb(nR1 + (i - nE))) if j < nE else -rwb(nR1 + (i - nE)) if i == j else real(0))

# The short-range repulsion is shared among the five heavy atoms.
def pnu() -> Real: ...
def pka() -> Real: ...
assert 0 <= pnu() and 0 <= pka()
assert all(sum(real(0) if b == a else exp(-pnu() * dist2(nX(a, 0), nX(a, 1), nX(a, 2), nX(b, 0), nX(b, 1), nX(b, 2))) for b in range(5)) <= pka() for a in range(5))
def pr2(A: Real, B: Real, C: Real, u: Real, v: Real, K: Real) -> Real:
    return sqrt(pi * pi / (A * B - C * C)) * exp((B * u * u + A * v * v - 2 * C * u * v) / (A * B - C * C) - K)
def pr1(t: Real, n: Real, a: Real, X: Real, b: Real, Y: Real, c: Real, Z: Real, d: Real, V: Real) -> Real:
    return pr2(a + b - t - n, c + d - t - n, t - n, a * X + b * Y, c * Z + d * V, a * X * X + b * Y * Y + c * Z * Z + d * V * V)
nK = rn(3) * 2
@table(nK)
def kco(k: Nat) -> Real:
    return -rc(3, k // 2) * (real(1) if k % 2 == 0 else pka())
def knu(k: Nat) -> Real:
    return real(0) if k % 2 == 0 else pnu()
def dlt(p: Nat, q: Nat) -> Real:
    return real(1) if p == q else real(0)

# A sum of squares for the repulsion near the atoms 0 + A, for A below 1.
def cAm() -> Nat: ...
def cAn() -> Nat: ...
def cAf() -> Nat: ...
def cAa(f: Nat) -> Real: ...
def cAo(f: Nat) -> Real: ...
def cAx(j: Nat, d: Nat) -> Nat: ...
def cAI(A: Nat, j: Nat) -> Nat: ...
def cAU(p: Nat, j: Nat) -> Real: ...
def cAE(i: Nat, j: Nat) -> Real: ...
def cAk(i: Nat) -> Nat: ...
def cAJ(i: Nat, r: Nat) -> Nat: ...
def cAQ(p: Nat, q: Nat, r: Nat, s: Nat) -> Real: ...
def cAT(p: Nat, q: Nat, r: Nat, s: Nat) -> Real: ...
def cAS(p: Nat, q: Nat, r: Nat, s: Nat) -> Real: ...
def cAc(p: Nat, q: Nat) -> Real: ...
assert all(cAI(A, j) < nD() and ga(nQ + cAI(A, j)) == cAa(cAx(j, d)) and gat(nQ + cAI(A, j)) == 0 + A and goff(nQ + cAI(A, j), d) == cAo(cAx(j, d)) for A in range(1) for j in range(cAm()) for d in range(3))
assert all(-ra(3, k // 2) < cAa(cAx(j, 0)) and knu(k) < cAa(cAx(j, 0)) for k in range(nK) for j in range(cAm()))
@table(cAf(), cAf(), cAf(), cAf(), nK)
def cAt(i: Nat, j: Nat, k: Nat, l: Nat, t: Nat) -> Real:
    return pr1(-ra(3, t // 2), knu(t), cAa(i), cAo(i), cAa(j), cAo(j), cAa(k), cAo(k), cAa(l), cAo(l))
@table(cAm(), cAm(), cAm(), cAm())
def cA0(i: Nat, j: Nat, k: Nat, l: Nat) -> Real:
    return sum(kco(t) * (cAt(cAx(i, 0), cAx(j, 0), cAx(k, 0), cAx(l, 0), t) * cAt(cAx(i, 1), cAx(j, 1), cAx(k, 1), cAx(l, 1), t) * cAt(cAx(i, 2), cAx(j, 2), cAx(k, 2), cAx(l, 2), t)) for t in range(nK)) if j <= i and l <= k else real(0)
@table(cAn(), cAm(), cAm(), cAm())
def cA1(s: Nat, i: Nat, j: Nat, k: Nat) -> Real:
    return sum(cAU(s, l) * (cA0(i, j, k, l) if l <= k else cA0(i, j, l, k)) for l in range(cAm())) if j <= i else real(0)
@table(cAn(), cAn(), cAm(), cAm())
def cA2(q: Nat, s: Nat, i: Nat, j: Nat) -> Real:
    return sum(cAU(q, k) * cA1(s, i, j, k) for k in range(cAm())) if j <= i else real(0)
@table(cAn(), cAn(), cAn(), cAm())
def cA3(r: Nat, q: Nat, s: Nat, i: Nat) -> Real:
    return sum(cAU(r, j) * (cA2(q, s, i, j) if j <= i else cA2(q, s, j, i)) for j in range(cAm()))
@table(cAn(), cAn(), cAn(), cAn())
def cA4(p: Nat, r: Nat, q: Nat, s: Nat) -> Real:
    return sum(cAU(p, i) * cA3(r, q, s, i) for i in range(cAm()))
cAN = cAn() * cAn()
@table(cAN, cAN)
def cA5(k: Nat, l: Nat) -> Real:
    return cA4(k // cAn(), l // cAn(), k % cAn(), l % cAn())
@table(cAN, cAN)
def cAO(i: Nat, k: Nat) -> Real:
    return sum(cAE(i, r) * cA5(k, cAJ(i, r)) if cAJ(i, r) < cAN else real(0) for r in range(cAk(i)))
def cAM(i: Nat, j: Nat) -> Real:
    return 2 * sum(cAE(i, r) if cAJ(i, r) == j else real(0) for r in range(cAk(i))) - sum(cAE(j, r) * cAO(i, cAJ(j, r)) if cAJ(j, r) < cAN else real(0) for r in range(cAk(j)))
def cAW(p: Nat, q: Nat, r: Nat, s: Nat) -> Real:
    return cAQ(r, s, p, q) - 2 * cAT(p, s, r, q) - cAT(p, r, s, q) + cAS(p, r, s, q)
assert all(psd(2 * cAn(), lambda p, q: dlt(p, q) - dlt(p % 2, q % 2) * sum(cAU(p // 2, i) * gS(nQ + cAI(A, i), nQ + cAI(A, j)) * cAU(q // 2, j) for i in range(cAm()) for j in range(cAm()))) for A in range(1))
assert psd(cAn() * cAn(), lambda i, j: cAQ(i // cAn(), i % cAn(), j // cAn(), j % cAn()))
assert psd(cAn() * cAn(), lambda i, j: cAT(i // cAn(), i % cAn(), j // cAn(), j % cAn()))
assert psd(cAn() * cAn(), lambda i, j: cAS(i // cAn(), i % cAn(), j // cAn(), j % cAn()))
assert psd(cAn() * cAn(), lambda i, j: cAM(i, j) - (cAW(i // cAn(), i % cAn(), j // cAn(), j % cAn()) + cAW(i % cAn(), i // cAn(), j % cAn(), j // cAn())))
@table(cAn(), cAn())
def cAu(a: Nat, b: Nat) -> Real:
    return sum(cAQ(k, b, a, k) + cAQ(b, k, k, a) - 2 * cAQ(k, b, k, a) - 2 * cAQ(b, k, a, k) + 3 * cAT(a, k, b, k) + cAS(a, k, b, k) for k in range(cAn())) - sum((cAS(a, b, r, s) + cAS(r, s, a, b)) * cAc(r, s) for r in range(cAn()) for s in range(cAn()))
cAC = sum(cAQ(p, q, r, s) * (4 * dlt(p, r) * dlt(q, s) - 2 * dlt(p, s) * dlt(q, r)) + cAS(p, q, r, s) * (cAc(p, q) * cAc(r, s)) for p in range(cAn()) for q in range(cAn()) for r in range(cAn()) for s in range(cAn()))
@table(1, nD(), cAn())
def cAF(A: Nat, a: Nat, p: Nat) -> Real:
    return sum(cAU(p, j) if cAI(A, j) == a else real(0) for j in range(cAm()))
@table(1, nD(), cAn())
def cAG(A: Nat, b: Nat, p: Nat) -> Real:
    return sum(cAu(p, r) * cAF(A, b, r) for r in range(cAn()))
def cAH(A: Nat, a: Nat, b: Nat) -> Real:
    return sum(cAF(A, a, p) * cAG(A, b, p) for p in range(cAn()))

# A sum of squares for the repulsion near the atoms 1 + A, for A below 4.
def cBm() -> Nat: ...
def cBn() -> Nat: ...
def cBf() -> Nat: ...
def cBa(f: Nat) -> Real: ...
def cBo(f: Nat) -> Real: ...
def cBx(j: Nat, d: Nat) -> Nat: ...
def cBI(A: Nat, j: Nat) -> Nat: ...
def cBU(p: Nat, j: Nat) -> Real: ...
def cBE(i: Nat, j: Nat) -> Real: ...
def cBk(i: Nat) -> Nat: ...
def cBJ(i: Nat, r: Nat) -> Nat: ...
def cBQ(p: Nat, q: Nat, r: Nat, s: Nat) -> Real: ...
def cBT(p: Nat, q: Nat, r: Nat, s: Nat) -> Real: ...
def cBS(p: Nat, q: Nat, r: Nat, s: Nat) -> Real: ...
def cBc(p: Nat, q: Nat) -> Real: ...
assert all(cBI(A, j) < nD() and ga(nQ + cBI(A, j)) == cBa(cBx(j, d)) and gat(nQ + cBI(A, j)) == 1 + A and goff(nQ + cBI(A, j), d) == cBo(cBx(j, d)) for A in range(4) for j in range(cBm()) for d in range(3))
assert all(-ra(3, k // 2) < cBa(cBx(j, 0)) and knu(k) < cBa(cBx(j, 0)) for k in range(nK) for j in range(cBm()))
@table(cBf(), cBf(), cBf(), cBf(), nK)
def cBt(i: Nat, j: Nat, k: Nat, l: Nat, t: Nat) -> Real:
    return pr1(-ra(3, t // 2), knu(t), cBa(i), cBo(i), cBa(j), cBo(j), cBa(k), cBo(k), cBa(l), cBo(l))
@table(cBm(), cBm(), cBm(), cBm())
def cB0(i: Nat, j: Nat, k: Nat, l: Nat) -> Real:
    return sum(kco(t) * (cBt(cBx(i, 0), cBx(j, 0), cBx(k, 0), cBx(l, 0), t) * cBt(cBx(i, 1), cBx(j, 1), cBx(k, 1), cBx(l, 1), t) * cBt(cBx(i, 2), cBx(j, 2), cBx(k, 2), cBx(l, 2), t)) for t in range(nK)) if j <= i and l <= k else real(0)
@table(cBn(), cBm(), cBm(), cBm())
def cB1(s: Nat, i: Nat, j: Nat, k: Nat) -> Real:
    return sum(cBU(s, l) * (cB0(i, j, k, l) if l <= k else cB0(i, j, l, k)) for l in range(cBm())) if j <= i else real(0)
@table(cBn(), cBn(), cBm(), cBm())
def cB2(q: Nat, s: Nat, i: Nat, j: Nat) -> Real:
    return sum(cBU(q, k) * cB1(s, i, j, k) for k in range(cBm())) if j <= i else real(0)
@table(cBn(), cBn(), cBn(), cBm())
def cB3(r: Nat, q: Nat, s: Nat, i: Nat) -> Real:
    return sum(cBU(r, j) * (cB2(q, s, i, j) if j <= i else cB2(q, s, j, i)) for j in range(cBm()))
@table(cBn(), cBn(), cBn(), cBn())
def cB4(p: Nat, r: Nat, q: Nat, s: Nat) -> Real:
    return sum(cBU(p, i) * cB3(r, q, s, i) for i in range(cBm()))
cBN = cBn() * cBn()
@table(cBN, cBN)
def cB5(k: Nat, l: Nat) -> Real:
    return cB4(k // cBn(), l // cBn(), k % cBn(), l % cBn())
@table(cBN, cBN)
def cBO(i: Nat, k: Nat) -> Real:
    return sum(cBE(i, r) * cB5(k, cBJ(i, r)) if cBJ(i, r) < cBN else real(0) for r in range(cBk(i)))
def cBM(i: Nat, j: Nat) -> Real:
    return 2 * sum(cBE(i, r) if cBJ(i, r) == j else real(0) for r in range(cBk(i))) - sum(cBE(j, r) * cBO(i, cBJ(j, r)) if cBJ(j, r) < cBN else real(0) for r in range(cBk(j)))
def cBW(p: Nat, q: Nat, r: Nat, s: Nat) -> Real:
    return cBQ(r, s, p, q) - 2 * cBT(p, s, r, q) - cBT(p, r, s, q) + cBS(p, r, s, q)
assert all(psd(2 * cBn(), lambda p, q: dlt(p, q) - dlt(p % 2, q % 2) * sum(cBU(p // 2, i) * gS(nQ + cBI(A, i), nQ + cBI(A, j)) * cBU(q // 2, j) for i in range(cBm()) for j in range(cBm()))) for A in range(4))
assert psd(cBn() * cBn(), lambda i, j: cBQ(i // cBn(), i % cBn(), j // cBn(), j % cBn()))
assert psd(cBn() * cBn(), lambda i, j: cBT(i // cBn(), i % cBn(), j // cBn(), j % cBn()))
assert psd(cBn() * cBn(), lambda i, j: cBS(i // cBn(), i % cBn(), j // cBn(), j % cBn()))
assert psd(cBn() * cBn(), lambda i, j: cBM(i, j) - (cBW(i // cBn(), i % cBn(), j // cBn(), j % cBn()) + cBW(i % cBn(), i // cBn(), j % cBn(), j // cBn())))
@table(cBn(), cBn())
def cBu(a: Nat, b: Nat) -> Real:
    return sum(cBQ(k, b, a, k) + cBQ(b, k, k, a) - 2 * cBQ(k, b, k, a) - 2 * cBQ(b, k, a, k) + 3 * cBT(a, k, b, k) + cBS(a, k, b, k) for k in range(cBn())) - sum((cBS(a, b, r, s) + cBS(r, s, a, b)) * cBc(r, s) for r in range(cBn()) for s in range(cBn()))
cBC = sum(cBQ(p, q, r, s) * (4 * dlt(p, r) * dlt(q, s) - 2 * dlt(p, s) * dlt(q, r)) + cBS(p, q, r, s) * (cBc(p, q) * cBc(r, s)) for p in range(cBn()) for q in range(cBn()) for r in range(cBn()) for s in range(cBn()))
@table(4, nD(), cBn())
def cBF(A: Nat, a: Nat, p: Nat) -> Real:
    return sum(cBU(p, j) if cBI(A, j) == a else real(0) for j in range(cBm()))
@table(4, nD(), cBn())
def cBG(A: Nat, b: Nat, p: Nat) -> Real:
    return sum(cBu(p, r) * cBF(A, b, r) for r in range(cBn()))
def cBH(A: Nat, a: Nat, b: Nat) -> Real:
    return sum(cBF(A, a, p) * cBG(A, b, p) for p in range(cBn()))

# On each axis, every one-dimensional factor is close to one and the same average of its control values.
def NN(d: Nat) -> Nat: ...
def NNm() -> Nat: ...
def nm(d: Nat, p: Nat) -> Real: ...
def ns(d: Nat, p: Nat) -> Real: ...
def nw(d: Nat, p: Nat) -> Real: ...
def hs0(d: Nat) -> Real: ...
def nF() -> Nat: ...
def fd(f: Nat) -> Nat: ...
def fa(f: Nat) -> Real: ...
def fk(f: Nat, j: Nat) -> Real: ...
def fat(f: Nat) -> Nat: ...
def fo(f: Nat, j: Nat) -> Real: ...
def fder(f: Nat) -> Nat: ...
def fc(f: Nat, p: Nat) -> Real: ...
def fM(f: Nat) -> Real: ...
def feta() -> Real: ...
def fm(f: Nat, j: Nat) -> Real:
    return nX(fat(f), fd(f)) + fo(f, j)
def hker(o: Real, m: Real, s: Real, n: Real, t: Real) -> Real:
    return sqrt(s) * sqrt(t) * (exp(-sqr(m - n) / (s - o + (t - o))) / sqrt(s - o + (t - o)))
@table(3, NNm(), NNm())
def hK(d: Nat, p: Nat, q: Nat) -> Real:
    return hker(hs0(d), nm(d, p), ns(d, p), nm(d, q), ns(d, q))
def xc(f: Nat, l: Nat, o: Nat) -> Real:
    return fk(f, l) * (1 - real(o) if fder(f) == 0 else (2 * real(o) - 1) / feta())
def hnorm(f: Nat) -> Real:
    @table(NN(fd(f)) + 8)
    def c(j: Nat) -> Real:
        return -(nw(fd(f), j) * fc(f, j)) if j < NN(fd(f)) else xc(f, (j - NN(fd(f))) // 2, (j - NN(fd(f))) % 2)
    @table(NN(fd(f)) + 8)
    def m(j: Nat) -> Real:
        return nm(fd(f), j) if j < NN(fd(f)) else fm(f, (j - NN(fd(f))) // 2) - real((j - NN(fd(f))) % 2) * feta()
    @table(NN(fd(f)) + 8)
    def s(j: Nat) -> Real:
        return ns(fd(f), j) if j < NN(fd(f)) else 1 / fa(f)
    n = NN(fd(f))
    return sum(c(i) * sum((hK(fd(f), i, j) if i < n and j < n else hker(hs0(fd(f)), m(i), s(i), m(j), s(j))) * c(j) for j in range(n + 8)) for i in range(n + 8))
assert 0 < feta() and all(0 < hs0(d) for d in range(3))
assert all(0 <= nw(d, p) and hs0(d) < ns(d, p) for d in range(3) for p in range(NN(d)))
assert all(fd(f) < 3 and hs0(fd(f)) < 1 / fa(f) and fc(f, NN(fd(f))) == 0 for f in range(nF()))
assert all(abs(fc(f, p)) <= fM(f) for f in range(nF()) for p in range(NN(fd(f)) + 1))
@table(nF())
def fe(f: Nat) -> Real:
    return sqrt(hnorm(f) / sqrt(hs0(fd(f)) + hs0(fd(f)))) + sum(abs(fk(f, j)) * (2 * fa(f) * feta()) for j in range(4))
def plain(f: Nat, d: Nat) -> Nat:
    return 1 if f < nF() and fd(f) == d and fder(f) == 0 and fk(f, 0) == 1 and fk(f, 1) == 0 and fk(f, 2) == 0 and fk(f, 3) == 0 else 0
def flat(k: Nat) -> Real:
    return real(6) if k == 0 or k == 4 else real(20) if k == 2 else -real(1) if k == 5 else -real(15)
def fl0() -> Real: ...
def fle(d: Nat) -> Real: ...
def flc(d: Nat, j: Nat) -> Real:
    return nw(d, j) if j < NN(d) else -((1 - fle(d)) * flat(j - NN(d)))
def flm(d: Nat, j: Nat) -> Real:
    return nm(d, j) if j < NN(d) else real(0)
def fls(d: Nat, j: Nat) -> Real:
    return ns(d, j) if j < NN(d) else 1 / ((real(j - NN(d)) + 1) * fl0())
assert all(hs0(d) < fls(d, j) for d in range(3) for j in range(NN(d) + 6))
assert all(fle(d) <= 1 and sqrt(sum(flc(d, i) * sum(hker(hs0(d), flm(d, i), fls(d, i), flm(d, j), fls(d, j)) * flc(d, j) for j in range(NN(d) + 6)) for i in range(NN(d) + 6)) / sqrt(hs0(d) + hs0(d))) <= fle(d) for d in range(3))

# Blocks of separable terms. Blocks 4 i + 3 are the two functions g, and 4 i + d their derivatives.
# Then come nS single Gaussians, and two blocks for each band of each certificate.
def nS() -> Nat: ...
def nC() -> Nat: ...
def tm(d: Nat) -> Nat: ...
def tn(B: Nat, d: Nat) -> Nat: ...
def ti(B: Nat, d: Nat, a: Nat) -> Nat: ...
def toff(B: Nat) -> Nat: ...
def tdat(i: Nat) -> Real: ...
def oN(d: Nat) -> Nat: ...
def oC(k: Nat, a: Nat, b: Nat, c: Nat) -> Real: ...
def oU(d: Nat, p: Nat, a: Nat) -> Real: ...
def oZ(d: Nat, p: Nat, a: Nat) -> Nat: ...
def qa(k: Nat, j: Nat, i: Nat) -> Real: ...
def qt(k: Nat, i: Nat) -> Real: ...
def qd(k: Nat) -> Real: ...
def qeta() -> Real: ...
def gmx(i: Nat) -> Real: ...
nT = 8 + nS() + nC() * rn(2) * 2
def tB(k: Nat, b: Nat) -> Nat:
    return 8 + nS() + (k * rn(2) + b) * 2
def tC(B: Nat, a: Nat, b: Nat, c: Nat) -> Real:
    return tdat(toff(B) + (c * tn(B, 1) + b) * tn(B, 0) + a)
assert 0 < qeta()
assert all(ti(B, d, a) < nF() and fd(ti(B, d, a)) == d for B in range(nT) for d in range(3) for a in range(tn(B, d)))
def terr3(f: Nat, g: Nat, h: Nat) -> Real:
    return (fM(f) + fe(f)) * (fM(g) + fe(g)) * (fM(h) + fe(h)) - fM(f) * fM(g) * fM(h)
@table(nT)
def terr(B: Nat) -> Real:
    return sum(abs(tC(B, a, b, c)) * terr3(ti(B, 0, a), ti(B, 1, b), ti(B, 2, c)) for c in range(tn(B, 2)) for b in range(tn(B, 1)) for a in range(tn(B, 0)))
@table(NN(2) + 1, nT, tm(2))
def tZ(r: Nat, B: Nat, c: Nat) -> Real:
    return fc(ti(B, 2, c), r)
def qsq(k: Nat, a0: Real, a1: Real, a2: Real, b0: Real, b1: Real, b2: Real) -> Real:
    return sum(sqr(qa(k, j, 1) * a0 + qa(k, j, 2) * b0) + sqr(qa(k, j, 1) * a1 + qa(k, j, 2) * b1) + sqr(qa(k, j, 0) + (qa(k, j, 1) * a2 + qa(k, j, 2) * b2)) for j in range(3))
def okp(D: Real, O: Real) -> Nat:
    return 0 if 0 < O and 1 <= D * O else 1
def slab(p: Nat) -> Nat:
    @table(nT, tm(2), tm(1))
    def T1(B: Nat, c: Nat, b: Nat) -> Real:
        return (sum(tC(B, a, b, c) * fc(ti(B, 0, a), p) for a in range(tn(B, 0))) if b < tn(B, 1) else real(0)) if c < tn(B, 2) else real(0)
    @table(nC(), oN(2), oN(1))
    def O1(k: Nat, c: Nat, b: Nat) -> Real:
        return sum(oC(k, a, b, c) * oU(0, p, a) if oZ(0, p, a) == 1 else real(0) for a in range(oN(0)))
    def row(q: Nat) -> Nat:
        @table(nT, tm(2))
        def T2(B: Nat, c: Nat) -> Real:
            return sum(T1(B, c, b) * fc(ti(B, 1, b), q) for b in range(tn(B, 1))) if c < tn(B, 2) else real(0)
        @table(nC(), oN(2))
        def O2(k: Nat, c: Nat) -> Real:
            return sum(O1(k, c, b) * oU(1, q, b) if oZ(1, q, b) == 1 else real(0) for b in range(oN(1)))
        def pt(r: Nat) -> Nat:
            @table(nT)
            def V(B: Nat) -> Real:
                return sum(T2(B, c) * tZ(r, B, c) for c in range(tn(B, 2)))
            com = sum(V(8 + m) for m in range(nS()))
            return (0 if abs(V(3)) + terr(3) <= gmx(0) and abs(V(7)) + terr(7) <= gmx(1) else 1) + sum(okp(qd(k) + com + sum(V(tB(k, b)) + V(tB(k, b) + 1) for b in range(rn(2))) - qt(k, 0) * V(3) - qt(k, 1) * V(7) - (1 + qeta()) * qsq(k, V(0), V(1), V(2), V(4), V(5), V(6)), sum(O2(k, c) * oU(2, r, c) if oZ(2, r, c) == 1 else real(0) for c in range(oN(2)))) for k in range(nC()))
        return sum(pt(r) for r in range(NN(2) + 1))
    return sum(row(q) for q in range(NN(1) + 1))
assert all(slab(p) == 0 for p in range(NN(0) + 1))

# Onsager's inequality for each band, on a lattice of Gaussians.
def bh(b: Nat) -> Real: ...
def theta(k: Real) -> Real:
    return sqrt(pi / k) * ((1 + exp(-(pi * (pi / k)))) / (1 - exp(-(pi * (pi / k)))))
@table(rn(2))
def bmax(b: Nat) -> Real:
    return rc(2, b) / theta(4 * ra(2, b) * bh(b) ** 2) ** 3
def site(f: Nat, d: Nat, a: Real, o: Real) -> Nat:
    return 1 if plain(f, d) == 1 and fa(f) == a and fat(f) == 0 and fo(f, 0) == o else 0
assert all(0 < bh(b) for b in range(rn(2)))
assert all(tn(tB(k, b) + 1, d) == tn(tB(k, b), d) and all(site(ti(tB(k, b), d, a), d, 2 * ra(2, b), fo(ti(tB(k, b), d, 0), 0) + a * bh(b)) == 1 and site(ti(tB(k, b) + 1, d, a), d, 4 * ra(2, b), fo(ti(tB(k, b), d, 0), 0) + a * bh(b)) == 1 for a in range(tn(tB(k, b), d))) for k in range(nC()) for b in range(rn(2)) for d in range(3))
assert all(-2 * tC(tB(k, t) + 1, a, b, c) <= bmax(t) and (tC(tB(k, t) + 1, a, b, c) < 0 or tC(tB(k, t) + 1, a, b, c) == 0 and tC(tB(k, t), a, b, c) == 0) for k in range(nC()) for t in range(rn(2)) for a in range(tn(tB(k, t), 0)) for b in range(tn(tB(k, t), 1)) for c in range(tn(tB(k, t), 2)))
def ocst(g: Real, n: Real) -> Real:
    return g * g / (-4 * n) if n < 0 else real(0)
def oconst(B: Nat) -> Real:
    return sum(ocst(tC(B, a, b, c), tC(B + 1, a, b, c)) for c in range(tn(B, 2)) for b in range(tn(B, 1)) for a in range(tn(B, 0)))

# The integrals of the separable functions against products of two Gaussians. The pairs along z come first.
def nM() -> Nat: ...
def nMz() -> Nat: ...
def nYZ() -> Nat: ...
def oNm() -> Nat: ...
def md(m: Nat) -> Nat: ...
def ma(m: Nat) -> Nat: ...
def mb(m: Nat) -> Nat: ...
def yzy(m: Nat) -> Nat: ...
def yzz(m: Nat) -> Nat: ...
def mpx(i: Nat, j: Nat) -> Nat: ...
def mpyz(i: Nat, j: Nat) -> Nat: ...
def same(d: Nat, i: Nat, j: Nat) -> Nat:
    return 1 if ga(i) == ga(j) and goff(i, d) == goff(j, d) and (gat(i) == gat(j) or nX(gat(i), d) == nX(gat(j), d)) else 0
def isp(d: Nat, m: Nat, i: Nat, j: Nat) -> Nat:
    return 1 if md(m) == d and (same(d, ma(m), i) == 1 and same(d, mb(m), j) == 1 or same(d, ma(m), j) == 1 and same(d, mb(m), i) == 1) else 0
assert all(isp(0, mpx(i, j), nQ + i, nQ + j) == 1 and isp(1, yzy(mpyz(i, j)), nQ + i, nQ + j) == 1 and isp(2, yzz(mpyz(i, j)), nQ + i, nQ + j) == 1 for i in range(nD()) for j in range(nD()))
def tri1(a: Real, X: Real, b: Real, Y: Real, c: Real, Z: Real) -> Real:
    return exp(sqr(a * X + b * Y + c * Z) / (a + b + c) - (a * X * X + b * Y * Y + c * Z * Z)) * sqrt(pi / (a + b + c))
@table(nM(), NNm())
def mT(m: Nat, p: Nat) -> Real:
    return tri1(ga(ma(m)), gc(ma(m), md(m)), ga(mb(m)), gc(mb(m), md(m)), 1 / ns(md(m), p), nm(md(m), p))
@table(nM())
def mO(m: Nat) -> Real:
    return tri1(ga(ma(m)), gc(ma(m), md(m)), ga(mb(m)), gc(mb(m), md(m)), 0, 0)
def oVn(d: Nat, a: Nat, p: Nat) -> Real:
    return oU(d, p, a) if oZ(d, p, a) == 1 else real(0)
@table(3, oNm(), NNm())
def oW(d: Nat, a: Nat, p: Nat) -> Real:
    return (oVn(d, a, p) - oVn(d, a, NN(d))) * nw(d, p)
@table(3, oNm(), NNm())
def oWz(d: Nat, a: Nat, p: Nat) -> Nat:
    return 0 if oW(d, a, p) == 0 else 1
@table(nM(), oNm())
def mJ(m: Nat, a: Nat) -> Real:
    d = md(m)
    return oVn(d, a, NN(d)) * mO(m) + sum(real(0) if oWz(d, a, p) == 0 else oW(d, a, p) * mT(m, p) for p in range(NN(d)))
@table(nC(), nMz(), oN(0), oN(1))
def S1(k: Nat, m: Nat, a: Nat, b: Nat) -> Real:
    return sum(oC(k, a, b, c) * mJ(m, c) for c in range(oN(2)))
@table(nC(), nYZ(), oN(0))
def S2(k: Nat, m: Nat, a: Nat) -> Real:
    y = yzy(m)
    z = yzz(m)
    return sum(S1(k, z, a, b) * mJ(y, b) for b in range(oN(1)))
@table(nC(), nD(), nD())
def OM(k: Nat, i: Nat, j: Nat) -> Real:
    return sum(S2(k, mpyz(i, j), a) * mJ(mpx(i, j), a) for a in range(oN(0)))

# The certificates: lower bounds on the energy in several one-body potentials.
def nI(A: Nat, t: Nat) -> Nat: ...
def sI(m: Nat) -> Nat: ...
def mn() -> Nat: ...
def mY(k: Nat, j: Nat, l: Nat) -> Real: ...
hs = 1 - 272 * reps(0)
assert 0 < hs and nL() <= gN()
assert all(nI(A, t) < gN() and ga(nI(A, t)) == ra(1, t) and gat(nI(A, t)) == A and all(goff(nI(A, t), d) == 0 for d in range(3)) for A in range(12) for t in range(rn(1)))
assert all(sI(m) < gN() and all(tn(8 + m, d) == 1 and plain(ti(8 + m, d, 0), d) == 1 and fa(ti(8 + m, d, 0)) == ga(sI(m)) and fat(ti(8 + m, d, 0)) == gat(sI(m)) and fo(ti(8 + m, d, 0), 0) == goff(sI(m), d) for d in range(3)) for m in range(nS()))
assert all(sum(tC(8 + m, 0, 0, 0) if sI(m) == i else real(0) for m in range(nS())) + sum(nZ(A) * rc(1, t) if nI(A, t) == i else real(0) for A in range(12) for t in range(rn(1))) <= sum(hs * lc(t) if t == i else real(0) for t in range(nL())) for i in range(gN()))
@table(nD(), nD())
def Uc(a: Nat, b: Nat) -> Real:
    return cAH(0, a, b) + sum(cBH(A, a, b) for A in range(4))
@table(nD(), nY)
def bXt(a: Nat, k: Nat) -> Real:
    return bX(k, a)
@table(nD(), nD())
def Braw(a: Nat, b: Nat) -> Real:
    return sum(bw(k) * (bXt(a, k) * bXt(b, k)) for k in range(nY))
@table(nC(), nD(), mn())
def mL(k: Nat, a: Nat, j: Nat) -> Real:
    return sum(mY(k, j, l) * bXt(a, l) for l in range(nY))
@table(nC(), nD(), nD())
def Mm(k: Nat, a: Nat, b: Nat) -> Real:
    return sum(mL(k, a, j) * mL(k, b, j) for j in range(mn()))
@table(nC(), nD(), nD())
def Bk(k: Nat, b: Nat, a: Nat) -> Real:
    return 1 / 2 * (hs * Braw(a, b) + (Mm(k, a, b) - Uc(a, b)) + (hs * Braw(b, a) + (Mm(k, b, a) - Uc(b, a))))
@table(nC(), nD(), nD())
def OB(k: Nat, i: Nat, b: Nat) -> Real:
    return sum(OM(k, i, a) * Bk(k, b, a) for a in range(nD()))
assert all(psd(nD(), lambda i, j: OM(k, i, j) - (gV(nQ + i) / 1000000000000000000000000 if i == j else real(0))) for k in range(nC()))
assert all(psd(nD(), lambda i, j: OM(k, i, j) + (real(0) if i < j else wt(i, j) * sum(OB(k, i, b) * OM(k, j, b) for b in range(nD())))) for k in range(nC()))
def qerr(k: Nat) -> Real:
    return sum(terr(8 + m) for m in range(nS())) + sum(terr(tB(k, b)) + terr(tB(k, b) + 1) for b in range(rn(2))) + abs(qt(k, 0)) * terr(3) + abs(qt(k, 1)) * terr(7) + (1 + 1 / qeta()) * sum((abs(qa(k, j, 1)) * terr(d) + abs(qa(k, j, 2)) * terr(d + 4)) ** 2 for j in range(3) for d in range(3))
def qmu(k: Nat) -> Real:
    return -(qd(k) + show(qerr(k)) + 34 * reps(1) + 2 * hs * keps(0))
farC = 17 * gsum(0, 0) + sum(nZ(a) * gsum(0, dist2(nX(a, 0), nX(a, 1), nX(a, 2), nX(b, 0), nX(b, 1), nX(b, 2))) * nZ(b) for a in range(12) for b in range(12)) / 2
def qcst(k: Nat) -> Real:
    return Enn - farC - 561 * reps(2) - sum(oconst(tB(k, b)) for b in range(rn(2)))
@table(nC())
def Ek(k: Nat) -> Real:
    return show(34 * qmu(k) - 2 * sum(Mm(k, a, b) * gS(nQ + a, nQ + b) for a in range(nD()) for b in range(nD())) + qcst(k) - cAC - 4 * cBC)

# The control values, on one cell, of a quadratic spline, its derivative, and its product with the local coordinate.
def ct0(u: Nat, a: Real, b: Real, c: Real) -> Real:
    return (a + b) / 2 if u == 0 else (a + 5 * b) / 6 if u == 1 else (5 * b + c) / 6 if u == 2 else (b + c) / 2
def ct1(u: Nat, a: Real, b: Real, c: Real) -> Real:
    return b - a if u == 0 else (b + c - 2 * a) / 3 if u == 1 else (2 * c - a - b) / 3 if u == 2 else c - b
def ct2(u: Nat, a: Real, b: Real, c: Real) -> Real:
    return real(0) if u == 0 else (a + b) / 6 if u == 1 else 2 * b / 3 if u == 2 else (b + c) / 2

def hN() -> Nat: ...
def hI(p: Nat) -> Nat: ...
def hC(i: Nat, p: Nat) -> Real: ...
def Eup() -> Real: ...
@table(17, 17)
def hW(i: Nat, j: Nat) -> Real:
    return sum(hC(j, p) * sum(gS(hI(p), hI(q)) * hC(i, q) for q in range(hN())) for p in range(hN())) - sum(hW(k, j) * hW(k, i) / hW(k, k) for k in range(i))
@table(17, hN())
def hU(i: Nat, p: Nat) -> Real:
    return (hC(i, p) - sum(hW(k, i) / sqrt(hW(k, k)) * hU(k, p) for k in range(i))) / sqrt(hW(i, i))
assert all(0 < hW(i, i) for i in range(17))
@table(hN(), hN())
def hP(p: Nat, q: Nat) -> Real:
    return sum(hU(i, p) * hU(i, q) for i in range(17))
def hOne(i: Nat, j: Nat) -> Real:
    return gT(i, j) - sum(nZ(a) * (gS(i, j) * sc(ga(i) + ga(j), dist2(gP(i, j, 0), gP(i, j, 1), gP(i, j, 2), nX(a, 0), nX(a, 1), nX(a, 2)))) for a in range(12))
@table(hN(), hN())
def hw(p: Nat, q: Nat) -> Real:
    return gw2(hI(p), hI(q))
def hTwoA(p: Nat, q: Nat, r: Nat, s: Nat) -> Real:
    c = 4 * hP(p, q) * hP(r, s) - hP(p, s) * hP(q, r) - hP(p, r) * hP(q, s)
    return c * gA4(hI(p), hI(q), hI(r), hI(s)) + abs(c) * (beps * (hw(p, q) * hw(r, s)))
assert show(Enn + sum((hP(p, q) + hP(p, q)) * hOne(hI(p), hI(q)) for p in range(hN()) for q in range(hN())) + sum(wt(p, r) * sum(wt(p, q) * sum(wt(r, s) * hTwoA(p, q, r, s) for s in range(r + 1)) for q in range(p + 1)) for p in range(hN()) for r in range(p + 1)) / 2) <= Eup()

# The trial function F and the localising weights are splines in the two sums of g over the electrons.
def sn(i: Nat) -> Nat: ...
def sh(i: Nat) -> Real: ...
def sdat(k: Nat, i: Nat, j: Nat) -> Real: ...
def sbd(i: Nat) -> Real: ...
def sc2() -> Real: ...
def sw() -> Real: ...
def dfac(f: Nat, g: Nat) -> Nat:
    return 1 if fder(f) == 0 and fder(g) == 1 and fa(g) == fa(f) and fat(g) == fat(f) and fd(g) == fd(f) and sum(0 if fk(g, j) == fk(f, j) and fo(g, j) == fo(f, j) else 1 for j in range(4)) == 0 else 0
def ofac(f: Nat) -> Nat:
    return 1 if fder(f) == 0 and fk(f, 2) == -fk(f, 0) and fk(f, 3) == -fk(f, 1) and fm(f, 2) == -fm(f, 0) and fm(f, 3) == -fm(f, 1) else 0
assert all(toff(4 * i + d) == toff(4 * i + 3) and all(tn(4 * i + d, e) == tn(4 * i + 3, e) and all(d == e and dfac(ti(4 * i + 3, e, a), ti(4 * i + d, e, a)) == 1 or not d == e and ti(4 * i + d, e, a) == ti(4 * i + 3, e, a) for a in range(tn(4 * i + 3, e))) for e in range(3)) for i in range(2) for d in range(3))
assert all(ofac(ti(4 * i + 3, 2, a)) == 1 for i in range(2) for a in range(tn(4 * i + 3, 2)))
assert 0 < nC() and 0 < sbd(0) and 0 < sw() and sw() <= 0.11
assert all(0 < sn(i) and 0 < sh(i) and 34 * gmx(i) * sh(i) <= real(sn(i)) / 2 for i in range(2))
nJ = nC() * 2
sl2 = sw() / (2 * 0.11 ** 2)
@table(nJ + 1, sn(0) + 2, sn(1) + 2)
def sv(k: Nat, i: Nat, j: Nat) -> Real:
    return sdat(k // 2, i, j) if k % 2 == 0 else sdat(k // 2, sn(0) + 1 - i, sn(1) + 1 - j)
def sgn(k: Nat) -> Real:
    return real(1) if k % 2 == 0 else -real(1)
def s00(k: Nat, p: Nat, q: Nat, u: Nat, v: Nat) -> Real:
    return ct0(u, ct0(v, sv(k, p, q), sv(k, p, q + 1), sv(k, p, q + 2)), ct0(v, sv(k, p + 1, q), sv(k, p + 1, q + 1), sv(k, p + 1, q + 2)), ct0(v, sv(k, p + 2, q), sv(k, p + 2, q + 1), sv(k, p + 2, q + 2)))
def s10(k: Nat, p: Nat, q: Nat, u: Nat, v: Nat) -> Real:
    return ct1(u, ct0(v, sv(k, p, q), sv(k, p, q + 1), sv(k, p, q + 2)), ct0(v, sv(k, p + 1, q), sv(k, p + 1, q + 1), sv(k, p + 1, q + 2)), ct0(v, sv(k, p + 2, q), sv(k, p + 2, q + 1), sv(k, p + 2, q + 2)))
def s01(k: Nat, p: Nat, q: Nat, u: Nat, v: Nat) -> Real:
    return ct0(u, ct1(v, sv(k, p, q), sv(k, p, q + 1), sv(k, p, q + 2)), ct1(v, sv(k, p + 1, q), sv(k, p + 1, q + 1), sv(k, p + 1, q + 2)), ct1(v, sv(k, p + 2, q), sv(k, p + 2, q + 1), sv(k, p + 2, q + 2)))
def s20(k: Nat, p: Nat, q: Nat, u: Nat, v: Nat) -> Real:
    return ct2(u, ct0(v, sv(k, p, q), sv(k, p, q + 1), sv(k, p, q + 2)), ct0(v, sv(k, p + 1, q), sv(k, p + 1, q + 1), sv(k, p + 1, q + 2)), ct0(v, sv(k, p + 2, q), sv(k, p + 2, q + 1), sv(k, p + 2, q + 2)))
def s02(k: Nat, p: Nat, q: Nat, u: Nat, v: Nat) -> Real:
    return ct0(u, ct2(v, sv(k, p, q), sv(k, p, q + 1), sv(k, p, q + 2)), ct2(v, sv(k, p + 1, q), sv(k, p + 1, q + 1), sv(k, p + 1, q + 2)), ct2(v, sv(k, p + 2, q), sv(k, p + 2, q + 1), sv(k, p + 2, q + 2)))
@table(nJ, 3, 3)
def QQ(k: Nat, a: Nat, b: Nat) -> Real:
    return sum(qa(k // 2, j, a) * qa(k // 2, j, b) for j in range(3))
def chk3(a: Real, b: Real, c: Real, d: Real, e: Real, f: Real) -> Nat:
    return 0 if 0 < f and 0 < d * f - e * e and 0 < (a * f - c * c) * (d * f - e * e) - sqr(b * f - c * e) else 1
def fin(p: Nat, q: Nat, u: Nat, v: Nat) -> Nat:
    @table(nJ + 1)
    def P(k: Nat) -> Real:
        return s00(k, p, q, u, v)
    @table(nJ + 1)
    def X(k: Nat) -> Real:
        return s10(k, p, q, u, v) * sh(0)
    @table(nJ + 1)
    def Y(k: Nat) -> Real:
        return s01(k, p, q, u, v) * sh(1)
    def S(a: Nat, b: Nat) -> Real:
        return sum(P(k) * QQ(k, a, b) for k in range(nJ))
    x = real(p) - real(sn(0)) / 2
    y = real(q) - real(sn(1)) / 2
    L = sum((Ek(k // 2) - Eup()) * P(k) + sgn(k) * (qt(k // 2, 0) * ((s20(k, p, q, u, v) + x * P(k)) / sh(0)) + qt(k // 2, 1) * ((s02(k, p, q, u, v) + y * P(k)) / sh(1))) for k in range(nJ))
    return (0 if abs(P(nJ)) <= sbd(1) else 1) + sum(0 if sbd(0) <= P(k) and P(k) <= sbd(1) else 1 for k in range(nJ)) + chk3((sc2() + L - sqr(P(nJ))) / 34 - sl2 + S(0, 0), sl2 * X(nJ) + S(0, 1), sl2 * Y(nJ) + S(0, 2), S(1, 1) - sl2 * X(nJ) * X(nJ) - 1001 / 8000 * sum(X(k) * X(k) / P(k) for k in range(nJ)), S(1, 2) - sl2 * X(nJ) * Y(nJ) - 1001 / 8000 * sum(X(k) * Y(k) / P(k) for k in range(nJ)), S(2, 2) - sl2 * Y(nJ) * Y(nJ) - 1001 / 8000 * sum(Y(k) * Y(k) / P(k) for k in range(nJ)))
assert all(fin(p, q, u, v) == 0 for p in range(sn(0)) for q in range(sn(1)) for u in range(4) for v in range(4))
Top = (0.11 - sw()) ** 2 / (4 * sw()) + 0.024 ** 2 / 2 * sc2()

assert show(Top) < 0.02542684
```

The certificate's arrays, by value or by size: pI: 431; hI: 108; nI: 12 × 21; sI: 141; gk: 2911; gN = 2911; gl: 2911; gat: 2911; goff: 2911 × 3; hN = 108; hC: 17 × 108; Eup = -162.8242178499658; nL = 193; nQ2 = 1528; lc: 193; bX0: 552 × 552; bC0: 431 × 552; nP = 431; nD = 552; nY1 = 85; nY2 = 467; pw: 1721; keps = [0.0004, 0.6341275793092773]; kth = [0.00015, 0.0002]; kL = 8.0; msk: 193 × 431; bw: 552; bmu: 431; lb: 193; bL: 431 × 431; btau: 2273; brho: 983; bet: 983; rn = [21, 21, 5, 7]; rc: 4 × 21; ra: 4 × 21; reps = [2e-07, 1.2e-05, 2.5e-05]; rM = [470627, 258153]; rpar = [[-2.740808858663923, 1.1e-05, 1.0], [-2.1689386043294894, 1.875e-05, 0.8]]; pnu = 1.25; pka = 0.00035297515569254756; cAm = 20; cAn = 14; cAf = 11; cAa: 11; cAo: 11; cAx: 20 × 3; cAI = [[0, 1, 2, 3, 4, 5, 6, 7, 8, 9, 10, 11, 12, 13, 14, 15, 16, 17, 18, 19]]; cAU: 14 × 20; cAE: 196 × 52; cAk: 196; cAJ: 196 × 52; cAQ: 14 × 14 × 14 × 14; cAT: 14 × 14 × 14 × 14; cAS: 14 × 14 × 14 × 14; cAc: 14 × 14; cBm = 49; cBn = 36; cBf = 22; cBa: 22; cBo: 22; cBx: 49 × 3; cBI: 4 × 49; cBU: 36 × 49; cBE: 1296 × 246; cBk: 1296; cBJ: 1296 × 246; cBQ: 36 × 36 × 36 × 36; cBT: 36 × 36 × 36 × 36; cBS: 36 × 36 × 36 × 36; cBc: 36 × 36; NN = [172, 185, 117]; NNm = 186; nm: 3 × 186; ns: 3 × 186; nw: 3 × 186; hs0 = [0.0004775417430909799, 0.00047615035040270896, 0.00048056315262520814]; fle = [2.1682067792810044e-06, 3.774832104646694e-06, 2.2913958534859626e-06]; fl0 = 0.0048828125; feta = 1.4901161193847656e-08; ….

The calls to `show` printed:

```text
[0.002787123168941373664439147 +/- 4.32e-14]
[0.001567233741617898080195783 +/- 4.44e-6]
[-252.3466329259060756276497 +/- 1.51e-4]
[0.001741848757446652110152882 +/- 4.16e-6]
[-202.5725889788563759494861 +/- 1.42e-4]
[0.001335096796044248598039692 +/- 1.54e-6]
[-200.8585630281998433708646 +/- 5.21e-5]
[0.001265178796701711778209727 +/- 1.05e-6]
[-185.2576195668566535177420 +/- 3.57e-5]
[-162.8242198542904173176031 +/- 1.97e-18]
[0.02542682430367400836223570 +/- 2.71e-27]
```

## Proof

Comments that start with `-->` or `/->` are Lean's own output: what is new in the first goal and its hypotheses before the next tactic, apart from very long entries. In them, … is a subterm that hasn't changed since that goal or hypothesis was last shown.

```lean
-- Left out here: 1248 repetitive declarations (Config, unit, unitOf, …, sqr_eq).
section
noncomputable section
namespace W
open QM Finset Numerics Real
lemma nsq (x y : Space) : ‖x - y‖ ^ 2 = dist2 (x 0) (x 1) (x 2) (y 0) (y 1) (y 2) := by
  simp [EuclideanSpace.real_norm_sq_eq, Fin.sum_univ_three, dist2, sqr_eq]

def G (a : ℝ) (A : Space) (x : Space) : ℝ := exp (-a * ‖x - A‖ ^ 2)
variable {a b : ℝ} {A B : Space}
lemma G_trial (h : 0 < a) : Trial (G a A) := by unfold G; fun_prop (disch := positivity)
@[fun_prop] lemma G_diff : Differentiable ℝ (G a A) := by
  unfold G; simp only [nsq, dist2, sqr]; fun_prop
lemma G_pos (x) : 0 < G a A x := exp_pos _
def mid (a : ℝ) (A : Space) (b : ℝ) (B : Space) : Space :=
  !₂[mix a (A 0) b (B 0), mix a (A 1) b (B 1), mix a (A 2) b (B 2)]
lemma G_mul (h : a + b ≠ 0) (x) :
    G a A x * G b B x = exp (-(a * b / (a + b)) * ‖A - B‖ ^ 2) * G (a + b) (mid a A b B) x := by
  simp only [G, ← exp_add, nsq, dist2, sqr, mid, mix]
  congr 1; simp; field_simp; ring
lemma vol_eq (h : 0 < a) : vol a = √(π / a) ^ 3 := by
  rw [vol, pow_succ, sq_sqrt (by positivity)]
lemma vol_pos (h : 0 < a) : 0 < vol a := by rw [vol]; positivity
lemma herm (x : Space) : hermiteGauss a 0 (A - x) = G a A x := by
  simp [hermiteGauss, G, qm_gauss_derivative, norm_sub_rev]
lemma G_int (h : 0 < a) : ∫ x, G a A x = vol a := by
  have := hermiteGauss_gaussian (p := a) (q := 0) (l := 0) (P := A) (C := A) h le_rfl
  simp only [herm] at this
  simpa [vol_eq h, G] using this
lemma pd_G (k : Fin 3) (x) : pd (unit k) (G a A) x = -2 * a * (x k - A k) * G a A x := by
  unfold G
  simp (disch := fun_prop) only [pd_exp, pd_const_mul, pd_norm_sq]; ring

lemma sc_eq {r D : ℝ} (hr : 0 ≤ r) (hD : 0 ≤ D) : sc r D = 2 * √r / √π * boys 0 (r * D) := by
  unfold sc; split_ifs with h
  --> h : r * D * 1000000000000000 < 1  ⊢ 2 * √r / √π * boys 0 (r * D) = 2 * √r / √π * boys 0 (r * D)
  · rfl
  --> h : ¬r * D * 1000000000000000 < 1  ⊢ erf √(r * D) / √D = 2 * √r / √π * boys 0 (r * D)
  · have h0 : D ≠ 0 := by rintro rfl; /-> hD : 0 ≤ 0;  h : ¬r * 0 * 1000000000000000 < 1  ⊢ False -/ simp at h
    rw [sqrt_mul hr, ← softCoulomb_eq_erf _ (by positivity), softCoulomb_eq_boys, sq_sqrt hr, sq_sqrt hD]
lemma hc0 (X : Space) : hermiteCoulomb 0 a 0 X = boys 0 (a * ‖X‖ ^ 2) := by
  have : (0 : Fin 3 → ℕ) = ![0, 0, 0] := by ext i; fin_cases i <;> rfl
  rw [this, hermiteCoulomb_zero, EuclideanSpace.real_norm_sq_eq, Fin.sum_univ_three]; simp

/-- A Gaussian cloud of total charge `q`. -/
structure Cloud (f : Space → ℝ) (q a : ℝ) (A : Space) : Prop where
  pos : 0 < a
  eq : ∀ x, f x = q / vol a * G a A x
variable {f g : Space → ℝ} {q r : ℝ}
lemma Cloud.int (h : Cloud f q a A) : ∫ x, f x = q := by
  simp [h.eq, integral_const_mul, G_int h.pos, (vol_pos h.pos).ne']
lemma Cloud.nuc (h : Cloud f q a A) (C : Space) : ∫ x, 1 / ‖x - C‖ * f x = q * sc a (‖A - C‖ ^ 2) := by
  have ha := h.pos
  --> ha : 0 < a
  have := hermiteGauss_coulomb (l := 0) (P := A) (C := C) ha
  --> this : ∫ (x : Space), 1 / ‖x - C‖ * hermiteGauss a 0 (A - x) = 2 * π / a * hermiteCoulomb 0 a 0 (A - C)
  simp only [herm, hc0] at this
  --> this : ∫ (x : Space), 1 / ‖x - C‖ * G a A x = 2 * π / a * boys 0 (a * ‖A - C‖ ^ 2)
  have e : ∀ x, 1 / ‖x - C‖ * f x = q / vol a * (1 / ‖x - C‖ * G a A x) := fun x => by rw [h.eq]; /-> x : Space  ⊢ 1 / ‖x - C‖ * (q / vol a * G a A x) = q / vol a * (1 / ‖x - C‖ * G a A x) -/ ring
  simp only [e, integral_const_mul, this, sc_eq ha.le (sq_nonneg _), vol, sqrt_div pi_pos.le]
  --> ⊢ q / (π / a * (√π / √a)) * (2 * π / a * boys 0 (a * ‖A - C‖ ^ 2)) = q * (2 * √a / √π * boys 0 (a * ‖A - C‖ ^ 2))
  field_simp
lemma Cloud.rep (h : Cloud f q a A) (k : Cloud g r b B) :
    ∫ x, ∫ y, f x * g y / ‖x - y‖ = q * r * rsc a b (‖A - B‖ ^ 2) := by
  have ha := h.pos; have hb := k.pos
  --> ha : 0 < a;  hb : 0 < b
  have := hermiteGauss_repulsion (l := 0) (m := 0) (P := A) (Q := B) ha hb
  --> this : ∫ (x : Space) (y : Space), hermiteGauss a 0 (A - x) * hermiteGauss b 0 (B - y) / ‖x - y‖ = 2 * π ^ 2 * √(π / (a + b)) / (a * b) * ((-1) ^ (0 0 + 0 1 + 0 2) * hermiteCoulomb 0 (a * b / (a + b)) (0 + 0) (A - B))
  simp only [herm, add_zero, hc0, Pi.zero_apply, pow_zero, one_mul] at this
  --> this : ∫ (x : Space) (y : Space), G a A x * G b B y / ‖x - y‖ = … * boys 0 (a * b / (a + b) * ‖A - B‖ ^ 2)
  have e : ∀ x y, f x * g y / ‖x - y‖ = q / vol a * (r / vol b) * (G a A x * G b B y / ‖x - y‖) := by
    intro x y; rw [h.eq, k.eq]; /-> x y : Space  ⊢ q / vol a * G a A x * (r / vol b * G b B y) / ‖x - y‖ = … -/ ring
  simp only [e, integral_const_mul, this, rsc]
  --> ⊢ q / vol a * (r / vol b) * (2 * π ^ 2 * √(π / (a + b)) / (a * b) * boys 0 (a * b / (a + b) * ‖A - B‖ ^ 2)) = q * r * sc (a * b / (a + b)) (‖A - B‖ ^ 2)
  rw [sc_eq (by positivity) (sq_nonneg _), sqrt_div (x := a * b) (by positivity), sqrt_mul ha.le]
  --> ⊢ … = q * r * (2 * (√a * √b / √(a + b)) / √π * boys 0 (a * b / (a + b) * ‖A - B‖ ^ 2))
  simp only [vol, sqrt_div pi_pos.le]
  --> ⊢ q / (π / a * (√π / √a)) * (r / (π / b * (√π / √b))) * (2 * π ^ 2 * (√π / √(a + b)) / (a * b) * …) = …
  field_simp
lemma Cloud.ov (h : Cloud f q a A) (k : Cloud g r b B) : ∫ x, f x * g x = q * r * rov a b (‖A - B‖ ^ 2) := by
  have ha := h.pos; have hb := k.pos
  --> ha : 0 < a;  hb : 0 < b
  have e : ∀ x, f x * g x = q / vol a * (r / vol b) * (G a A x * G b B x) := by
    intro x; rw [h.eq, k.eq]; /-> x : Space  ⊢ q / vol a * G a A x * (r / vol b * G b B x) = q / vol a * (r / vol b) * (G a A x * G b B x) -/ ring
  have v : vol (a + b) = vol a * vol b / vol (a * b / (a + b)) := by
    rw [vol_eq ha, vol_eq hb, vol_eq (by positivity), vol_eq (by positivity), ← mul_pow, ← div_pow,
      ← sqrt_mul (by positivity), ← sqrt_div (by positivity)]
    --> ⊢ √(π / (a + b)) ^ 3 = √(π / a * (π / b) / (π / (a * b / (a + b)))) ^ 3
    congr 2; /-> ⊢ π / (a + b) = π / a * (π / b) / (π / (a * b / (a + b))) -/ field_simp
  simp only [e, G_mul (add_pos ha hb).ne', integral_const_mul, G_int (add_pos ha hb), rov, v]
  --> ⊢ q / vol a * (r / vol b) * (rexp (-(a * b / (a + b)) * ‖A - B‖ ^ 2) * (vol a * vol b / vol (a * b / (a + b)))) = q * r * (rexp (-(a * b / (a + b)) * ‖A - B‖ ^ 2) / vol (a * b / (a + b)))
  have := vol_pos ha; have := vol_pos hb
  --> this✝ : 0 < vol a;  this : 0 < vol b
  field_simp

def gC (i : ℕ) : Space := !₂[gc i 0, gc i 1, gc i 2]
def gf (i : ℕ) : Space → ℝ := G (ga i) (gC i)
lemma ga_pos (i) : 0 < ga i := by unfold ga; /-> ⊢ 0 < if 0 < gl i then gl i else 1 -/ split_ifs with h <;> simp_all
@[fun_prop] lemma gf_trial (i) : Trial (gf i) := G_trial (ga_pos i)
@[fun_prop] lemma gf_diff (i) : Differentiable ℝ (gf i) := G_diff
lemma gf_pos (i x) : 0 < gf i x := G_pos x
lemma cl1 (i) : Cloud (gf i) (gV i) (ga i) (gC i) :=
  ⟨ga_pos i, fun x => by simp [gV, (vol_pos (ga_pos i)).ne', gf]⟩
lemma cl2 (i j) : Cloud (fun x => gf i x * gf j x) (gS i j) (ga i + ga j) !₂[gP i j 0, gP i j 1, gP i j 2] := by
  have h := add_pos (ga_pos i) (ga_pos j)
  --> h : 0 < ga i + ga j
  refine ⟨h, fun x => ?_⟩
  --> x : Space
  --> ⊢ gf i x * gf j x = gS i j / vol (ga i + ga j) * G (ga i + ga j) !₂[gP i j 0, gP i j 1, gP i j 2] x
  have s : gS i j = gS0 i j := by rw [gS, gS1]; /-> ⊢ (if gk i * gk j = 1 then if gk i * gk j = 1 then gS0 i j else 0 else gS0 i j) = gS0 i j -/ split_ifs <;> rfl
  have p : ∀ d, gP i j d = gP0 i j d := fun d => by rw [gP, gP1]; /-> d : ℕ  ⊢ (if gk i * gk j = 1 then if gk i * gk j = 1 then gP0 i j d else 0 else gP0 i j d) = gP0 i j d -/ split_ifs <;> rfl
  rw [gf, gf, G_mul h.ne', s, p, p, p, gS0, mul_div_cancel_right₀ _ (vol_pos h).ne', nsq]; /-> ⊢ rexp (-(ga i * ga j / (ga i + ga j)) * dist2 ((gC i).ofLp 0) ((gC i).ofLp 1) ((gC i).ofLp 2) ((gC j).ofLp 0) ((gC j).ofLp 1) ((gC j).ofLp 2)) * G (ga i + ga j) (mid (ga i) (gC i) (ga j) (gC j)) x = rexp (-gm i j * gd i j) * G (ga i + ga j) !₂[gP0 i j 0, gP0 i j 1, gP0 i j 2] x -/ rfl
lemma gS_eq (i j) : ∫ x, gf i x * gf j x = gS i j := (cl2 i j).int
lemma gS3_eq (i k l) : ∫ x, gf i x * (gf k x * gf l x) = gS3 i k l := by rw [(cl1 i).ov (cl2 k l), nsq]; /-> ⊢ gV i * gS k l * rov (ga i) (ga k + ga l) (dist2 ((gC i).ofLp 0) ((gC i).ofLp 1) ((gC i).ofLp 2) (!₂[gP k l 0, gP k l 1, gP k l 2].ofLp 0) (!₂[gP k l 0, gP k l 1, gP k l 2].ofLp 1) (!₂[gP k l 0, gP k l 1, gP k l 2].ofLp 2)) = gS3 i k l -/ rfl
lemma gE2_eq (i k) : ∫ x, ∫ y, gf i x * gf k y / ‖x - y‖ = gE2 i k := by rw [(cl1 i).rep (cl1 k), nsq]; /-> ⊢ gV i * gV k * rsc (ga i) (ga k) (dist2 ((gC i).ofLp 0) ((gC i).ofLp 1) ((gC i).ofLp 2) ((gC k).ofLp 0) ((gC k).ofLp 1) ((gC k).ofLp 2)) = gE2 i k -/ rfl
lemma gE3_eq (i k l) : ∫ x, ∫ y, gf i x * (gf k y * gf l y) / ‖x - y‖ = gE3 i k l := by
  rw [(cl1 i).rep (cl2 k l), nsq]; /-> ⊢ gV i * gS k l * rsc (ga i) (ga k + ga l) (dist2 ((gC i).ofLp 0) ((gC i).ofLp 1) ((gC i).ofLp 2) (!₂[gP k l 0, gP k l 1, gP k l 2].ofLp 0) (!₂[gP k l 0, gP k l 1, gP k l 2].ofLp 1) (!₂[gP k l 0, gP k l 1, gP k l 2].ofLp 2)) = gE3 i k l -/ rfl
lemma gE4_eq (i j k l) : ∫ x, ∫ y, gf i x * gf j x * (gf k y * gf l y) / ‖x - y‖ = gE4 i j k l := by
  rw [(cl2 i j).rep (cl2 k l), nsq]; /-> ⊢ gS i j * gS k l * rsc (ga i + ga j) (ga k + ga l) (dist2 (!₂[gP i j 0, gP i j 1, gP i j 2].ofLp 0) (!₂[gP i j 0, gP i j 1, gP i j 2].ofLp 1) (!₂[gP i j 0, gP i j 1, gP i j 2].ofLp 2) (!₂[gP k l 0, gP k l 1, gP k l 2].ofLp 0) (!₂[gP k l 0, gP k l 1, gP k l 2].ofLp 1) (!₂[gP k l 0, gP k l 1, gP k l 2].ofLp 2)) = gE4 i j k l -/ rfl
lemma Cloud.comm (h : Cloud f q a A) (k : Cloud g r b B) :
    ∫ x, ∫ y, f x * g y / ‖x - y‖ = ∫ x, ∫ y, g x * f y / ‖x - y‖ := by
  rw [h.rep k, k.rep h, rsc, rsc, norm_sub_rev, mul_comm a, add_comm a, mul_comm q]

lemma gT_eq (i j) : form₁ (fun _ => 0) (gf i) (gf j) = gT i j := by
  have ha := ga_pos i; have hb := ga_pos j
  --> ha : 0 < ga i;  hb : 0 < ga j
  obtain ⟨c, hc⟩ : ∃ c : Fin 3 → ℝ, ∀ k, c k = (ga j * gC i k + ga i * gC j k) / (ga i + ga j) := ⟨_, fun _ => rfl⟩
  have ht : ∀ k, Trial fun x : Space => gm i j * ((x k - c k) * (gf i x * gf j x)) := fun k => by fun_prop
  have h0 : ∫ x, ∑ k, pd (unit k) (fun x : Space => gm i j * ((x k - c k) * (gf i x * gf j x))) x = 0 := by
    rw [integral_finsetSum _ (fun k _ => (Rapid.pd (ht k) _).integrable)]
    --> ⊢ ∑ i_1, ∫ (a : Space), pd (unit i_1) (fun x => gm i j * ((x.ofLp i_1 - c i_1) * (gf i x * gf j x))) a = 0
    simp [integral_pd (ht _)]
  rw [← add_zero (form₁ _ _ _), gT, ← gS_eq, ← integral_mul_const, form₁]
  --> ⊢ (∫ (x : Space), ∑ k, pd (unit k) (gf i) x * pd (unit k) (gf j) x / 2 + 0 * (gf i x * gf j x)) + 0 = ∫ (a : Space), gf i a * gf j a * (gm i j * (3 - 2 * gm i j * gd i j))
  conv_lhs => rhs; rw [← h0]
  --> ⊢ … + ∫ (x : Space), ∑ k, pd (unit k) (fun x => gm i j * ((x.ofLp k - c k) * (gf i x * gf j x))) x = …
  rw [← integral_add (by fun_prop) (integrable_finsetSum _ fun k _ => (Rapid.pd (ht k) _).integrable)]
  --> ⊢ ∫ (a : Space), ∑ k, pd (unit k) (gf i) a * pd (unit k) (gf j) a / 2 + 0 * (gf i a * gf j a) + ∑ i_1, pd (unit i_1) (fun x => gm i j * ((x.ofLp i_1 - c i_1) * (gf i x * gf j x))) a = …
  congr 1; funext x
  --> x : Space
  --> ⊢ ∑ k, pd (unit k) (gf i) x * pd (unit k) (gf j) x / 2 + 0 * (gf i x * gf j x) + ∑ i_1, pd (unit i_1) … x = gf i x * gf j x * …
  have hp : ∀ i k, pd (unit k) (gf i) x = -2 * ga i * (x k - gC i k) * gf i x := fun i k => pd_G k x
  have hd : gd i j = dist2 (gC i 0) (gC i 1) (gC i 2) (gC j 0) (gC j 1) (gC j 2) := rfl
  simp (disch := fun_prop) only [pd_mul, pd_sub, pd_const, pd_coord, hp]
  --> ⊢ ∑ x_1, -2 * ga i * (x.ofLp x_1 - (gC i).ofLp x_1) * gf i x * (-2 * ga j * (x.ofLp x_1 - (gC j).ofLp x_1) * gf j x) / 2 + 0 * (gf i x * gf j x) + ∑ x_1, (0 * ((x.ofLp x_1 - c x_1) * (gf i x * gf j x)) + gm i j * (((if True then 1 else 0) - 0) * (gf i x * gf j x) + (x.ofLp x_1 - c x_1) * (-2 * ga i * (x.ofLp x_1 - (gC i).ofLp x_1) * gf i x * gf j x + gf i x * (-2 * ga j * (x.ofLp x_1 - (gC j).ofLp x_1) * gf j x)))) = …
  simp only [Fin.sum_univ_three, hd, dist2, sqr, hc, gm, if_true]
  field_simp; ring

lemma sum_tri (n : ℕ) (f : ℕ → ℕ → ℝ) (h : ∀ i j, f i j = f j i) :
    ∑ i ∈ range n, ∑ j ∈ range n, f i j = ∑ i ∈ range n, ∑ j ∈ range (i + 1), wt i j * f i j := by
  induction n with
  | zero => simp
  | succ n ih =>
    rw [sum_range_succ (fun i => ∑ j ∈ range (i + 1), wt i j * f i j), ← ih]
    have : ∑ j ∈ range n, wt n j * f n j = ∑ j ∈ range n, (f j n + f n j) :=
      sum_congr rfl fun j hj => by simp [wt, (mem_range.1 hj).ne', h j n]; ring
    simp only [sum_range_succ, this, sum_add_distrib]
    simp [wt]; ring

def Vn (y : Space) : ℝ := -∑ a ∈ range 12, nZ a * (1 / ‖y - nR a‖)
@[fun_prop] lemma Vn_w : Weight Vn := by unfold Vn; fun_prop
lemma Vn_eq (y : Space) : -(nuclei.map fun n => n.1 / ‖y - n.2‖).sum = Vn y := by
  rw [nuclei_eq, sum_nucleiOf]; /-> ⊢ -∑ a ∈ range 12, (nZ a, !₂[nX a 0, nX a 1, nX a 2]).1 / ‖y - (nZ a, !₂[nX a 0, nX a 1, nX a 2]).2‖ = Vn y -/ simp only [Vn, nR, mul_one_div]
lemma Enn_eq : nuclearRepulsion nuclei = Enn := by rw [nuclei_eq, nuclearRepulsion_nucleiOf]; /-> ⊢ ∑ a ∈ range 12, ∑ b ∈ range a, nZ a * nZ b / √(∑ k ∈ range 3, (nX a k - nX b k) ^ 2) = Enn -/ rfl

end W
end
end

-- Module Lin
section
/-! Linear algebra and averages. -/
noncomputable section
namespace W
open QM Finset Numerics Real

def vm (n : ℕ) (x : ℕ → ℝ) (A : ℕ → ℕ → ℝ) (k : ℕ) : ℝ := ∑ j ∈ range n, x j * A j k
variable {n m : ℕ} {A B : ℕ → ℕ → ℝ} {x : ℕ → ℝ}

lemma vm_dot (f : ℕ → ℝ) : ∑ j ∈ range n, x j * ∑ a ∈ range m, A j a * f a = ∑ a ∈ range m, vm n x A a * f a := by
  simp only [vm, mul_sum, sum_mul, mul_assoc]; /-> ⊢ ∑ x_1 ∈ range n, ∑ i ∈ range m, x x_1 * (A x_1 i * f i) = ∑ a ∈ range m, ∑ x_1 ∈ range n, x x_1 * (A x_1 a * f a) -/ exact sum_comm
lemma vm_mul (k) : vm n x (fun j k => ∑ a ∈ range m, A j a * B k a) k = ∑ a ∈ range m, vm n x A a * B k a := vm_dot _
lemma quad_vm : quad n A x = ∑ j ∈ range n, vm n x A j * x j := by
  simp only [quad, vm, sum_mul]; /-> ⊢ ∑ i ∈ range n, ∑ j ∈ range n, x i * A i j * x j = ∑ j ∈ range n, ∑ i ∈ range n, x i * A i j * x j -/ exact sum_comm
lemma quad_rows : quad n (fun i j => ∑ k ∈ range m, A i k * B j k) x = ∑ k ∈ range m, vm n x A k * vm n x B k := by
  rw [quad_sum]; exact sum_congr rfl fun k _ => by rw [quad_outer]; simp only [vm, mul_comm]
lemma quad_tri (h : ∀ i j, A i j = A j i) : quad n (fun i j => if i < j then 0 else wt i j * A i j) x = quad n A x := by
  rw [quad, quad, sum_tri n (fun i j => x i * A i j * x j) (fun i j => by rw [h]; ring)]
  refine sum_congr rfl fun i hi => ?_
  rw [← sum_subset (range_subset_range.2 (mem_range.1 hi))]
  · exact sum_congr rfl fun j hj => by rw [if_neg (by have := mem_range.1 hj; omega)]; ring
  · intro j _ hj; rw [if_pos (by simpa using hj)]; ring

lemma solv {e : ℕ → ℝ} (h : psd n fun i j => A i j - if i = j then e i else 0) (he : ∀ i, 0 < e i) (y : ℕ → ℝ) :
    ∃ d, ∀ i < n, vm n d A i = y i := by
  let ex (d : Fin n → ℝ) (j : ℕ) : ℝ := if h : j < n then d ⟨j, h⟩ else 0
  let L := Matrix.vecMulLinear (Matrix.of fun i j : Fin n => A i j)
  have hL : ∀ d (i : Fin n), vm n (ex d) A i = L d i := fun d i => by
    --> d : Fin n → ℝ;  i : Fin n  ⊢ vm n (ex d) A ↑i = L d i
    simp [vm, sum_range, ex, L, Matrix.vecMul, dotProduct]
  have inj : Function.Injective L := by
    rw [injective_iff_map_eq_zero]; intro d hd
    --> d : Fin n → ℝ;  hd : L d = 0  ⊢ d = 0
    have h1 := quad_le h (ex d)
    --> h1 : quad n (fun i j => if i = j then e i else 0) (ex d) ≤ quad n A (ex d)
    rw [quad_diagonal, quad_vm, sum_range, sum_range] at h1
    --> h1 : ∑ i, e ↑i * ex d ↑i ^ 2 ≤ ∑ i, vm n (ex d) A ↑i * ex d ↑i
    simp only [hL, hd, Pi.zero_apply, zero_mul, sum_const_zero] at h1
    --> h1 : ∑ i, e ↑i * ex d ↑i ^ 2 ≤ 0
    funext i
    --> i : Fin n  ⊢ d i = 0 i
    have h2 := (single_le_sum (f := fun i : Fin n => e i * ex d i ^ 2) (fun i _ => by have := he i; positivity) (mem_univ i)).trans h1
    --> h2 : e ↑i * ex d ↑i ^ 2 ≤ 0
    have h3 : ex d i ^ 2 ≤ 0 := nonpos_of_mul_nonpos_right h2 (he i)
    simpa [ex] using h3
  obtain ⟨d, hd⟩ := LinearMap.injective_iff_surjective.1 inj fun i => y i
  --> d : Fin n → ℝ;  hd : L d = fun i => y ↑i
  exact ⟨ex d, fun i hi => by rw [hL d ⟨i, hi⟩, hd]⟩

def cat (n : ℕ) (x y : ℕ → ℝ) (j : ℕ) : ℝ := if j < n then x j else y (j - n)
lemma sum_cat (f g : ℕ → ℝ) : ∑ j ∈ range (n + m), (if j < n then f j else g j) = ∑ j ∈ range n, f j + ∑ j ∈ range m, g (n + j) := by
  rw [sum_range_add]; congr 1
  · exact sum_congr rfl fun j hj => if_pos (mem_range.1 hj)
  · simp
lemma dot_cat (y f g : ℕ → ℝ) : ∑ j ∈ range (n + m), cat n x y j * (if j < n then f j else g j) =
    ∑ j ∈ range n, x j * f j + ∑ j ∈ range m, y j * g (n + j) := by
  simp only [cat, ite_mul_ite, sum_cat, Nat.add_sub_cancel_left]
lemma quad_cat (y : ℕ → ℝ) (C : ℕ → ℕ → ℝ) :
    quad (n + m) (fun i j => if i < n then (if j < n then A i j else 0) else (if j < n then C i j else B i j)) (cat n x y) =
      quad n A x + ∑ k ∈ range m, y k * ∑ j ∈ range n, x j * C (n + k) j + quad m (fun i j => B (n + i) (n + j)) y := by
  have q : ∀ n A x, quad n A x = ∑ i ∈ range n, x i * ∑ j ∈ range n, x j * A i j := fun n A x => by
    --> ⊢ quad n A x = ∑ i ∈ range n, x i * ∑ j ∈ range n, x j * A i j
    simp only [quad, mul_sum]; /-> ⊢ ∑ i ∈ range n, ∑ j ∈ range n, x i * A i j * x j = ∑ x_1 ∈ range n, ∑ i ∈ range n, x x_1 * (x i * A x_1 i) -/ exact sum_congr rfl fun _ _ => sum_congr rfl fun _ _ => by ring
  have e : ∀ i, ∑ j ∈ range (n + m), cat n x y j * (if i < n then (if j < n then A i j else 0) else (if j < n then C i j else B i j)) =
      if i < n then ∑ j ∈ range n, x j * A i j else ∑ j ∈ range n, x j * C i j + ∑ j ∈ range m, y j * B i (n + j) := by
    intro i; by_cases h : i < n <;> simp only [h, if_true, if_false, dot_cat]; /-> i : ℕ;  h : i < n  ⊢ ∑ j ∈ range n, x j * A i j + ∑ j ∈ range m, y j * 0 = ∑ j ∈ range n, x j * A i j -/ simp
  simp only [q, e, dot_cat, mul_add, sum_add_distrib, add_assoc]

lemma schur_rows {m₁ m₂ : ℕ} {R : ℕ → ℕ → ℝ} {w : ℕ → ℝ}
    (h : psd (n + m₂) fun i j => if i < n then (if j < n then
      A i j + (if i < j then 0 else wt i j * ∑ k ∈ range m₁, R i k * w k * R j k) else 0)
      else (if j < n then 2 * (R j (m₁ + (i - n)) * w (m₁ + (i - n))) else if i = j then -w (m₁ + (i - n)) else 0))
    (x : ℕ → ℝ) : 0 ≤ quad n A x + ∑ k ∈ range (m₁ + m₂), w k * vm n x R k ^ 2 := by
  have := quad_nonneg h (cat n x fun k => vm n x R (m₁ + k))
  --> this : 0 ≤ quad (n + m₂) (fun i j => if i < n then if j < n then A i j + if i < j then 0 else wt i j * ∑ k ∈ range m₁, R i k * w k * R j k else 0 else if j < n then 2 * (R j (m₁ + (i - n)) * w (m₁ + (i - n))) else if i = j then -w (m₁ + (i - n)) else 0) (cat n x fun k => vm n x R (m₁ + k))
  rw [quad_cat, quad_add, quad_tri (fun i j => sum_congr rfl fun k _ => by ring), quad_rows] at this
  --> this : 0 ≤ quad n A x + ∑ k ∈ range m₁, vm n x (fun i k => R i k * w k) k * vm n x R k + ∑ k ∈ range m₂, vm n x R (m₁ + k) * ∑ j ∈ range n, x j * (2 * (R j (m₁ + (n + k - n)) * w (m₁ + (n + k - n)))) + quad m₂ (fun i j => if n + i = n + j then -w (m₁ + (n + i - n)) else 0) fun k => vm n x R (m₁ + k)
  simp only [Nat.add_sub_cancel_left, Nat.add_right_inj, quad_diagonal] at this
  --> this : 0 ≤ … + ∑ x_1 ∈ range m₂, vm n x R (m₁ + x_1) * ∑ x_2 ∈ range n, x x_2 * (2 * (R x_2 (m₁ + x_1) * w (m₁ + x_1))) + ∑ i ∈ range m₂, -w (m₁ + i) * vm n x R (m₁ + i) ^ 2
  refine this.trans (le_of_eq ?_)
  --> ⊢ quad n A x + ∑ k ∈ range m₁, vm n x (fun i k => R i k * w k) k * vm n x R k + ∑ x_1 ∈ range m₂, vm n x R (m₁ + x_1) * ∑ x_2 ∈ range n, x x_2 * (2 * (R x_2 (m₁ + x_1) * w (m₁ + x_1))) + ∑ i ∈ range m₂, -w (m₁ + i) * vm n x R (m₁ + i) ^ 2 = …
  rw [sum_range_add, add_assoc, add_assoc, ← sum_add_distrib]
  --> ⊢ quad n A x + (… + ∑ x_1 ∈ range m₂, (… + -w (m₁ + x_1) * vm n x R (m₁ + x_1) ^ 2)) = quad n A x + (∑ x_1 ∈ range m₁, w x_1 * vm n x R x_1 ^ 2 + ∑ x_1 ∈ range m₂, w (m₁ + x_1) * vm n x R (m₁ + x_1) ^ 2)
  have e : ∀ k, ∑ j ∈ range n, x j * (R j k * w k) = vm n x R k * w k := fun k => by simp only [vm, sum_mul, mul_assoc]
  congr 2
  --> ⊢ ∑ k ∈ range m₁, vm n x (fun i k => R i k * w k) k * vm n x R k = ∑ x_1 ∈ range m₁, w x_1 * vm n x R x_1 ^ 2
  · exact sum_congr rfl fun k _ => by rw [vm, e]; /-> k : ℕ;  x✝ : k ∈ range m₁  ⊢ vm n x R k * w k * vm n x R k = w k * vm n x R k ^ 2 -/ ring
  --> ⊢ ∑ x_1 ∈ range m₂, (vm n x R (m₁ + x_1) * ∑ x_2 ∈ range n, x x_2 * (2 * (R x_2 (m₁ + x_1) * w (m₁ + x_1))) + -w (m₁ + x_1) * vm n x R (m₁ + x_1) ^ 2) = ∑ x_1 ∈ range m₂, w (m₁ + x_1) * vm n x R (m₁ + x_1) ^ 2
  · exact sum_congr rfl fun k _ => by simp only [mul_left_comm _ (2 : ℝ), ← mul_sum, e]; /-> k : ℕ;  x✝ : k ∈ range m₂  ⊢ 2 * (vm n x R (m₁ + k) * (vm n x R (m₁ + k) * w (m₁ + k))) + -w (m₁ + k) * vm n x R (m₁ + k) ^ 2 = w (m₁ + k) * vm n x R (m₁ + k) ^ 2 -/ ring

/-- An average over the indices that satisfy `P`. -/
structure Avg {ι : Type} (P : ι → Prop) where
  E : (ι → ℝ) → ℝ
  add : ∀ f g : ι → ℝ, E (fun i => f i + g i) = E f + E g
  mul : ∀ (c : ℝ) (f : ι → ℝ), E (fun i => c * f i) = c * E f
  const : ∀ c : ℝ, E (fun _ => c) = c
  mono : ∀ f g : ι → ℝ, (∀ i, P i → f i ≤ g i) → E f ≤ E g

namespace Avg
variable {ι κ : Type} {P : ι → Prop} {Q : κ → Prop} (a : Avg P) (b : Avg Q) (f g : ι → ℝ)
lemma mulr (c : ℝ) : a.E (fun i => f i * c) = a.E f * c := by simp only [mul_comm _ c, a.mul]
lemma div (c : ℝ) : a.E (fun i => f i / c) = a.E f / c := a.mulr f _
lemma neg : a.E (fun i => -f i) = -a.E f := by simpa using a.mul (-1) f
lemma sub : a.E (fun i => f i - g i) = a.E f - a.E g := by simp only [sub_eq_add_neg, a.add, a.neg]
lemma sum (n : ℕ) (f : ℕ → ι → ℝ) : a.E (fun i => ∑ t ∈ range n, f t i) = ∑ t ∈ range n, a.E (f t) := by
  induction n with
  --> ⊢ (a.E fun i => ∑ t ∈ range 0, f t i) = ∑ t ∈ range 0, a.E (f t)
  | zero => simp [a.const]
  --> ih : (a.E fun i => ∑ t ∈ range n, f t i) = ∑ t ∈ range n, a.E (f t)
  --> ⊢ (a.E fun i => ∑ t ∈ range (n + 1), f t i) = ∑ t ∈ range (n + 1), a.E (f t)
  | succ n ih => simp only [sum_range_succ, a.add, ih]
lemma sq : a.E f ^ 2 ≤ a.E fun i => f i ^ 2 := by
  have := a.mono (fun i => 2 * a.E f * f i - a.E f ^ 2) (fun i => f i ^ 2) fun i _ => by nlinarith [sq_nonneg (f i - a.E f)]
  --> this : (a.E fun i => 2 * a.E f * f i - a.E f ^ 2) ≤ a.E fun i => f i ^ 2
  rw [a.sub, a.mul, a.const] at this; /-> this : 2 * a.E f * a.E f - a.E f ^ 2 ≤ a.E fun i => f i ^ 2 -/ linarith
lemma sqdiv (h : ∀ i, P i → 0 < g i) : a.E f ^ 2 / a.E g ≤ a.E fun i => f i ^ 2 / g i := by
  have := a.mono (fun i => 2 * (a.E f / a.E g) * f i - (a.E f / a.E g) ^ 2 * g i) (fun i => f i ^ 2 / g i) fun i hi => by
    --> i : ι;  hi : P i  ⊢ 2 * (a.E f / a.E g) * f i - (a.E f / a.E g) ^ 2 * g i ≤ f i ^ 2 / g i
    rw [le_div_iff₀ (h i hi)]; /-> ⊢ (2 * (a.E f / a.E g) * f i - (a.E f / a.E g) ^ 2 * g i) * g i ≤ f i ^ 2 -/ nlinarith [sq_nonneg (f i - a.E f / a.E g * g i)]
  --> this : (a.E fun i => 2 * (a.E f / a.E g) * f i - (a.E f / a.E g) ^ 2 * g i) ≤ a.E fun i => f i ^ 2 / g i
  rw [a.sub, a.mul, a.mul] at this
  --> this : 2 * (a.E f / a.E g) * a.E f - (a.E f / a.E g) ^ 2 * a.E g ≤ a.E fun i => f i ^ 2 / g i
  refine le_trans (le_of_eq ?_) this
  --> ⊢ a.E f ^ 2 / a.E g = 2 * (a.E f / a.E g) * a.E f - (a.E f / a.E g) ^ 2 * a.E g
  by_cases h0 : a.E g = 0
  --> h0 : a.E g = 0
  · simp [h0]
  --> h0 : ¬a.E g = 0
  · field_simp; /-> ⊢ a.E f ^ 2 = a.E f ^ 2 * (2 - 1) -/ ring
def prod : Avg fun i : ι × κ => P i.1 ∧ Q i.2 where
  E f := a.E fun i => b.E fun j => f (i, j)
  add f g := by simp only [b.add, a.add]
  mul c f := by simp only [b.mul, a.mul]
  const c := by simp only [b.const, a.const]
  mono f g h := a.mono _ _ fun i hi => b.mono _ _ fun j hj => h _ ⟨hi, hj⟩
lemma prod_E (f : ι × κ → ℝ) : (a.prod b).E f = a.E fun i => b.E fun j => f (i, j) := rfl
def ofW (n : ℕ) (w : ℕ → ℝ) (h0 : ∀ p < n, 0 ≤ w p) (h1 : ∑ p ∈ range n, w p = 1) : Avg (· < n) where
  E f := ∑ p ∈ range n, w p * f p
  add f g := by simp only [mul_add, sum_add_distrib]
  mul c f := by simp only [mul_sum, mul_left_comm]
  const c := by rw [← sum_mul, h1, one_mul]
  mono f g h := sum_le_sum fun p hp => mul_le_mul_of_nonneg_left (h p (mem_range.1 hp)) (h0 p (mem_range.1 hp))
end Avg

lemma cell (n : ℕ) (hn : 0 < n) {u : ℝ} (h0 : 0 ≤ u) (h1 : u ≤ n) : ∃ p < n, ∃ l : ℝ, 0 ≤ l ∧ l ≤ 1 ∧ u = p + l := by
  rcases h1.lt_or_eq with h | h
  --> h : u < ↑n
  · exact ⟨⌊u⌋₊, (Nat.floor_lt h0).2 h, u - ⌊u⌋₊, sub_nonneg.2 (Nat.floor_le h0), by linarith [Nat.lt_floor_add_one u], by ring⟩
  --> h : u = ↑n
  · exact ⟨n - 1, by omega, 1, zero_le_one, le_rfl, by rw [Nat.cast_sub hn]; /-> ⊢ u = ↑n - ↑(Nat.succ 0) + 1 -/ simp [h]⟩

lemma gf_sep (t : ℕ) (x : Space) : gf t x = exp (-ga t * sqr (x 0 - gc t 0)) * exp (-ga t * sqr (x 1 - gc t 1)) *
    exp (-ga t * sqr (x 2 - gc t 2)) := by
  simp only [gf, G, nsq, dist2, mul_add, exp_add]; /-> ⊢ rexp (-ga t * sqr (x.ofLp 0 - (gC t).ofLp 0)) * rexp (-ga t * sqr (x.ofLp 1 - (gC t).ofLp 1)) * rexp (-ga t * sqr (x.ofLp 2 - (gC t).ofLp 2)) = … -/ rfl

end W
end
end

-- Module Rad
def Rad.Facts : Prop :=
  (∀ «f» : ℕ, «f» < (4 : ℕ) → (∀ «t» : ℕ, «t» < (Numerics.«rn» «f») → ((0 : ℝ) ≤ ((Numerics.«rc» «f» «t») * (Numerics.«ra» «f» «t»))))) ∧
  (∀ «f» : ℕ, «f» < (3 : ℕ) → (∀ «t» : ℕ, «t» < (Numerics.«rn» «f») → (((0 : ℝ) ≤ (Numerics.«rc» «f» «t»)) ∧ ((0 : ℝ) < (Numerics.«ra» … (the rest restates the numerics in Lean)
section
/-! Bounds on `1 / r` by sums of Gaussians. -/
noncomputable section
namespace W
open QM Finset Numerics Real

lemma between (f : ℕ → ℝ) (r : ℝ) (n : ℕ) : r < f 0 ∨ f n ≤ r ∨ ∃ j < n, f j ≤ r ∧ r ≤ f (j + 1) := by
  induction n with
  | zero => exact (lt_or_ge r (f 0)).imp id Or.inl
  | succ n ih =>
    rcases ih with h | h | ⟨j, hj, h⟩
    · exact .inl h
    · exact .inr ((le_total (f (n + 1)) r).imp id fun k => ⟨n, by omega, h, k⟩)
    · exact .inr (.inr ⟨j, by omega, h⟩)

lemma gsum_anti (H : Rad.Facts) {f : ℕ} (hf : f < 4) {s s' : ℝ} (h : s ≤ s') : gsum f s' ≤ gsum f s := by
  refine sum_le_sum fun t ht => ?_
  --> t : ℕ;  ht : t ∈ range (rn f)  ⊢ rc f t * rexp (-ra f t * s') ≤ rc f t * rexp (-ra f t * s)
  rcases mul_nonneg_iff.1 (H.1 f hf t (mem_range.1 ht)) with ⟨a, b⟩ | ⟨a, b⟩
  --> a : 0 ≤ rc f t;  b : 0 ≤ ra f t
  · exact mul_le_mul_of_nonneg_left (exp_le_exp.2 (by nlinarith)) a
  --> a : rc f t ≤ 0;  b : ra f t ≤ 0
  · exact mul_le_mul_of_nonpos_left (exp_le_exp.2 (by nlinarith)) a

lemma gsum_nonneg (H : Rad.Facts) {f : ℕ} (hf : f < 3) (s : ℝ) : 0 ≤ gsum f s :=
  sum_nonneg fun t ht => mul_nonneg (H.2.1 f hf t (mem_range.1 ht)).1 (exp_pos _).le
lemma g3_neg (H : Rad.Facts) {s : ℝ} (h : 0 ≤ s) : 0 < -gsum 3 s :=
  neg_pos.2 ((gsum_anti H (by omega) h).trans_lt H.2.2.1)
lemma rr_pos (f j) : 0 < rr f j := exp_pos _
lemma reps_pos (H : Rad.Facts) : 0 < reps 0 := (rr_pos 0 0).trans_le H.2.2.2.1.1

lemma rad_up (H : Rad.Facts) {r : ℝ} (hr : 0 ≤ r) : 1 / r ≤ rUp r := by
  obtain ⟨-, -, -, ⟨a, b⟩, c, -⟩ := id H
  --> a : rr 0 0 ≤ reps 0;  b : 1 / rr 0 (rM 0) ≤ reps 1;  c : ∀ j < rM 0, 1 / rr 0 j ≤ rUp (rr 0 (j + 1))
  have e0 := reps_pos H
  --> e0 : 0 < reps 0
  have e1 : 0 < reps 1 := (one_div_pos.2 (rr_pos _ _)).trans_le b
  have n0 := gsum_nonneg H (f := 0) (by omega) (r ^ 2)
  --> n0 : 0 ≤ gsum 0 (r ^ 2)
  have n1 := gsum_nonneg H (f := 1) (by omega) (r ^ 2)
  --> n1 : 0 ≤ gsum 1 (r ^ 2)
  have n2 : 0 ≤ reps 0 * (1 / r ^ 2) := by positivity
  rcases between (rr 0) r (rM 0) with h | h | ⟨j, hj, h, k⟩
  --> h : r < rr 0 0
  · have : 1 / r ≤ reps 0 * (1 / r ^ 2) := by
      rcases hr.eq_or_lt with rfl | p
      --> hr : 0 ≤ 0;  n0 : 0 ≤ gsum 0 (0 ^ 2);  n1 : 0 ≤ gsum 1 (0 ^ 2);  n2 : 0 ≤ reps 0 * (1 / 0 ^ 2)
      --> h : 0 < rr 0 0  ⊢ 1 / 0 ≤ reps 0 * (1 / 0 ^ 2)
      · simp
      --> p : 0 < r
      · field_simp; /-> ⊢ r ≤ reps 0 -/ linarith
    unfold rUp; /-> ⊢ 1 / r ≤ gsum 0 (r ^ 2) + gsum 1 (r ^ 2) + reps 0 * (1 / r ^ 2) + reps 1 -/ linarith
  --> h : rr 0 (rM 0) ≤ r
  · have := one_div_le_one_div_of_le (rr_pos _ _) h
    --> this : 1 / r ≤ 1 / rr 0 (rM 0)
    unfold rUp; linarith
  --> j : ℕ;  hj : j < rM 0;  h : rr 0 j ≤ r;  k : r ≤ rr 0 (j + 1)
  · refine ((one_div_le_one_div_of_le (rr_pos _ _) h).trans (c j hj)).trans ?_
    --> ⊢ rUp (rr 0 (j + 1)) ≤ rUp r
    have s := pow_le_pow_left₀ hr k 2
    --> s : r ^ 2 ≤ rr 0 (j + 1) ^ 2
    have p := (rr_pos _ _).trans_le h
    --> p : 0 < r
    exact add_le_add (add_le_add (add_le_add (gsum_anti H (by omega) s) (gsum_anti H (by omega) s))
      (mul_le_mul_of_nonneg_left (one_div_le_one_div_of_le (by positivity) s) e0.le)) le_rfl

lemma rad_lo (H : Rad.Facts) {r : ℝ} (hr : 0 < r) : rLo r ≤ 1 / r + reps 2 := by
  obtain ⟨-, -, -, -, -, ⟨a, b⟩, c, -⟩ := id H
  --> a : rLo 0 ≤ 1 / rr 1 0 + reps 2;  b : rLo (rr 1 (rM 1)) ≤ reps 2
  --> c : ∀ j < rM 1, rLo (rr 1 j) ≤ 1 / rr 1 (j + 1) + reps 2
  have m : ∀ q, 0 ≤ q → q ≤ r → rLo r ≤ rLo q := fun q h0 h => by
    --> q : ℝ;  h0 : 0 ≤ q;  h : q ≤ r  ⊢ rLo r ≤ rLo q
    have s := pow_le_pow_left₀ h0 h 2
    --> s : q ^ 2 ≤ r ^ 2
    exact add_le_add (add_le_add (gsum_anti H (by omega) s) (gsum_anti H (by omega) s))
      (one_div_le_one_div_of_le (g3_neg H (sq_nonneg q)) (neg_le_neg (gsum_anti H (by omega) s)))
  rcases between (rr 1) r (rM 1) with h | h | ⟨j, hj, h, k⟩
  --> h : r < rr 1 0
  · linarith [m 0 le_rfl hr.le, one_div_le_one_div_of_le hr h.le]
  --> h : rr 1 (rM 1) ≤ r
  · linarith [m _ (rr_pos _ _).le h, one_div_pos.2 hr]
  --> j : ℕ;  hj : j < rM 1;  h : rr 1 j ≤ r;  k : r ≤ rr 1 (j + 1)
  · linarith [m _ (rr_pos _ _).le h, one_div_le_one_div_of_le hr k, c j hj]

end W
end
end

-- Module Sos
section
/-! The spin-summed conditions D, Q and G. -/
noncomputable section
namespace W
open QM Finset Numerics Real

abbrev T4 := ℕ → ℕ → ℕ → ℕ → ℝ
def S4 (n : ℕ) (f : T4) : ℝ := ∑ p ∈ range n, ∑ q ∈ range n, ∑ r ∈ range n, ∑ s ∈ range n, f p q r s
variable {n : ℕ}
lemma sw1 (f : T4) : S4 n (fun p q r s => f q p r s) = S4 n f := sum_comm
lemma sw2 (f : T4) : S4 n (fun p q r s => f p r q s) = S4 n f := sum_congr rfl fun _ _ => sum_comm
lemma sw3 (f : T4) : S4 n (fun p q r s => f p q s r) = S4 n f := sum_congr rfl fun _ _ => sum_congr rfl fun _ _ => sum_comm
lemma S4_add (f g : T4) : S4 n f + S4 n g = S4 n fun p q r s => f p q r s + g p q r s := by simp only [S4, sum_add_distrib]
lemma S4_mul (c : ℝ) (f : T4) : c * S4 n f = S4 n fun p q r s => c * f p q r s := by simp only [S4, mul_sum]
lemma S4_congr {f g : T4} (h : ∀ p q r s, f p q r s = g p q r s) : S4 n f = S4 n g := by simp only [S4, h]
lemma S4_flat (f : T4) : ∑ i ∈ range (n * n), ∑ j ∈ range (n * n), f (i / n) (i % n) (j / n) (j % n) = S4 n f := by
  rw [sum_range_div_mod n n fun p q => ∑ j ∈ range (n * n), f p q (j / n) (j % n)]
  exact sum_congr rfl fun p _ => sum_congr rfl fun q _ => sum_range_div_mod n n (f p q)
def Psd4 (n : ℕ) (X : T4) : Prop := psd (n * n) fun i j => X (i / n) (i % n) (j / n) (j % n)
lemma Psd4.gram {X : T4} (h : Psd4 n X) (v : ℕ → ℕ → Fock) : 0 ≤ S4 n fun p q r s => X p q r s * inner ℝ (v p q) (v r s) := by
  rw [← S4_flat]; exact Fock.sum_inner_nonneg h fun i => v (i / n) (i % n)

def dl (p q : ℕ) : ℝ := if p = q then 1 else 0
def sosW (Q T S : T4) (p q r s : ℕ) : ℝ := Q r s p q - 2 * T p s r q - T p r s q + S p r s q
def sosU (n : ℕ) (Q T S : T4) (c : ℕ → ℕ → ℝ) (a b : ℕ) : ℝ :=
  ∑ k ∈ range n, (Q k b a k + Q b k k a - 2 * Q k b k a - 2 * Q b k a k + 3 * T a k b k + S a k b k) -
    ∑ r ∈ range n, ∑ s ∈ range n, (S a b r s + S r s a b) * c r s
def sosC (n : ℕ) (Q S : T4) (c : ℕ → ℕ → ℝ) : ℝ :=
  S4 n fun p q r s => Q p q r s * (4 * dl p r * dl q s - 2 * dl p s * dl q r) + S p q r s * (c p q * c r s)

lemma sos_alg {Q T S P : T4} {c γ : ℕ → ℕ → ℝ}
    (h : 0 ≤ S4 n fun p q r s => Q p q r s * (4 * dl p r * dl q s - 2 * dl p s * dl q r - 2 * dl p r * γ s q - 2 * dl q s * γ r p +
      dl p s * γ r q + dl q r * γ s p + P r s p q) + T p q r s * (3 * dl q s * γ p r - 2 * P p s r q - P p s q r) +
      S p q r s * (dl q s * γ p r + P p s q r - c p q * γ r s - c r s * γ p q + c p q * c r s)) :
    0 ≤ S4 n (fun p q r s => sosW Q T S p q r s * P p q r s) + ∑ a ∈ range n, ∑ b ∈ range n, sosU n Q T S c a b * γ a b + sosC n Q S c := by
  have u : ∑ a ∈ range n, ∑ b ∈ range n, sosU n Q T S c a b * γ a b = S4 n fun a b k l =>
      (dl k l * (Q k b a l + Q b k l a - 2 * Q k b l a - 2 * Q b k a l + 3 * T a k b l + S a k b l) - (S a b k l + S k l a b) * c k l) * γ a b := by
    refine sum_congr rfl fun a _ => sum_congr rfl fun b _ => ?_
    --> a : ℕ;  x✝¹ : a ∈ range n;  b : ℕ;  x✝ : b ∈ range n
    --> ⊢ sosU n Q T S c a b * γ a b = ∑ r ∈ range n, ∑ s ∈ range n, (fun a b k l => …) a b r s
    simp only [← sum_mul]; congr 1
    --> ⊢ sosU n Q T S c a b = ∑ i ∈ range n, ∑ i_1 ∈ range n, (dl i i_1 * (Q i b a i_1 + Q b i i_1 a - 2 * Q i b i_1 a - 2 * Q b i a i_1 + 3 * T a i b i_1 + S a i b i_1) - (S a b i i_1 + S i i_1 a b) * c i i_1)
    rw [sosU, ← sum_sub_distrib]
    --> ⊢ ∑ x ∈ range n, (Q x b a x + Q b x x a - 2 * Q x b x a - 2 * Q b x a x + 3 * T a x b x + S a x b x - ∑ s ∈ range n, (S a b x s + S x s a b) * c x s) = …
    exact sum_congr rfl fun k hk => by rw [sum_sub_distrib]; /-> k : ℕ;  hk : k ∈ range n  ⊢ Q k b a k + Q b k k a - 2 * Q k b k a - 2 * Q b k a k + 3 * T a k b k + S a k b k - ∑ s ∈ range n, (S a b k s + S k s a b) * c k s = ∑ x ∈ range n, dl k x * (Q k b a x + Q b k x a - 2 * Q k b x a - 2 * Q b k a x + 3 * T a k b x + S a k b x) - ∑ x ∈ range n, (S a b k x + S k x a b) * c k x -/ simp [dl, mem_range.1 hk]
  have pA : ∀ f : T4, S4 n (fun p q r s => f p r s q) = S4 n f := fun f => (sw2 fun p q r s => f p q s r).trans (sw3 f)
  have pB : ∀ f : T4, S4 n (fun p q r s => f p s r q) = S4 n f := fun f => (sw3 fun p q r s => f p r s q).trans (pA f)
  have pC : ∀ f : T4, S4 n (fun p q r s => f q r p s) = S4 n f := fun f => (sw1 fun p q r s => f p r q s).trans (sw2 f)
  have pD : ∀ f : T4, S4 n (fun p q r s => f r q p s) = S4 n f := fun f => (sw2 fun p q r s => f q r p s).trans (pC f)
  have pE : ∀ f : T4, S4 n (fun p q r s => f q r s p) = S4 n f := fun f => (sw1 fun p q r s => f p r s q).trans (pA f)
  have pF : ∀ f : T4, S4 n (fun p q r s => f r q s p) = S4 n f := fun f => (sw2 fun p q r s => f q r s p).trans (pE f)
  have pG : ∀ f : T4, S4 n (fun p q r s => f r s p q) = S4 n f := fun f => (pA fun p q r s => f q r p s).trans (pC f)
  have e := congrArg₂ (· + ·) (pA fun p q r s => (S p q r s - T p q r s) * P p s q r) <|
    congrArg₂ (· + ·) (pB fun p q r s => -2 * T p q r s * P p s r q) <|
    congrArg₂ (· + ·) (pC fun p q r s => -2 * Q p q r s * dl q s * γ r p) <|
    congrArg₂ (· + ·) (pD fun p q r s => Q p q r s * dl p s * γ r q) <|
    congrArg₂ (· + ·) (pE fun p q r s => Q p q r s * dl q r * γ s p) <|
    congrArg₂ (· + ·) (pF fun p q r s => -2 * Q p q r s * dl p r * γ s q) <|
    congrArg₂ (· + ·) (pG fun p q r s => Q p q r s * P r s p q - S p q r s * c p q * γ r s)
      (sw2 (n := n) fun p q r s => (3 * T p q r s + S p q r s) * dl q s * γ p r)
  refine h.trans (le_of_eq (add_right_cancel (Eq.trans ?_ (congrArg _ e.symm))))
  simp only [u, sosC, S4_add, sosW]
  exact S4_congr fun p q r s => by ring

lemma sos_modes {σ cnt : ℕ → ℕ} (m : SpinOrbitals σ cnt) {Q T S : T4} (c : ℕ → ℕ → ℝ) {M : ℕ → ℕ → ℝ} (hQ : Psd4 n Q) (hT : Psd4 n T) (hS : Psd4 n S)
    (hM : psd (n * n) fun i j => M i j - (sosW Q T S (i / n) (i % n) (j / n) (j % n) + sosW Q T S (i % n) (i / n) (j % n) (j / n))) :
    0 ≤ (∑ s ∈ range 2, ∑ t ∈ range 2, ∑ i ∈ range (n * n), ∑ j ∈ range (n * n),
        M i j * m.Γ (2 * (i / n) + s) (2 * (i % n) + t) (2 * (j / n) + s) (2 * (j % n) + t)) / 2 +
      ∑ a ∈ range n, ∑ b ∈ range n, sosU n Q T S c a b * ∑ s ∈ range 2, m.γ (2 * a + s) (2 * b + s) + sosC n Q S c := by
  obtain ⟨x, hx⟩ : ∃ x : ℕ → ℕ → ℕ, ∀ p s, 2 * p + s = x p s := ⟨_, fun _ _ => rfl⟩
  simp only [hx]
  --> ⊢ 0 ≤ (∑ x_1 ∈ range 2, ∑ x_2 ∈ range 2, ∑ x_3 ∈ range (n * n), ∑ x_4 ∈ range (n * n), M x_3 x_4 * m.Γ (x (x_3 / n) x_1) (x (x_3 % n) x_2) (x (x_4 / n) x_1) (x (x_4 % n) x_2)) / 2 + ∑ x_1 ∈ range n, ∑ x_2 ∈ range n, sosU n Q T S c x_1 x_2 * ∑ x_3 ∈ range 2, m.γ (x x_1 x_3) (x x_2 x_3) + sosC n Q S c
  have d00 : ∀ p q s, SpinOrbitals.δ (x p s) (x q s) = dl p q := fun p q s => by simp [SpinOrbitals.δ, dl, ← hx]
  have d01 : ∀ p q, SpinOrbitals.δ (x p 0) (x q 1) = 0 := fun p q => if_neg (by simp only [← hx]; /-> p q : ℕ  ⊢ ¬2 * p + 0 = 2 * q + 1 -/ omega)
  have d10 : ∀ p q, SpinOrbitals.δ (x p 1) (x q 0) = 0 := fun p q => if_neg (by simp only [← hx]; /-> p q : ℕ  ⊢ ¬2 * p + 1 = 2 * q + 0 -/ omega)
  have two : ∀ f : ℕ → ℝ, ∑ s ∈ range 2, f s = f 0 + f 1 := fun f => by simp [sum_range_succ]
  have i1 : ∀ p q, inner ℝ (m.c q (m.a p m.Ψ)) m.Ψ = m.γ p q := fun p q => m.adjoint _ _ _
  have i2 : ∀ p q, inner ℝ m.Ψ (m.c q (m.a p m.Ψ)) = m.γ p q := fun p q => by rw [real_inner_comm, i1]
  refine (sos_alg (n := n) (Q := Q) (T := T) (S := S) (c := c) (γ := fun a b => ∑ s ∈ range 2, m.γ (x a s) (x b s))
    (P := fun p q r s => ∑ a ∈ range 2, ∑ b ∈ range 2, m.Γ (x p a) (x q b) (x r a) (x s b)) ?_).trans ?_
  · have q := fun a b => hQ.gram fun p q => m.c (x p a) (m.c (x q b) m.Ψ)
    --> q : ∀ (a b : ℕ), 0 ≤ S4 n fun p q r s => Q p q r s * inner ℝ ((m.c (x p a)) ((m.c (x q b)) m.Ψ)) ((m.c (x r a)) ((m.c (x s b)) m.Ψ))
    --> ⊢ (long)
    have t := fun a b => mul_nonneg (zero_le_two (α := ℝ)) (hT.gram fun p q => m.c (x q b) (m.a (x p a) m.Ψ))
    --> t : ∀ (a b : ℕ), 0 ≤ 2 * S4 n fun p q r s => T p q r s * inner ℝ ((m.c (x q b)) ((m.a (x p a)) m.Ψ)) ((m.c (x s b)) ((m.a (x r a)) m.Ψ))
    --> ⊢ (long)
    have t0 := hT.gram fun p q => m.c (x q 0) (m.a (x p 0) m.Ψ) - m.c (x q 1) (m.a (x p 1) m.Ψ)
    --> t0 : 0 ≤ S4 n fun p q r s => T p q r s * inner ℝ ((m.c (x q 0)) ((m.a (x p 0)) m.Ψ) - (m.c (x q 1)) ((m.a (x p 1)) m.Ψ)) ((m.c (x s 0)) ((m.a (x r 0)) m.Ψ) - (m.c (x s 1)) ((m.a (x r 1)) m.Ψ))
    --> ⊢ (long)
    have s0 := hS.gram fun p q => m.c (x q 0) (m.a (x p 0) m.Ψ) + m.c (x q 1) (m.a (x p 1) m.Ψ) - c p q • m.Ψ
    --> s0 : 0 ≤ S4 n fun p q r s => S p q r s * inner ℝ ((m.c (x q 0)) ((m.a (x p 0)) m.Ψ) + (m.c (x q 1)) ((m.a (x p 1)) m.Ψ) - c p q • m.Ψ) ((m.c (x s 0)) ((m.a (x r 0)) m.Ψ) + (m.c (x s 1)) ((m.a (x r 1)) m.Ψ) - c r s • m.Ψ)
    --> ⊢ (long)
    refine (add_nonneg (add_nonneg (add_nonneg (q 0 0) (q 0 1)) (add_nonneg (q 1 0) (q 1 1)))
      (add_nonneg (add_nonneg (t 0 1) (t 1 0)) (add_nonneg t0 s0))).trans (le_of_eq ?_)
    simp only [S4_mul, S4_add]
    refine S4_congr fun p q r s => ?_
    --> p q r s : ℕ  ⊢ (long)
    have sr := fun a b => m.Γ_swap_right (x p a) (x s b) (x q a) (x r b)
    --> sr : ∀ (a b : ℕ), m.Γ (x p a) (x s b) (x q a) (x r b) = -m.Γ (x p a) (x s b) (x r b) (x q a)
    --> ⊢ (long)
    simp only [two, inner_sub_left, inner_sub_right, inner_add_left, inner_add_right, real_inner_smul_left, real_inner_smul_right,
      m.Q, m.G, i1, i2, m.normal, d00, d01, d10]
    linear_combination (T p q r s - S p q r s) * (sr 0 0 + sr 0 1 + sr 1 0 + sr 1 1)
  --> ⊢ (S4 n fun p q r s => sosW Q T S p q r s * ∑ a ∈ range 2, ∑ b ∈ range 2, m.Γ (x p a) (x q b) (x r a) (x s b)) + ∑ a ∈ range n, ∑ b ∈ range n, sosU n Q T S c a b * ∑ s ∈ range 2, m.γ (x a s) (x b s) + sosC n Q S c ≤ …
  · refine add_le_add (add_le_add ?_ le_rfl) le_rfl
    --> ⊢ (S4 n fun p q r s => sosW Q T S p q r s * ∑ a ∈ range 2, ∑ b ∈ range 2, m.Γ (x p a) (x q b) (x r a) (x s b)) ≤ (∑ x_1 ∈ range 2, ∑ x_2 ∈ range 2, ∑ x_3 ∈ range (n * n), ∑ x_4 ∈ range (n * n), M x_3 x_4 * m.Γ (x (x_3 / n) x_1) (x (x_3 % n) x_2) (x (x_4 / n) x_1) (x (x_4 % n) x_2)) / 2
    have d := fun a b => Fock.sum_inner_nonneg hM fun i => m.a (x (i % n) b) (m.a (x (i / n) a) m.Ψ)
    --> d : ∀ (a b : ℕ), 0 ≤ ∑ i ∈ range (n * n), ∑ j ∈ range (n * n), (M i j - (sosW Q T S (i / n) (i % n) (j / n) (j % n) + sosW Q T S (i % n) (i / n) (j % n) (j / n))) * inner ℝ ((m.a (x (i % n) b)) ((m.a (x (i / n) a)) m.Ψ)) ((m.a (x (j % n) b)) ((m.a (x (j / n) a)) m.Ψ))
    have g : ∀ p q r s, inner ℝ (m.a q (m.a p m.Ψ)) (m.a s (m.a r m.Ψ)) = m.Γ p q r s := fun _ _ _ _ => rfl
    simp only [g, sub_mul, sum_sub_distrib] at d
    --> d : ∀ (a b : ℕ), 0 ≤ ∑ x_1 ∈ range (n * n), ∑ x_2 ∈ range (n * n), M x_1 x_2 * m.Γ (x (x_1 / n) a) (x (x_1 % n) b) (x (x_2 / n) a) (x (x_2 % n) b) - ∑ x_1 ∈ range (n * n), ∑ x_2 ∈ range (n * n), (sosW Q T S (x_1 / n) (x_1 % n) (x_2 / n) (x_2 % n) + sosW Q T S (x_1 % n) (x_1 / n) (x_2 % n) (x_2 / n)) * m.Γ (x (x_1 / n) a) (x (x_1 % n) b) (x (x_2 / n) a) (x (x_2 % n) b)
    have sy : ∀ P : T4, (∀ p q r s, P q p s r = P p q r s) → S4 n (fun p q r s => sosW Q T S p q r s * P p q r s) =
        1 / 2 * S4 n fun p q r s => (sosW Q T S p q r s + sosW Q T S q p s r) * P p q r s := fun P hP => by
      --> P : T4;  hP : ∀ (p q r s : ℕ), P q p s r = P p q r s
      --> ⊢ (S4 n fun p q r s => sosW Q T S p q r s * P p q r s) = 1 / 2 * S4 n fun p q r s => (sosW Q T S p q r s + sosW Q T S q p s r) * P p q r s
      have k := (sw1 (n := n) fun p q r s => sosW Q T S p q s r * P p q s r).trans (sw3 fun p q r s => sosW Q T S p q r s * P p q r s)
      --> k : (S4 n fun p q r s => sosW Q T S q p s r * P q p s r) = S4 n fun p q r s => sosW Q T S p q r s * P p q r s
      rw [S4_congr (g := fun p q r s => sosW Q T S q p s r * P p q r s) fun p q r s => by rw [hP]] at k
      --> k : (S4 n fun p q r s => sosW Q T S q p s r * P p q r s) = S4 n fun p q r s => sosW Q T S p q r s * P p q r s
      simp only [add_mul]; rw [← S4_add, k]; /-> ⊢ … = 1 / 2 * ((S4 n fun p q r s => sosW Q T S p q r s * P p q r s) + S4 n fun p q r s => sosW Q T S p q r s * P p q r s) -/ ring
    have gs : ∀ p q r s, m.Γ q p s r = m.Γ p q r s := fun p q r s => by rw [m.Γ_swap_left, m.Γ_swap_right, neg_neg]
    rw [sy _ fun p q r s => sum_comm.trans (sum_congr rfl fun _ _ => sum_congr rfl fun _ _ => gs _ _ _ _), ← S4_flat]
    --> ⊢ 1 / 2 * ∑ i ∈ range (n * n), ∑ j ∈ range (n * n), (sosW Q T S (i / n) (i % n) (j / n) (j % n) + sosW Q T S (i % n) (i / n) (j % n) (j / n)) * ∑ x_1 ∈ range 2, ∑ y ∈ range 2, m.Γ (x (i / n) x_1) (x (i % n) y) (x (j / n) x_1) (x (j % n) y) ≤ …
    simp only [two, mul_add, sum_add_distrib]
    linarith [d 0 0, d 0 1, d 1 0, d 1 1]

lemma sos {ψ : Config 34 → ℝ} (hP : Pauli 17 ψ) (hψ : Test ψ) (h1 : ∫ x, ψ x ^ 2 = 1) {f : ℕ → Space → ℝ} (hf : ∀ p, Trial (f p))
    (ho : psd (2 * n) fun p q => dl p q - dl (p % 2) (q % 2) * ∫ y, f (p / 2) y * f (q / 2) y)
    {Q T S : T4} (c : ℕ → ℕ → ℝ) {M : ℕ → ℕ → ℝ} (hQ : Psd4 n Q) (hT : Psd4 n T) (hS : Psd4 n S)
    (hM : psd (n * n) fun i j => M i j - (sosW Q T S (i / n) (i % n) (j / n) (j % n) + sosW Q T S (i % n) (i / n) (j % n) (j / n)))
    {w : Space → Space → ℝ} (hw : Weight fun y : Config 2 => w (y 0) (y 1)) (hs : ∀ x y, w x y = w y x)
    (h : ∀ u : Config 2 → ℝ, Test u → quad (n * n) M (fun i => ∫ y, f (i / n) (y 0) * f (i % n) (y 1) * u y) ≤ ∫ y, w (y 0) (y 1) * u y ^ 2) :
    0 ≤ (∑ i, ∑ j ∈ Iio i, ∫ x, w (x i) (x j) * ψ x ^ 2) +
      ∑ a ∈ range n, ∑ b ∈ range n, sosU n Q T S c a b * ∑ s ∈ range 2, spinRdm₁ 17 ψ s (f a) (f b) + sosC n Q S c := by
  obtain ⟨m, m1, m2⟩ := exists_spinOrbitals (n := 2 * n) (· % 2) (f := fun p => f (p / 2)) (by omega) hP hψ.rapid h1 (fun p _ => (hf _).rapid) ho
  --> m : SpinOrbitals (fun x => x % 2) (spinCount 34 17)
  --> m1 : ∀ p < 2 * n, ∀ q < 2 * n, p % 2 = q % 2 → m.γ p q = spinRdm₁ 17 ψ (p % 2) (f (p / 2)) (f (q / 2))
  --> m2 : ∀ p < 2 * n, ∀ q < 2 * n, ∀ r < 2 * n, ∀ s < 2 * n, p % 2 = r % 2 → q % 2 = s % 2 → m.Γ p q r s = spinRdm₂ 17 ψ (p % 2) (q % 2) (f (p / 2)) (f (q / 2)) (f (r / 2)) (f (s / 2))
  have dm : ∀ p, ∀ s < 2, (2 * p + s) % 2 = s ∧ (2 * p + s) / 2 = p := fun p s hs => by omega
  refine (sos_modes m c hQ hT hS hM).trans (add_le_add (add_le_add ?_ (le_of_eq ?_)) le_rfl)
  --> ⊢ (∑ s ∈ range 2, ∑ t ∈ range 2, ∑ i ∈ range (n * n), ∑ j ∈ range (n * n), M i j * m.Γ (2 * (i / n) + s) (2 * (i % n) + t) (2 * (j / n) + s) (2 * (j % n) + t)) / 2 ≤ ∑ i, …
  · have e := sum_pairs_by_spin 17 fun i j : Fin 34 => ∫ x, w (x i) (x j) * ψ x ^ 2
    --> e : ∑ i, ∑ j < i, ((∫ (x : Config 34), w (x i) (x j) * ψ x ^ 2) + ∫ (x : Config 34), w (x j) (x i) * ψ x ^ 2) = ∑ s ∈ range 2, ∑ t ∈ range 2, ∑ i with spin 17 i = s, ∑ j with spin 17 j = t ∧ j ≠ i, ∫ (x : Config 34), w (x i) (x j) * ψ x ^ 2
    have e2 : ∀ i j : Fin 34, (∫ x, w (x i) (x j) * ψ x ^ 2) + ∫ x, w (x j) (x i) * ψ x ^ 2 = (∫ x, w (x i) (x j) * ψ x ^ 2) * 2 := fun i j => by
      --> i j : Fin 34
      --> ⊢ (∫ (x : Config 34), w (x i) (x j) * ψ x ^ 2) + ∫ (x : Config 34), w (x j) (x i) * ψ x ^ 2 = (∫ (x : Config 34), w (x i) (x j) * ψ x ^ 2) * 2
      rw [mul_two]; congr 2; funext x; /-> x : Config 34  ⊢ w (x j) (x i) * ψ x ^ 2 = w (x i) (x j) * ψ x ^ 2 -/ rw [hs]
    simp only [e2, ← sum_mul] at e
    --> e : (∑ i, ∑ i_1 < i, ∫ (x : Config 34), w (x i) (x i_1) * ψ x ^ 2) * 2 = …
    rw [div_le_iff₀ two_pos, e]
    --> ⊢ ∑ s ∈ range 2, … ≤ ∑ s ∈ range 2, ∑ t ∈ range 2, ∑ i with spin 17 i = s, ∑ j with spin 17 j = t ∧ j ≠ i, …
    refine sum_le_sum fun s hs => sum_le_sum fun t ht => ?_
    --> s : ℕ;  hs : s ∈ range 2;  t : ℕ;  ht : t ∈ range 2
    --> ⊢ ∑ i ∈ range (n * n), ∑ j ∈ range (n * n), M i j * m.Γ (2 * (i / n) + s) (2 * (i % n) + t) (2 * (j / n) + s) (2 * (j % n) + t) ≤ ∑ i with spin 17 i = s, ∑ j with spin 17 j = t ∧ j ≠ i, ∫ (x : Config 34), w (x i) (x j) * ψ x ^ 2
    have hs := mem_range.1 hs; have ht := mem_range.1 ht
    --> hs : s < 2;  ht : t < 2
    refine le_trans (le_of_eq ?_) (lift_pairs (I := range (n * n)) (M := M) (f := fun i => f (i / n)) (g := fun i => f (i % n)) s t hP hψ hw
      (fun _ _ => ⟨(hf _).rapid, (hf _).rapid⟩) fun u hu _ => le_trans (le_of_eq (sum_congr rfl fun _ _ => sum_congr rfl fun _ _ => by ring)) (h u hu))
    --> ⊢ … = ∑ a ∈ range (n * n), ∑ b ∈ range (n * n), M a b * spinRdm₂ 17 ψ s t (f (a / n)) (f (a % n)) (f (b / n)) (f (b % n))
    refine sum_congr rfl fun i hi => sum_congr rfl fun j hj => ?_
    --> i : ℕ;  hi : i ∈ range (n * n);  j : ℕ;  hj : j ∈ range (n * n)
    --> ⊢ … = M i j * spinRdm₂ 17 ψ s t (f (i / n)) (f (i % n)) (f (j / n)) (f (j % n))
    have hi := mem_range.1 hi; have hj := mem_range.1 hj
    --> hi : i < n * n;  hj : j < n * n
    have n0 : 0 < n := Nat.pos_of_ne_zero (by rintro rfl; simp at hi)
    have := Nat.div_lt_of_lt_mul hi; have := Nat.div_lt_of_lt_mul hj; have := Nat.mod_lt i n0; have := Nat.mod_lt j n0
    --> this✝² : i / n < n;  this✝¹ : j / n < n;  this✝ : i % n < n;  this : j % n < n
    rw [m2 _ (by omega) _ (by omega) _ (by omega) _ (by omega) (by omega) (by omega)]
    --> ⊢ M i j * spinRdm₂ 17 ψ ((2 * (i / n) + s) % 2) ((2 * (i % n) + t) % 2) (f ((2 * (i / n) + s) / 2)) (f ((2 * (i % n) + t) / 2)) (f ((2 * (j / n) + s) / 2)) (f ((2 * (j % n) + t) / 2)) = …
    simp only [dm _ s hs, dm _ t ht]
  --> ⊢ ∑ a ∈ range n, ∑ b ∈ range n, sosU n Q T S c a b * ∑ s ∈ range 2, m.γ (2 * a + s) (2 * b + s) = …
  · refine sum_congr rfl fun a ha => sum_congr rfl fun b hb => congrArg _ (sum_congr rfl fun s hs => ?_)
    --> a : ℕ;  ha : a ∈ range n;  b : ℕ;  hb : b ∈ range n;  s : ℕ;  hs : s ∈ range 2
    --> ⊢ m.γ (2 * a + s) (2 * b + s) = spinRdm₁ 17 ψ s (f a) (f b)
    have hs := mem_range.1 hs; have := mem_range.1 ha; have := mem_range.1 hb
    --> hs : s < 2;  this✝ : a < n;  this : b < n
    rw [m1 _ (by omega) _ (by omega) (by omega)]
    --> ⊢ spinRdm₁ 17 ψ ((2 * a + s) % 2) (f ((2 * a + s) / 2)) (f ((2 * b + s) / 2)) = spinRdm₁ 17 ψ s (f a) (f b)
    simp only [dm _ s hs]

end W
end
end

-- Module Kd
def Kd.Facts : Prop :=
  ((0 : ℝ) < (Numerics.«kL»)) ∧
  (∀ «m» : ℕ, «m» < (2 : ℕ) → (∀ «d» : ℕ, «d» < (3 : ℕ) → ((0 : ℝ) ≤ ((Numerics.«keps» «m») + (∑ «t» ∈ Finset.range Numerics.«nQ», ((min (Numerics.«kk» «m» «t») (0 : ℝ)) * (Real.exp ((-(Numerics.«ga» «t»)) * (Numerics.«sqr» (max (((3 : ℝ) * (Numerics.«kL»)) - (|(Numerics.«gc» «t» «d»)|)) (0 : ℝ))))))))))) ∧
  (∀ «m» : ℕ, «m» < (2 : ℕ) → ((Numerics.«ktree» «m» (18 : ℕ) ((-(3 : ℝ)) * (Numerics.«kL»)) ((-(3 : ℝ)) * (Numerics.«kL»)) ((-(3 : ℝ)) * (Numerics.«kL»)) (Numerics.«kL»)) = (0 : ℕ))) ∧
  True
section
/-! Positivity of a sum of Gaussians, by an octree. -/
noncomputable section
namespace W
open QM Finset Numerics Real

lemma gsup {a : ℝ} (ha : 0 ≤ a) {u D h : ℝ} (hu : |u - D| ≤ h) : max (|D| - h) 0 ^ 2 ≤ u ^ 2 ∧ u ^ 2 ≤ (|D| + h) ^ 2 ∧
    exp (-a * u ^ 2) ≤ exp (-a * max (|D| - h) 0 ^ 2) := by
  have h1 := abs_le.1 ((abs_abs_sub_abs_le u D).trans hu)
  --> h1 : -h ≤ |u| - |D| ∧ |u| - |D| ≤ h
  have h2 : max (|D| - h) 0 ^ 2 ≤ u ^ 2 := by
    rw [← sq_abs u]; /-> ⊢ max (|D| - h) 0 ^ 2 ≤ |u| ^ 2 -/ exact pow_le_pow_left₀ (le_max_right _ _) (max_le (by linarith) (abs_nonneg _)) 2
  refine ⟨h2, ?_, exp_le_exp.2 (by nlinarith)⟩
  --> ⊢ u ^ 2 ≤ (|D| + h) ^ 2
  rw [← sq_abs u]; /-> ⊢ |u| ^ 2 ≤ (|D| + h) ^ 2 -/ exact pow_le_pow_left₀ (abs_nonneg _) (by linarith) 2

lemma kcur_le {l y u : ℝ} (h0 : l ≤ y) (h1 : y ≤ u) : (2 * y - 1) * exp (-y) ≤ kcur (min (max (3 / 2) l) u) := by
  have key : 0 ≤ (2 * min (max (3 / 2) l) u - 3) * (y - min (max (3 / 2) l) u) ∧ (1 ≤ 2 * y → 1 ≤ 2 * min (max (3 / 2) l) u) := by
    rcases max_cases (3 / 2) l with ⟨e, c⟩ | ⟨e, c⟩ <;> rw [e]
    --> e : max (3 / 2) l = 3 / 2;  c : l ≤ 3 / 2
    --> ⊢ 0 ≤ (2 * min (3 / 2) u - 3) * (y - min (3 / 2) u) ∧ (1 ≤ 2 * y → 1 ≤ 2 * min (3 / 2) u)
    · rcases min_cases (3 / 2) u with ⟨f, d⟩ | ⟨f, d⟩ <;> rw [f] <;> exact ⟨by nlinarith, fun _ => by linarith⟩
    --> e : max (3 / 2) l = l;  c : 3 / 2 < l
    --> ⊢ 0 ≤ (2 * min l u - 3) * (y - min l u) ∧ (1 ≤ 2 * y → 1 ≤ 2 * min l u)
    · rw [min_eq_left (h0.trans h1)]; /-> ⊢ 0 ≤ (2 * l - 3) * (y - l) ∧ (1 ≤ 2 * y → 1 ≤ 2 * l) -/ exact ⟨by nlinarith, fun _ => by linarith⟩
  generalize min (max (3 / 2) l) u = m at key
  --> m : ℝ;  key : 0 ≤ (2 * m - 3) * (y - m) ∧ (1 ≤ 2 * y → 1 ≤ 2 * m)  ⊢ (2 * y - 1) * rexp (-y) ≤ kcur m
  rw [kcur]
  --> ⊢ (2 * y - 1) * rexp (-y) ≤ max 0 (2 * m - 1) * rexp (-m)
  rcases le_total (2 * y) 1 with h | h
  --> h : 2 * y ≤ 1
  · exact (mul_nonpos_of_nonpos_of_nonneg (by linarith) (exp_pos _).le).trans (by positivity)
  --> h : 1 ≤ 2 * y
  have m0 := sub_nonneg.2 (key.2 h)
  --> m0 : 0 ≤ 2 * m - 1
  rw [max_eq_right m0, show -m = y - m + -y by ring, exp_add, ← mul_assoc]
  --> ⊢ (2 * y - 1) * rexp (-y) ≤ (2 * m - 1) * rexp (y - m) * rexp (-y)
  exact mul_le_mul_of_nonneg_right (by nlinarith [key.1, mul_le_mul_of_nonneg_left (add_one_le_exp (y - m)) m0]) (exp_pos _).le

lemma chord {a : ℝ} (ha : 0 < a) (k : ℝ) {x h l D : ℝ} (hh : 0 < h) (h0 : 0 ≤ l) (h1 : l ≤ 1) (hD : x ≤ D) (hD' : D ≤ x + h) :
    (if 0 < k then 1 else -1) * ((1 - l) * exp (-a * x ^ 2) + l * exp (-a * (x + h) ^ 2) - exp (-a * (x + l * h) ^ 2)) ≤ kerr k a D h := by
  simp only [kerr, sqr_eq]
  --> ⊢ … ≤ min (rexp (-a * max (|D| - h) 0 ^ 2)) ((if 0 < k then kcur (min (max (3 / 2) (a * max (|D| - h) 0 ^ 2)) (a * (|D| + h) ^ 2)) else max 0 (1 - 2 * a * max (|D| - h) 0 ^ 2) * rexp (-a * max (|D| - h) 0 ^ 2)) * (a * h ^ 2 / 4))
  have hb : ∀ u ∈ Set.Icc x (x + h), _ := fun u hu => gsup ha.le (u := u) (D := D) (h := h) (abs_le.2 ⟨by linarith [hu.1], by linarith [hu.2]⟩)
  --> hb : ∀ u ∈ Set.Icc x (x + h), max (|D| - h) 0 ^ 2 ≤ u ^ 2 ∧ u ^ 2 ≤ (|D| + h) ^ 2 ∧ rexp (-a * u ^ 2) ≤ rexp (-a * max (|D| - h) 0 ^ 2)
  have m0 : x ∈ Set.Icc x (x + h) := ⟨le_rfl, by linarith⟩
  have m1 : x + h ∈ Set.Icc x (x + h) := ⟨by linarith, le_rfl⟩
  have hS := exp_pos (-a * max (|D| - h) 0 ^ 2)
  --> hS : 0 < rexp (-a * max (|D| - h) 0 ^ 2)
  generalize exp (-a * max (|D| - h) 0 ^ 2) = S at *
  --> S : ℝ
  --> hb : ∀ u ∈ Set.Icc x (x + h), max (|D| - h) 0 ^ 2 ≤ u ^ 2 ∧ u ^ 2 ≤ (|D| + h) ^ 2 ∧ rexp (-a * u ^ 2) ≤ S
  --> hS : 0 < S  ⊢ … ≤ min S ((if 0 < k then … else … * S) * (a * h ^ 2 / 4))
  refine le_min ?_ ?_
  --> ⊢ (if 0 < k then 1 else -1) * ((1 - l) * rexp (-a * x ^ 2) + l * rexp (-a * (x + h) ^ 2) - rexp (-a * (x + l * h) ^ 2)) ≤ S
  · have a0 := (hb x m0).2.2
    --> a0 : rexp (-a * x ^ 2) ≤ S
    have a1 := (hb _ m1).2.2
    --> a1 : rexp (-a * (x + h) ^ 2) ≤ S
    have a2 := (hb (x + l * h) ⟨by nlinarith, by nlinarith⟩).2.2
    --> a2 : rexp (-a * (x + l * h) ^ 2) ≤ S
    have := exp_pos (-a * x ^ 2); have := exp_pos (-a * (x + h) ^ 2); have := exp_pos (-a * (x + l * h) ^ 2)
    --> this✝¹ : 0 < rexp (-a * x ^ 2);  this✝ : 0 < rexp (-a * (x + h) ^ 2)
    --> this : 0 < rexp (-a * (x + l * h) ^ 2)
    split_ifs <;> nlinarith
  --> ⊢ … ≤ … * (a * h ^ 2 / 4)
  set M := (if 0 < k then kcur (min (max (3 / 2) (a * max (|D| - h) 0 ^ 2)) (a * (|D| + h) ^ 2)) else max 0 (1 - 2 * a * max (|D| - h) 0 ^ 2) * S) with hM
  --> ⊢ … ≤ M * (a * h ^ 2 / 4)
  have hM0 : 0 ≤ M := by rw [hM, kcur]; /-> ⊢ 0 ≤ if 0 < k then max 0 (2 * min (max (3 / 2) (a * max (|D| - h) 0 ^ 2)) (a * (|D| + h) ^ 2) - 1) * rexp (-min (max (3 / 2) (a * max (|D| - h) 0 ^ 2)) (a * (|D| + h) ^ 2)) else max 0 (1 - 2 * a * max (|D| - h) 0 ^ 2) * S -/ split_ifs <;> positivity
  have hM1 : ∀ u ∈ Set.Icc x (x + h), (if 0 < k then 1 else -1) * (2 * a * u ^ 2 - 1) * exp (-a * u ^ 2) ≤ M := fun u hu => by
    --> u : ℝ;  hu : u ∈ Set.Icc x (x + h)
    --> ⊢ (if 0 < k then 1 else -1) * (2 * a * u ^ 2 - 1) * rexp (-a * u ^ 2) ≤ M
    obtain ⟨b1, b2, b3⟩ := hb u hu
    --> b1 : max (|D| - h) 0 ^ 2 ≤ u ^ 2;  b2 : u ^ 2 ≤ (|D| + h) ^ 2;  b3 : rexp (-a * u ^ 2) ≤ S
    have c1 := mul_le_mul_of_nonneg_left b1 ha.le; have c2 := mul_le_mul_of_nonneg_left b2 ha.le
    --> c1 : a * max (|D| - h) 0 ^ 2 ≤ a * u ^ 2;  c2 : a * u ^ 2 ≤ a * (|D| + h) ^ 2
    rw [hM]; split_ifs
    --> h✝ : 0 < k
    --> ⊢ 1 * (2 * a * u ^ 2 - 1) * rexp (-a * u ^ 2) ≤ kcur (min (max (3 / 2) (a * max (|D| - h) 0 ^ 2)) (a * (|D| + h) ^ 2))
    · exact le_trans (le_of_eq (by rw [neg_mul]; ring)) (kcur_le c1 c2)
    --> h✝ : ¬0 < k
    --> ⊢ -1 * (2 * a * u ^ 2 - 1) * rexp (-a * u ^ 2) ≤ max 0 (1 - 2 * a * max (|D| - h) 0 ^ 2) * S
    · exact mul_le_mul (le_trans (by linarith) (le_max_right _ _)) b3 (exp_pos _).le (le_max_left _ _)
  clear_value M
  generalize (if 0 < k then (1 : ℝ) else -1) = s at *
  --> s : ℝ;  hM1 : ∀ u ∈ Set.Icc x (x + h), s * (2 * a * u ^ 2 - 1) * rexp (-a * u ^ 2) ≤ M
  --> ⊢ s * … ≤ M * (a * h ^ 2 / 4)
  have dg : ∀ u, HasDerivAt (fun u => exp (-a * u ^ 2)) (-2 * a * u * exp (-a * u ^ 2)) u := fun u =>
    (((hasDerivAt_id' u).fun_pow 2).const_mul (-a)).exp.congr_deriv (by simp; /-> u : ℝ  ⊢ rexp (-(a * u ^ 2)) * (a * (2 * u)) = 2 * a * u * rexp (-(a * u ^ 2)) -/ ring)
  have cv : ConvexOn ℝ (Set.Icc x (x + h)) fun u => a * M * u ^ 2 - s * exp (-a * u ^ 2) := by
    refine convexOn_of_hasDerivWithinAt2_nonneg (f' := fun u => 2 * a * M * u + 2 * a * s * u * exp (-a * u ^ 2))
      (f'' := fun u => 2 * a * (M - s * (2 * a * u ^ 2 - 1) * exp (-a * u ^ 2))) (convex_Icc _ _) (by fun_prop)
      (fun u _ => HasDerivAt.hasDerivWithinAt ?_) (fun u _ => HasDerivAt.hasDerivWithinAt ?_) fun u hu => ?_
    --> u : ℝ;  x✝ : u ∈ interior (Set.Icc x (x + h))
    --> ⊢ HasDerivAt (fun u => …) (2 * a * M * u + 2 * a * s * u * rexp (-a * u ^ 2)) u
    · exact ((((hasDerivAt_id' u).fun_pow 2).const_mul _).fun_sub ((dg u).const_mul s)).congr_deriv (by simp; /-> ⊢ a * M * (2 * u) + s * (2 * a * u * rexp (-(a * u ^ 2))) = 2 * a * M * u + 2 * a * s * u * rexp (-(a * u ^ 2)) -/ ring)
    --> u : ℝ;  x✝ : u ∈ interior (Set.Icc x (x + h))
    --> ⊢ HasDerivAt (fun u => 2 * a * M * u + 2 * a * s * u * rexp (-a * u ^ 2)) (2 * a * (M - s * (2 * a * u ^ 2 - 1) * rexp (-a * u ^ 2))) u
    · exact (((hasDerivAt_id' u).const_mul _).fun_add (((hasDerivAt_id' u).const_mul _).fun_mul (dg u))).congr_deriv (by ring)
    --> u : ℝ;  hu : u ∈ interior (Set.Icc x (x + h))
    --> ⊢ 0 ≤ 2 * a * (M - s * (2 * a * u ^ 2 - 1) * rexp (-a * u ^ 2))
    · have hu := interior_subset hu
      --> hu : u ∈ Set.Icc x (x + h)
      exact mul_nonneg (by positivity) (sub_nonneg.2 (hM1 u hu))
  have := cv.2 m0 m1 (sub_nonneg.2 h1) h0 (by ring)
  --> this : (fun u => a * M * u ^ 2 - s * rexp (-a * u ^ 2)) ((1 - l) • x + l • (x + h)) ≤ (1 - l) • (fun u => a * M * u ^ 2 - s * rexp (-a * u ^ 2)) x + l • (fun u => a * M * u ^ 2 - s * rexp (-a * u ^ 2)) (x + h)
  simp only [smul_eq_mul, show (1 - l) * x + l * (x + h) = x + l * h by ring] at this
  --> this : a * M * (x + l * h) ^ 2 - s * rexp (-a * (x + l * h) ^ 2) ≤ (1 - l) * (a * M * x ^ 2 - s * rexp (-a * x ^ 2)) + l * (a * M * (x + h) ^ 2 - s * rexp (-a * (x + h) ^ 2))
  have p : 0 ≤ a * M * h ^ 2 * (l - 1 / 2) ^ 2 := by positivity
  linarith

lemma kerr_nonneg {a : ℝ} (ha : 0 < a) (k D h : ℝ) : 0 ≤ kerr k a D h := by
  simp only [kerr, sqr_eq, kcur]; /-> ⊢ 0 ≤ min (rexp (-a * max (|D| - h) 0 ^ 2)) ((if 0 < k then max 0 (2 * min (max (3 / 2) (a * max (|D| - h) 0 ^ 2)) (a * (|D| + h) ^ 2) - 1) * rexp (-min (max (3 / 2) (a * max (|D| - h) 0 ^ 2)) (a * (|D| + h) ^ 2)) else max 0 (1 - 2 * a * max (|D| - h) 0 ^ 2) * rexp (-a * max (|D| - h) 0 ^ 2)) * (a * h ^ 2 / 4)) -/ split_ifs <;> positivity

lemma hat {x h u : ℝ} (hh : 0 < h) (hu : x ≤ u ∧ u ≤ x + 6 * h) : ∃ E : Avg (fun p : ℕ => p < 7), ∀ k a c : ℝ, 0 < a →
    (if 0 < k then 1 else -1) * (E.E (fun p => exp (-a * sqr (x + p * h - c))) - exp (-a * sqr (u - c))) ≤
      E.E fun p => kerr k a (x + p * h - c) h := by
  obtain ⟨p, hp, l, h0, h1, e⟩ := cell 6 (by norm_num) (u := (u - x) / h) (div_nonneg (by linarith) hh.le)
    (by rw [div_le_iff₀ hh]; push_cast; /-> ⊢ u - x ≤ 6 * h -/ linarith)
  --> p : ℕ;  hp : p < 6;  l : ℝ;  h0 : 0 ≤ l;  h1 : l ≤ 1;  e : (u - x) / h = ↑p + l
  rw [div_eq_iff hh.ne'] at e
  --> e : u - x = (↑p + l) * h
  refine ⟨⟨fun f => (1 - l) * f p + l * f (p + 1), fun _ _ => by ring, fun _ _ => by ring, fun _ => by ring, fun f g H => ?_⟩, fun k a c ha => ?_⟩
  --> f g : ℕ → ℝ;  H : ∀ i < 7, f i ≤ g i  ⊢ (1 - l) * f p + l * f (p + 1) ≤ (1 - l) * g p + l * g (p + 1)
  · have := H p (by omega); have := H (p + 1) (by omega); /-> this✝ : f p ≤ g p;  this : f (p + 1) ≤ g (p + 1) -/ nlinarith
  --> k a c : ℝ;  ha : 0 < a
  --> ⊢ (if 0 < k then 1 else -1) * (({ E := fun f => (1 - l) * f p + l * f (p + 1), add := ⋯, mul := ⋯, const := ⋯, mono := ⋯ }.E …) - rexp (-a * sqr (u - c))) ≤ { E := fun f => (1 - l) * f p + l * f (p + 1), add := ⋯, mul := ⋯, const := ⋯, mono := ⋯ }.E …
  · have a0 := chord ha k (x := x + p * h - c) hh h0 h1 le_rfl (by linarith)
    --> a0 : (if 0 < k then 1 else -1) * ((1 - l) * rexp (-a * (x + ↑p * h - c) ^ 2) + l * rexp (-a * (x + ↑p * h - c + h) ^ 2) - rexp (-a * (x + ↑p * h - c + l * h) ^ 2)) ≤ kerr k a (x + ↑p * h - c) h
    have a1 := chord ha k (x := x + p * h - c) hh h0 h1 (by linarith) le_rfl
    --> a1 : (if 0 < k then 1 else -1) * ((1 - l) * rexp (-a * (x + ↑p * h - c) ^ 2) + l * rexp (-a * (x + ↑p * h - c + h) ^ 2) - rexp (-a * (x + ↑p * h - c + l * h) ^ 2)) ≤ kerr k a (x + ↑p * h - c + h) h
    simp only [sqr_eq]
    --> ⊢ (if 0 < k then 1 else -1) * ((1 - l) * rexp (-a * (x + ↑p * h - c) ^ 2) + l * rexp (-a * (x + ↑(p + 1) * h - c) ^ 2) - rexp (-a * (u - c) ^ 2)) ≤ (1 - l) * kerr k a (x + ↑p * h - c) h + l * kerr k a (x + ↑(p + 1) * h - c) h
    rw [show x + (p + 1 : ℕ) * h - c = x + p * h - c + h by push_cast; ring, show u - c = x + p * h - c + l * h by linarith]
    --> ⊢ (if 0 < k then 1 else -1) * (… + l * rexp (-a * (x + ↑p * h - c + h) ^ 2) - rexp (-a * (x + ↑p * h - c + l * h) ^ 2)) ≤ … + l * kerr k a (x + ↑p * h - c + h) h
    nlinarith

lemma prod3 {k g₁ g₂ g₃ a₁ a₂ a₃ b₁ b₂ b₃ : ℝ}
    (h₁ : 0 ≤ g₁ ∧ 0 ≤ a₁ ∧ 0 ≤ b₁ ∧ (if 0 < k then 1 else -1) * (a₁ - g₁) ≤ b₁)
    (h₂ : 0 ≤ g₂ ∧ 0 ≤ a₂ ∧ 0 ≤ b₂ ∧ (if 0 < k then 1 else -1) * (a₂ - g₂) ≤ b₂)
    (h₃ : 0 ≤ g₃ ∧ 0 ≤ a₃ ∧ 0 ≤ b₃ ∧ (if 0 < k then 1 else -1) * (a₃ - g₃) ≤ b₃) :
    (k + |k|) * a₁ * a₂ * a₃ - |k| * (a₁ + b₁) * (a₂ + b₂) * (a₃ + b₃) ≤ k * (g₁ * g₂ * g₃) := by
  obtain ⟨p1, q1, r1, s1⟩ := h₁; obtain ⟨p2, q2, r2, s2⟩ := h₂; obtain ⟨p3, q3, r3, s3⟩ := h₃
  --> p1 : 0 ≤ g₁;  q1 : 0 ≤ a₁;  r1 : 0 ≤ b₁;  s1 : (if 0 < k then 1 else -1) * (a₁ - g₁) ≤ b₁
  --> p2 : 0 ≤ g₂;  q2 : 0 ≤ a₂;  r2 : 0 ≤ b₂;  s2 : (if 0 < k then 1 else -1) * (a₂ - g₂) ≤ b₂
  --> p3 : 0 ≤ g₃;  q3 : 0 ≤ a₃;  r3 : 0 ≤ b₃;  s3 : (if 0 < k then 1 else -1) * (a₃ - g₃) ≤ b₃
  by_cases hk : 0 < k <;> simp only [hk, if_true, if_false, one_mul] at s1 s2 s3
  --> hk : 0 < k;  s1 : a₁ - g₁ ≤ b₁;  s2 : a₂ - g₂ ≤ b₂;  s3 : a₃ - g₃ ≤ b₃
  · have two : ∀ {g a b g' a' b' : ℝ}, 0 ≤ g → 0 ≤ a → 0 ≤ b → a - g ≤ b → 0 ≤ g' → 0 ≤ a' → 0 ≤ b' → a' - g' ≤ b' →
        a * a' - g * g' ≤ a * b' + b * a' + b * b' := by
      intro g a b g' a' b' p q r s p' q' r' s'
      --> g a b g' a' b' : ℝ;  p : 0 ≤ g;  q : 0 ≤ a;  r : 0 ≤ b;  s : a - g ≤ b;  p' : 0 ≤ g';  q' : 0 ≤ a'
      --> r' : 0 ≤ b';  s' : a' - g' ≤ b'
      have := mul_nonneg r r'
      --> this : 0 ≤ b * b'
      rcases le_total g a with h | h
      --> h : g ≤ a
      · nlinarith [mul_nonneg p (sub_nonneg.2 s'), mul_nonneg q' (sub_nonneg.2 s), mul_nonneg r' (sub_nonneg.2 h)]
      --> h : a ≤ g
      · nlinarith [mul_nonneg q (sub_nonneg.2 s'), mul_nonneg p' (sub_nonneg.2 h), mul_nonneg r q']
    have := two (by positivity) (by positivity) (by positivity) (two p1 q1 r1 s1 p2 q2 r2 s2) p3 q3 r3 s3
    --> this : a₁ * a₂ * a₃ - g₁ * g₂ * g₃ ≤ a₁ * a₂ * b₃ + (a₁ * b₂ + b₁ * a₂ + b₁ * b₂) * a₃ + (a₁ * b₂ + b₁ * a₂ + b₁ * b₂) * b₃
    rw [abs_of_pos hk]; /-> ⊢ (k + k) * a₁ * a₂ * a₃ - k * (a₁ + b₁) * (a₂ + b₂) * (a₃ + b₃) ≤ k * (g₁ * g₂ * g₃) -/ nlinarith [mul_le_mul_of_nonneg_left this hk.le]
  --> hk : ¬0 < k;  s1 : -1 * (a₁ - g₁) ≤ b₁;  s2 : -1 * (a₂ - g₂) ≤ b₂;  s3 : -1 * (a₃ - g₃) ≤ b₃
  · have : g₁ * g₂ * g₃ ≤ (a₁ + b₁) * (a₂ + b₂) * (a₃ + b₃) := by gcongr <;> linarith
    rw [abs_of_nonpos (not_lt.1 hk)]; /-> ⊢ (k + -k) * a₁ * a₂ * a₃ - -k * (a₁ + b₁) * (a₂ + b₂) * (a₃ + b₃) ≤ k * (g₁ * g₂ * g₃) -/ nlinarith [mul_le_mul_of_nonpos_left this (not_lt.1 hk)]

lemma far_le {k g f : ℝ} (h0 : 0 < g) (h : g ≤ f) : min k 0 * f ≤ k * g :=
  (mul_le_mul_of_nonpos_left h (min_le_right _ _)).trans (mul_le_mul_of_nonneg_right (min_le_left _ _) h0.le)

def Good (m : ℕ) (x y z h : ℝ) : Prop := ∀ u : Space, x ≤ u 0 ∧ u 0 ≤ x + 6 * h → y ≤ u 1 ∧ u 1 ≤ y + 6 * h →
  z ≤ u 2 ∧ u 2 ≤ z + 6 * h → 0 ≤ keps m + ∑ t ∈ range nQ, kk m t * gf t u

lemma block_good {m : ℕ} {x y z h : ℝ} (hh : 0 < h) (H : kblock m x y z h = 0) : Good m x y z h := by
  intro u u0 u1 u2
  --> u : Space;  u0 : x ≤ u.ofLp 0 ∧ u.ofLp 0 ≤ x + 6 * h;  u1 : y ≤ u.ofLp 1 ∧ u.ofLp 1 ≤ y + 6 * h
  --> u2 : z ≤ u.ofLp 2 ∧ u.ofLp 2 ≤ z + 6 * h  ⊢ 0 ≤ keps m + ∑ t ∈ range nQ, kk m t * gf t u
  obtain ⟨A, hA⟩ := hat hh u0; obtain ⟨B, hB⟩ := hat hh u1; obtain ⟨C, hC⟩ := hat hh u2
  --> A : Avg fun p => p < 7
  --> hA : ∀ (k a c : ℝ), 0 < a → (if 0 < k then 1 else -1) * ((A.E fun p => rexp (-a * sqr (x + ↑p * h - c))) - rexp (-a * sqr (u.ofLp 0 - c))) ≤ A.E fun p => kerr k a (x + ↑p * h - c) h
  --> B : Avg fun p => p < 7
  --> hB : ∀ (k a c : ℝ), 0 < a → (if 0 < k then 1 else -1) * ((B.E fun p => rexp (-a * sqr (y + ↑p * h - c))) - rexp (-a * sqr (u.ofLp 1 - c))) ≤ B.E fun p => kerr k a (y + ↑p * h - c) h
  --> C : Avg fun p => p < 7
  --> hC : ∀ (k a c : ℝ), 0 < a → (if 0 < k then 1 else -1) * ((C.E fun p => rexp (-a * sqr (z + ↑p * h - c))) - rexp (-a * sqr (u.ofLp 2 - c))) ≤ C.E fun p => kerr k a (z + ↑p * h - c) h
  have z01 : ∀ (c : Prop) [Decidable c], (if c then 0 else 1 : ℕ) = 0 ↔ c := by intro c _; /-> c : Prop -/ simp
  have far : ∀ t, kmin m t * kfar t (x + 3 * h) (y + 3 * h) (z + 3 * h) (3 * h) ≤ kk m t * gf t u := by
    intro t
    --> t : ℕ
    refine far_le (gf_pos t u) ?_
    --> ⊢ gf t u ≤ kfar t (x + 3 * h) (y + 3 * h) (z + 3 * h) (3 * h)
    have b : ∀ {x u : ℝ} (c : ℝ), x ≤ u ∧ u ≤ x + 6 * h → exp (-ga t * (u - c) ^ 2) ≤ exp (-ga t * max (|x + 3 * h - c| - 3 * h) 0 ^ 2) :=
      fun c hu => (gsup (ga_pos t).le (abs_le.2 ⟨by linarith [hu.1], by linarith [hu.2]⟩)).2.2
    simp only [gf_sep, kfar, mul_add, exp_add, sqr_eq]
    --> ⊢ rexp (-ga t * (u.ofLp 0 - gc t 0) ^ 2) * rexp (-ga t * (u.ofLp 1 - gc t 1) ^ 2) * rexp (-ga t * (u.ofLp 2 - gc t 2) ^ 2) ≤ rexp (-ga t * max (|x + 3 * h - gc t 0| - 3 * h) 0 ^ 2) * rexp (-ga t * max (|y + 3 * h - gc t 1| - 3 * h) 0 ^ 2) * rexp (-ga t * max (|z + 3 * h - gc t 2| - 3 * h) 0 ^ 2)
    exact mul_le_mul (mul_le_mul (b _ u0) (b _ u1) (by positivity) (by positivity)) (b _ u2) (by positivity) (by positivity)
  obtain ⟨nr, hr⟩ : ∃ nr : ℕ → ℕ, ∀ t, knear m t (kfar t (x + 3 * h) (y + 3 * h) (z + 3 * h) (3 * h)) (h * h) = nr t := ⟨_, fun _ => rfl⟩
  obtain ⟨ix, hx⟩ : ∃ ix : ℕ → ℕ, ∀ j, (∑ t ∈ range nQ, if (if nr t = 1 then ∑ s ∈ range (t + 1), nr s else 0) = j + 1 then t else 0) = ix j := ⟨_, fun _ => rfl⟩
  simp only [kblock, hr, hx] at H
  clear hr hx
  generalize ∑ t ∈ range nQ, nr t = n at H
  --> n : ℕ
  simp only [Nat.add_eq_zero_iff, sum_eq_zero_iff, mem_range, z01] at H
  obtain ⟨I, H⟩ := H
  --> I : ∀ i < n, ix i < nQ ∧ ∀ i_1 < i, ix i_1 < ix i
  have := A.mono _ _ fun p hp => B.mono _ _ fun q hq => C.mono _ _ fun r hr => (H p hp q hq r hr).le
  simp only [Avg.add, Avg.const, Avg.sum] at this
  have inj : Set.InjOn ix (range n) := StrictMonoOn.injOn fun i _ j hj h => (I j (mem_range.1 hj)).2 i h
  have S := sum_le_sum_of_subset_of_nonneg (s := (range n).image ix) (t := range nQ)
    (image_subset_iff.2 fun j hj => mem_range.2 (I j (mem_range.1 hj)).1) fun t _ _ => sub_nonneg.2 (far t)
  --> S : ∑ i ∈ image ix (range n), (kk m i * gf i u - kmin m i * kfar i (x + 3 * h) (y + 3 * h) (z + 3 * h) (3 * h)) ≤ ∑ i ∈ range nQ, (kk m i * gf i u - kmin m i * kfar i (x + 3 * h) (y + 3 * h) (z + 3 * h) (3 * h))
  rw [sum_image inj, sum_sub_distrib, sum_sub_distrib] at S
  --> S : ∑ x ∈ range n, kk m (ix x) * gf (ix x) u - ∑ x_1 ∈ range n, kmin m (ix x_1) * kfar (ix x_1) (x + 3 * h) (y + 3 * h) (z + 3 * h) (3 * h) ≤ ∑ x ∈ range nQ, kk m x * gf x u - ∑ x_1 ∈ range nQ, kmin m x_1 * kfar x_1 (x + 3 * h) (y + 3 * h) (z + 3 * h) (3 * h)
  refine this.trans (le_trans (add_le_add le_rfl (sum_le_sum (g := fun j => kk m (ix j) * gf (ix j) u) fun j _ => ?_)) (by linarith only [S]))
  --> j : ℕ;  x✝ : j ∈ range n  ⊢ (long)
  · generalize ix j = t
    --> t : ℕ  ⊢ (long)
    simp only [kabs, if_true, one_ne_zero, if_false, OfNat.ofNat_ne_zero, OfNat.ofNat_ne_one, Avg.sub, Avg.mul, Avg.mulr, Avg.add]
    rw [gf_sep]
    have nn : ∀ (E : Avg (fun p : ℕ => p < 7)) (f : ℕ → ℝ), (∀ p, 0 ≤ f p) → 0 ≤ E.E f := fun E f hf => by
      --> E : Avg fun p => p < 7;  f : ℕ → ℝ;  hf : ∀ (p : ℕ), 0 ≤ f p  ⊢ 0 ≤ E.E f
      simpa [E.const] using E.mono (fun _ => 0) f fun p _ => hf p
    exact prod3 ⟨(exp_pos _).le, nn _ _ fun _ => (exp_pos _).le, nn _ _ fun _ => kerr_nonneg (ga_pos t) _ _ _, hA _ _ _ (ga_pos t)⟩
      ⟨(exp_pos _).le, nn _ _ fun _ => (exp_pos _).le, nn _ _ fun _ => kerr_nonneg (ga_pos t) _ _ _, hB _ _ _ (ga_pos t)⟩
      ⟨(exp_pos _).le, nn _ _ fun _ => (exp_pos _).le, nn _ _ fun _ => kerr_nonneg (ga_pos t) _ _ _, hC _ _ _ (ga_pos t)⟩

lemma tree_good (m n : ℕ) : ∀ x y z h : ℝ, 0 < h → ktree m n x y z h = 0 → Good m x y z h := by
  induction n with
  --> ⊢ ∀ (x y z h : ℝ), 0 < h → ktree m 0 x y z h = 0 → Good m x y z h
  | zero => intro x y z h _ H; rw [ktree] at H; /-> x y z h : ℝ;  a✝ : 0 < h;  H : (if 0 = 0 then 1 else if kblock m x y z h = 0 then 0 else ∑ j ∈ range 8, ktree m (0 - 1) (x + ↑(j % 2) * (3 * h)) (y + ↑(j / 2 % 2) * (3 * h)) (z + ↑(j / 4) * (3 * h)) (h / 2)) = 0 -/ simp at H
  | succ n ih =>
    --> ih : ∀ (x y z h : ℝ), 0 < h → ktree m n x y z h = 0 → Good m x y z h
    --> ⊢ ∀ (x y z h : ℝ), 0 < h → ktree m (n + 1) x y z h = 0 → Good m x y z h
    intro x y z h hh H
    --> x y z h : ℝ;  hh : 0 < h;  H : ktree m (n + 1) x y z h = 0
    by_cases hb : kblock m x y z h = 0
    --> hb : kblock m x y z h = 0
    · exact block_good hh hb
    --> hb : ¬kblock m x y z h = 0
    rw [ktree, if_neg (by omega), if_neg hb, sum_eq_zero_iff] at H
    --> H : ∀ i ∈ range 8, ktree m (n + 1 - 1) (x + ↑(i % 2) * (3 * h)) (y + ↑(i / 2 % 2) * (3 * h)) (z + ↑(i / 4) * (3 * h)) (h / 2) = 0
    intro u u0 u1 u2
    --> u : Space;  u0 : x ≤ u.ofLp 0 ∧ u.ofLp 0 ≤ x + 6 * h;  u1 : y ≤ u.ofLp 1 ∧ u.ofLp 1 ≤ y + 6 * h
    --> u2 : z ≤ u.ofLp 2 ∧ u.ofLp 2 ≤ z + 6 * h  ⊢ 0 ≤ keps m + ∑ t ∈ range nQ, kk m t * gf t u
    have half : ∀ {x u : ℝ}, x ≤ u ∧ u ≤ x + 6 * h → ∃ j : ℕ, j < 2 ∧ x + j * (3 * h) ≤ u ∧ u ≤ x + j * (3 * h) + 6 * (h / 2) := by
      intro x u hu
      --> H : ∀ i ∈ range 8, ktree m (n + 1 - 1) (x✝ + ↑(i % 2) * (3 * h)) (y + ↑(i / 2 % 2) * (3 * h)) (z + ↑(i / 4) * (3 * h)) (h / 2) = 0
      --> hb : ¬kblock m x✝ y z h = 0;  u0 : x✝ ≤ u✝.ofLp 0 ∧ u✝.ofLp 0 ≤ x✝ + 6 * h
      --> u1 : y ≤ u✝.ofLp 1 ∧ u✝.ofLp 1 ≤ y + 6 * h;  u2 : z ≤ u✝.ofLp 2 ∧ u✝.ofLp 2 ≤ z + 6 * h;  u : ℝ
      --> hu : x ≤ u ∧ u ≤ x + 6 * h
      rcases le_total u (x + 3 * h) with c | c
      --> c : u ≤ x + 3 * h
      · exact ⟨0, by omega, by push_cast; linarith, by push_cast; /-> ⊢ u ≤ x + 0 * (3 * h) + 6 * (h / 2) -/ linarith⟩
      --> c : x + 3 * h ≤ u
      · exact ⟨1, by omega, by push_cast; linarith, by push_cast; /-> ⊢ u ≤ x + 1 * (3 * h) + 6 * (h / 2) -/ linarith⟩
    obtain ⟨a, ha, a'⟩ := half u0; obtain ⟨b, hb, b'⟩ := half u1; obtain ⟨c, hc, c'⟩ := half u2
    --> a : ℕ;  ha : a < 2;  a' : x + ↑a * (3 * h) ≤ u.ofLp 0 ∧ u.ofLp 0 ≤ x + ↑a * (3 * h) + 6 * (h / 2)
    --> b : ℕ;  hb : b < 2;  b' : y + ↑b * (3 * h) ≤ u.ofLp 1 ∧ u.ofLp 1 ≤ y + ↑b * (3 * h) + 6 * (h / 2)
    --> c : ℕ;  hc : c < 2;  c' : z + ↑c * (3 * h) ≤ u.ofLp 2 ∧ u.ofLp 2 ≤ z + ↑c * (3 * h) + 6 * (h / 2)
    have := H (a + 2 * b + 4 * c) (mem_range.2 (by omega))
    --> this : ktree m (n + 1 - 1) (x + ↑((a + 2 * b + 4 * c) % 2) * (3 * h)) (y + ↑((a + 2 * b + 4 * c) / 2 % 2) * (3 * h)) (z + ↑((a + 2 * b + 4 * c) / 4) * (3 * h)) (h / 2) = 0
    rw [show (a + 2 * b + 4 * c) % 2 = a by omega, show (a + 2 * b + 4 * c) / 2 % 2 = b by omega, show (a + 2 * b + 4 * c) / 4 = c by omega] at this
    --> this : ktree m (n + 1 - 1) (x + ↑a * (3 * h)) (y + ↑b * (3 * h)) (z + ↑c * (3 * h)) (h / 2) = 0
    exact ih _ _ _ _ (half_pos hh) this u a' b' c'

lemma kd_pos (H : Kd.Facts) (m : ℕ) (hm : m < 2) (u : Space) : 0 ≤ keps m + ∑ t ∈ range nQ, kk m t * gf t u := by
  obtain ⟨h1, h2, h3, -⟩ := H
  --> h1 : 0 < kL
  --> h2 : ∀ m < 2, ∀ d < 3, 0 ≤ keps m + ∑ t ∈ range nQ, min (kk m t) 0 * rexp (-ga t * sqr (max (3 * kL - |gc t d|) 0))
  --> h3 : ∀ m < 2, ktree m 18 (-3 * kL) (-3 * kL) (-3 * kL) kL = 0
  by_cases h : ∀ d : Fin 3, |u d| ≤ 3 * kL
  --> h : ∀ (d : Fin 3), |u.ofLp d| ≤ 3 * kL
  · have b : ∀ d, -3 * kL ≤ u d ∧ u d ≤ -3 * kL + 6 * kL := fun d => by have := abs_le.1 (h d); /-> d : Fin 3;  this : -(3 * kL) ≤ u.ofLp d ∧ u.ofLp d ≤ 3 * kL  ⊢ -3 * kL ≤ u.ofLp d ∧ u.ofLp d ≤ -3 * kL + 6 * kL -/ constructor <;> linarith
    exact tree_good m 18 _ _ _ _ h1 (h3 m hm) u (b 0) (b 1) (b 2)
  --> h : ¬∀ (d : Fin 3), |u.ofLp d| ≤ 3 * kL
  push Not at h
  --> h : ∃ d, 3 * kL < |u.ofLp d|
  obtain ⟨d, hd⟩ := h
  --> d : Fin 3;  hd : 3 * kL < |u.ofLp d|
  refine (h2 m hm d d.2).trans (add_le_add le_rfl (sum_le_sum fun t _ => far_le (gf_pos t u) (exp_le_exp.2 ?_)))
  --> t : ℕ;  x✝ : t ∈ range nQ  ⊢ -ga t * ‖u - gC t‖ ^ 2 ≤ -ga t * sqr (max (3 * kL - |gc t ↑d|) 0)
  have e : gc t d = gC t d := by fin_cases d <;> rfl
  refine mul_le_mul_of_nonpos_left ?_ (by linarith [ga_pos t])
  --> ⊢ sqr (max (3 * kL - |gc t ↑d|) 0) ≤ ‖u - gC t‖ ^ 2
  rw [sqr_eq]
  --> ⊢ max (3 * kL - |gc t ↑d|) 0 ^ 2 ≤ ‖u - gC t‖ ^ 2
  refine pow_le_pow_left₀ (le_max_right _ _) (max_le (le_trans ?_ (PiLp.norm_apply_le _ d)) (norm_nonneg _)) 2
  --> ⊢ 3 * kL - |gc t ↑d| ≤ ‖(u - gC t).ofLp d‖
  have := abs_sub_abs_le_abs_sub (u d) (gC t d)
  --> this : |u.ofLp d| - |(gC t).ofLp d| ≤ |u.ofLp d - (gC t).ofLp d|
  simp only [e, PiLp.sub_apply, norm_eq_abs]; /-> ⊢ 3 * kL - |(gC t).ofLp d| ≤ |u.ofLp d - (gC t).ofLp d| -/ linarith

end W
end
end

-- Module Dual
section
/-! Kinetic energy is dual to Coulomb energy, and the Gaussian Poincaré inequality. -/
noncomputable section
namespace W
open QM Finset Numerics Real Filter Topology

def Kin (f g : Space → ℝ) : ℝ := form₁ (fun _ => 0) f g
def Cou (f g : Space → ℝ) : ℝ := ∫ x, ∫ y, f x * g y / ‖x - y‖
variable {w σ f g : Space → ℝ}

lemma weak_inv (k : Fin 3) : WeakDeriv (unit k) (fun x : Space => 1 / ‖x‖) fun x => -(1 / ‖x‖ ^ 2 * (x k / ‖x‖)) := …  -- left out, as it's proved elsewhere

lemma poisson0 (hw : Test w) : ∫ y, 1 / ‖y‖ * lap w y = -(4 * π) * w 0 := …  -- left out, as it's proved elsewhere

lemma poisson (hw : Test w) (x : Space) : ∫ y, lap w y / ‖x - y‖ = -(4 * π) * w x := by
  have ht : Test fun y => w (y - -x) := hw.comp (by fun_prop) (by fun_prop)
  have e : ∀ (v : Space) (f : Space → ℝ), pd v (fun y => f (y - -x)) = fun y => pd v f (y - -x) := fun v f => funext fun y => pd_translate _
  have := poisson0 ht
  simp only [lap, e] at this
  rw [← integral_sub_right_eq_self _ (-x)]
  simpa [lap, div_eq_inv_mul] using this

lemma dual_test (hw : Test w) (hσ : Rapid σ) : 2 * ∫ x, σ x * w x ≤ Kin w w + Cou σ σ / (2 * π) := by
  have h := coulomb_tangent_le (g := fun y => -1 / 2 * lap w y) hσ (hw.lap.const_mul _).rapid
  --> h : (2 * ∫ (x : Space) (y : Space), σ x * (-1 / 2 * lap w y) / ‖x - y‖) - ∫ (x : Space) (y : Space), -1 / 2 * lap w x * (-1 / 2 * lap w y) / ‖x - y‖ ≤ ∫ (x : Space) (y : Space), σ x * σ y / ‖x - y‖
  have e : ∀ (c : ℝ) x, ∫ y, c * (-1 / 2 * lap w y) / ‖x - y‖ = 2 * π * (c * w x) := fun c x => by
    --> c : ℝ;  x : Space  ⊢ ∫ (y : Space), c * (-1 / 2 * lap w y) / ‖x - y‖ = 2 * π * (c * w x)
    simp only [mul_div_assoc, integral_const_mul, poisson hw]; /-> ⊢ c * (-1 / 2 * (-(4 * π) * w x)) = 2 * π * (c * w x) -/ ring
  simp only [e] at h
  --> h : (2 * ∫ (x : Space), 2 * π * (σ x * w x)) - ∫ (x : Space), 2 * π * (-1 / 2 * lap w x * w x) ≤ …
  have k : ∫ x, -1 / 2 * lap w x * w x = Kin w w := by
    rw [Kin, form₁_eq (by fun_prop) hw.trial hw.trial]
    --> ⊢ … = ∑ k, (∫ (x : Space), pd (unit k) w x * pd (unit k) w x) / 2 + ∫ (x : Space), 0 * (w x * w x)
    simp only [zero_mul, integral_zero, add_zero, lap, mul_assoc, integral_const_mul, sum_mul]
    --> ⊢ -1 / 2 * ∫ (a : Space), ∑ i, pd (unit i) (pd (unit i) w) a * w a = …
    rw [integral_finsetSum _ fun k _ => (((hw.pd _).pd _).mul_smooth hw.smooth).integrable, mul_sum]
    --> ⊢ ∑ i, -1 / 2 * ∫ (a : Space), pd (unit i) (pd (unit i) w) a * w a = …
    exact sum_congr rfl fun k _ => by rw [by_parts (hw.pd _).tempered hw.trial]; /-> k : Fin 3;  x✝ : k ∈ univ  ⊢ -1 / 2 * ∫ (a : Space), pd (unit k) (pd (unit k) w) a * w a = (-∫ (x : Space), pd (unit k) (pd (unit k) w) x * w x) / 2 -/ ring
  rw [integral_const_mul, integral_const_mul, k] at h
  --> h : 2 * (2 * π * ∫ (a : Space), σ a * w a) - 2 * π * Kin w w ≤ ∫ (x : Space) (y : Space), σ x * σ y / ‖x - y‖
  rw [← sub_le_iff_le_add', le_div_iff₀ (by positivity), Cou]; /-> ⊢ ((2 * ∫ (x : Space), σ x * w x) - Kin w w) * (2 * π) ≤ ∫ (x : Space) (y : Space), σ x * σ y / ‖x - y‖ -/ linarith

lemma dual (hw : Trial w) (hσ : Rapid σ) : 2 * ∫ x, σ x * w x ≤ Kin w w + Cou σ σ / (2 * π) := by
  obtain ⟨F, hF⟩ := hw.exists_approximates
  --> F : ℕ → Space → ℝ;  hF : Approximates F w
  exact le_of_tendsto_of_tendsto' ((hF.value.integral_mul hσ.weight).const_mul 2)
    ((hF.tendsto_form₁ hF (v := fun _ => 0) (by fun_prop)).add_const _) fun n => dual_test (hF.test n) hσ

lemma Kin_eq (hw : Trial w) : Kin w w = (∫ x, gradSq w x) / 2 := by
  rw [Kin, form₁_self (by fun_prop) hw]; simp

lemma poincare (t : ℕ) (hw : Trial w) :
    ∫ x, gf t x * w x ^ 2 ≤ (∫ x, gf t x * w x) ^ 2 / gV t + (∫ x, gf t x * gradSq w x) / (2 * ga t) := by
  have ha := ga_pos t
  --> ha : 0 < ga t
  have h := gaussian_poincare ha (gC t) 1 hw
  --> h : (2 * ga t * ↑1 * ∫ (x : Space), rexp (-ga t * ‖x - gC t‖ ^ 2) * w x ^ 2) - ∑ m ∈ shellsBelow 1, 2 * ga t * (↑1 - ↑(m 0) - ↑(m 1) - ↑(m 2)) * (∫ (x : Space), oscillatorState (fun x => ga t) (gC t) m x * rexp (-(ga t / 2) * ‖x - gC t‖ ^ 2) * w x) ^ 2 ≤ ∫ (x : Space), rexp (-ga t * ‖x - gC t‖ ^ 2) * gradSq w x
  obtain ⟨C, hC⟩ : ∃ C, ∀ x, oscillatorState (fun _ => ga t) (gC t) ![0, 0, 0] x = C * exp (-(ga t / 2) * ‖x - gC t‖ ^ 2) := by
    have : (![0, 0, 0] : Fin 3 → ℕ) = fun _ => 0 := by ext i; /-> i : Fin (Nat.succ 2)  ⊢ ![0, 0, 0] i = 0 -/ fin_cases i <;> rfl
    --> this : ![0, 0, 0] = fun x => 0
    refine ⟨qm_oscillator (ga t) 0 0 ^ 3, fun x => ?_⟩
    --> x : Space  ⊢ … = qm_oscillator (ga t) 0 0 ^ 3 * rexp (-(ga t / 2) * ‖x - gC t‖ ^ 2)
    rw [this, oscillatorState_eq]; /-> ⊢ ∑ j ∈ Fintype.piFinset fun k => range (0 + 1), (∏ k, qm_oscillator (ga t) 0 (j k)) * ((∏ k, (x.ofLp k - (gC t).ofLp k) ^ j k) * rexp (-(ga t / 2) * ‖x - gC t‖ ^ 2)) = … -/ simp
  --> C : ℝ
  --> hC : ∀ (x : Space), oscillatorState (fun x => ga t) (gC t) ![0, 0, 0] x = C * rexp (-(ga t / 2) * ‖x - gC t‖ ^ 2)
  have e : ∀ x, exp (-(ga t / 2) * ‖x - gC t‖ ^ 2) * exp (-(ga t / 2) * ‖x - gC t‖ ^ 2) = gf t x := fun x => by
    --> x : Space  ⊢ rexp (-(ga t / 2) * ‖x - gC t‖ ^ 2) * rexp (-(ga t / 2) * ‖x - gC t‖ ^ 2) = gf t x
    rw [← exp_add, gf, G]; congr 1; /-> ⊢ -(ga t / 2) * ‖x - gC t‖ ^ 2 + -(ga t / 2) * ‖x - gC t‖ ^ 2 = -ga t * ‖x - gC t‖ ^ 2 -/ ring
  have n := integral_oscillatorState_mul (ω := fun _ => ga t) (fun _ => ha) (gC t) ![0, 0, 0] ![0, 0, 0]
  --> n : ∫ (x : Space), oscillatorState (fun x => ga t) (gC t) ![0, 0, 0] x * oscillatorState (fun x => ga t) (gC t) ![0, 0, 0] x = if ![0, 0, 0] = ![0, 0, 0] then 1 else 0
  simp only [hC, mul_mul_mul_comm C _ C, e, integral_const_mul, (cl1 t).int, if_true] at n
  --> n : C * C * gV t = 1
  rw [sum_shellsBelow] at h
  --> h : … - ∑ i ∈ range 1, ∑ j ∈ range (1 - i), ∑ k ∈ range (1 - i - j), 2 * ga t * (↑1 - ↑(![i, j, k] 0) - ↑(![i, j, k] 1) - ↑(![i, j, k] 2)) * (∫ (x : Space), oscillatorState (fun x => ga t) (gC t) ![i, j, k] x * rexp (-(ga t / 2) * ‖x - gC t‖ ^ 2) * w x) ^ 2 ≤ …
  simp only [sum_range_one, Nat.sub_zero, hC, mul_assoc C, e, integral_const_mul, Matrix.cons_val, Nat.cast_zero, Nat.cast_one, sub_zero, mul_one] at h
  --> h : (2 * ga t * …) - 2 * ga t * (C * ∫ (a : Space), gf t a * w a) ^ 2 ≤ …
  change 2 * ga t * (∫ x, gf t x * w x ^ 2) - _ ≤ ∫ x, gf t x * gradSq w x at h
  --> h : (2 * ga t * ∫ (x : Space), gf t x * w x ^ 2) - … ≤ ∫ (x : Space), gf t x * gradSq w x
  rw [div_eq_mul_inv _ (gV t), inv_eq_of_mul_eq_one_left n, ← sub_le_iff_le_add', le_div_iff₀ (by positivity)]
  --> ⊢ ((∫ (x : Space), gf t x * w x ^ 2) - (∫ (x : Space), gf t x * w x) ^ 2 * (C * C)) * (2 * ga t) ≤ ∫ (x : Space), gf t x * gradSq w x
  linarith

lemma Kin_two (hf : Trial f) (hg : Trial g) (a b : ℝ) :
    Kin (fun x => a * f x + b * g x) (fun x => a * f x + b * g x) = a ^ 2 * Kin f f + 2 * a * b * Kin f g + b ^ 2 * Kin g g := by
  have := form₁_sum_sum (V := fun _ => 0) (u := ![f, g]) (w := ![f, g]) (by fun_prop) univ univ ![a, b] ![a, b]
    (fun i _ => by fin_cases i <;> assumption) (fun i _ => by fin_cases i <;> assumption)
  --> this : (form₁ (fun x => 0) (fun x => ∑ i, ![a, b] i * ![f, g] i x) fun x => ∑ j, ![a, b] j * ![f, g] j x) = ∑ i, ∑ j, ![a, b] i * form₁ (fun x => 0) (![f, g] i) (![f, g] j) * ![a, b] j
  simp only [Fin.sum_univ_two, Matrix.cons_val] at this
  --> this : (form₁ (fun x => 0) (fun x => a * f x + b * g x) fun x => a * f x + b * g x) = a * form₁ (fun x => 0) f f * a + a * form₁ (fun x => 0) f g * b + (b * form₁ (fun x => 0) g f * a + b * form₁ (fun x => 0) g g * b)
  simp only [Kin, this, form₁_comm (φ := g) (ψ := f)]; /-> ⊢ a * form₁ (fun x => 0) f f * a + a * form₁ (fun x => 0) f g * b + (b * form₁ (fun x => 0) f g * a + b * form₁ (fun x => 0) g g * b) = a ^ 2 * form₁ (fun x => 0) f f + 2 * a * b * form₁ (fun x => 0) f g + b ^ 2 * form₁ (fun x => 0) g g -/ ring

lemma Cou_add (hf : Rapid f) (hg : Rapid g) :
    Cou (fun x => f x + g x) (fun x => f x + g x) = Cou f f + Cou f g + (Cou g f + Cou g g) := by
  have := repulsion_sum_sum (ρ := ![f, g]) (σ := ![f, g]) univ univ (fun _ => 1) (fun _ => 1)
    (fun i _ => by fin_cases i <;> assumption) (fun i _ => by fin_cases i <;> assumption)
  --> this : ∫ (x : Space) (y : Space), ((∑ i, 1 * ![f, g] i x) * ∑ j, 1 * ![f, g] j y) / ‖x - y‖ = ∑ i, 1 * ∑ j, 1 * ∫ (x : Space) (y : Space), ![f, g] i x * ![f, g] j y / ‖x - y‖
  simpa only [Fin.sum_univ_two, Matrix.cons_val, one_mul, Cou] using this

lemma step {u u₀ φ : Space → ℝ} (hu : Trial u) (h0 : Trial u₀) (hσ : Trial σ) (hφ : Trial φ) (γ : ℝ) :
    γ * (1 - γ) * Kin (fun x => u x - u₀ x) (fun x => u x - u₀ x) - (1 - γ) * Kin u₀ u₀ +
      2 * γ * (∫ x, σ x * (u x - u₀ x)) + 2 * (∫ x, u₀ x * σ x) + 2 * (∫ x, φ x * (γ * u x + (1 - γ) * u₀ x)) -
      (Cou σ σ + Cou σ φ + (Cou φ σ + Cou φ φ)) / (2 * π) ≤ γ * Kin u u := by
  have h := dual (w := fun x => γ * u x + (1 - γ) * u₀ x) (σ := fun x => σ x + φ x) (by fun_prop) (by fun_prop)
  --> h : 2 * ∫ (x : Space), (σ x + φ x) * (γ * u x + (1 - γ) * u₀ x) ≤ (Kin (fun x => γ * u x + (1 - γ) * u₀ x) fun x => γ * u x + (1 - γ) * u₀ x) + (Cou (fun x => σ x + φ x) fun x => σ x + φ x) / (2 * π)
  have k := Kin_two hu h0 1 (-1)
  --> k : (Kin (fun x => 1 * u x + -1 * u₀ x) fun x => 1 * u x + -1 * u₀ x) = 1 ^ 2 * Kin u u + 2 * 1 * -1 * Kin u u₀ + (-1) ^ 2 * Kin u₀ u₀
  simp only [one_mul, neg_one_mul, ← sub_eq_add_neg] at k
  --> k : (Kin (fun x => u x - u₀ x) fun x => u x - u₀ x) = …
  have e : ∫ x, (σ x + φ x) * (γ * u x + (1 - γ) * u₀ x) =
      γ * (∫ x, σ x * (u x - u₀ x)) + (∫ x, u₀ x * σ x) + ∫ x, φ x * (γ * u x + (1 - γ) * u₀ x) := by
    rw [← integral_const_mul, ← integral_add (by fun_prop) (by fun_prop), ← integral_add (by fun_prop) (by fun_prop)]
    --> ⊢ … = ∫ (a : Space), γ * (σ a * (u a - u₀ a)) + u₀ a * σ a + φ a * (γ * u a + (1 - γ) * u₀ a)
    congr 1; funext x; /-> x : Space  ⊢ … = γ * (σ x * (u x - u₀ x)) + u₀ x * σ x + φ x * (γ * u x + (1 - γ) * u₀ x) -/ ring
  rw [Kin_two hu h0, Cou_add hσ.rapid hφ.rapid, e] at h
  --> h : 2 * (((γ * ∫ (x : Space), σ x * (u x - u₀ x)) + ∫ (x : Space), u₀ x * σ x) + ∫ (x : Space), φ x * (γ * u x + (1 - γ) * u₀ x)) ≤ γ ^ 2 * Kin u u + 2 * γ * (1 - γ) * Kin u u₀ + (1 - γ) ^ 2 * Kin u₀ u₀ + (Cou σ σ + Cou σ φ + (Cou φ σ + Cou φ φ)) / (2 * π)
  rw [k]; /-> ⊢ (((γ * (1 - γ) * (1 ^ 2 * Kin u u + 2 * 1 * -1 * Kin u u₀ + (-1) ^ 2 * Kin u₀ u₀) - (1 - γ) * Kin u₀ u₀ + …) + 2 * ∫ (x : Space), u₀ x * σ x) + …) - … ≤ γ * Kin u u -/ linarith

end W
end
end

-- Module Boys
section
/-! A polynomial approximation of the Boys function. -/
noncomputable section
namespace W
open QM Finset Numerics Real

lemma bpoly_err (j : ℕ) (x : ℝ) : |boys 0 x - bpoly j x| ≤ beps / 2 := by
  simp only [bpoly]; split_ifs with h
  swap; /-> h : ¬|bx j - x| < brad  ⊢ |boys 0 x - boys 0 x| ≤ beps / 2 -/ · rw [sub_self, abs_zero, beps]; /-> ⊢ 0 ≤ 1 / 2000000000000000000 / 2 -/ norm_num
  --> h : |bx j - x| < brad
  --> ⊢ |boys 0 x - (bT j 0 + (bx j - x) * (bT j 1 + (bx j - x) * (bT j 2 + (bx j - x) * (bT j 3 + (bx j - x) * (bT j 4 + (bx j - x) * (bT j 5 + (bx j - x) * (bT j 6 + (bx j - x) * bT j 7)))))))| ≤ beps / 2
  have x0 : 0 ≤ bx j := by unfold bx; /-> ⊢ 0 ≤ ↑j / 32 -/ positivity
  obtain ⟨e, he⟩ : ∃ e, bx j - x = e := ⟨_, rfl⟩
  rw [he] at h ⊢
  --> h : |e| < brad
  --> ⊢ |boys 0 x - (bT j 0 + e * (bT j 1 + e * (bT j 2 + e * (bT j 3 + e * (bT j 4 + e * (bT j 5 + e * (bT j 6 + e * bT j 7)))))))| ≤ beps / 2
  have p : bT j 0 + e * (bT j 1 + e * (bT j 2 + e * (bT j 3 + e * (bT j 4 + e * (bT j 5 + e * (bT j 6 + e * bT j 7)))))) = ∑ n ∈ range 8, e ^ n * bT j n := by
    simp only [sum_range_succ, sum_range_zero]; /-> ⊢ … = 0 + e ^ 0 * bT j 0 + e ^ 1 * bT j 1 + e ^ 2 * bT j 2 + e ^ 3 * bT j 3 + e ^ 4 * bT j 4 + e ^ 5 * bT j 5 + e ^ 6 * bT j 6 + e ^ 7 * bT j 7 -/ ring
  have q : ∑ n ∈ range 8, e ^ n * bT j n = ∫ t in (0 : ℝ)..1, exp (-bx j * t ^ 2) * ∑ n ∈ range 8, (e * t ^ 2) ^ n / n.factorial := by
    simp only [mul_sum]
    --> ⊢ ∑ n ∈ range 8, e ^ n * bT j n = ∫ (t : ℝ) in 0..1, ∑ i ∈ range 8, rexp (-bx j * t ^ 2) * ((e * t ^ 2) ^ i / ↑i.factorial)
    rw [intervalIntegral.integral_finsetSum fun _ _ => Continuous.intervalIntegrable (by fun_prop) _ _]
    --> ⊢ ∑ n ∈ range 8, e ^ n * bT j n = ∑ i ∈ range 8, ∫ (x : ℝ) in 0..1, rexp (-bx j * x ^ 2) * ((e * x ^ 2) ^ i / ↑i.factorial)
    refine sum_congr rfl fun n _ => ?_
    --> n : ℕ;  x✝ : n ∈ range 8
    --> ⊢ e ^ n * bT j n = ∫ (x : ℝ) in 0..1, rexp (-bx j * x ^ 2) * ((e * x ^ 2) ^ n / ↑n.factorial)
    rw [bT, boys, ← intervalIntegral.integral_div, ← intervalIntegral.integral_const_mul]
    --> ⊢ ∫ (x : ℝ) in 0..1, e ^ n * (x ^ (2 * n) * rexp (-bx j * x ^ 2) / ↑n.factorial) = …
    congr 1; funext t; rw [mul_pow, pow_mul]; /-> t : ℝ  ⊢ e ^ n * ((t ^ 2) ^ n * rexp (-bx j * t ^ 2) / ↑n.factorial) = rexp (-bx j * t ^ 2) * (e ^ n * (t ^ 2) ^ n / ↑n.factorial) -/ ring
  rw [p, q, boys, ← intervalIntegral.integral_sub (Continuous.intervalIntegrable (by fun_prop) _ _) (Continuous.intervalIntegrable (by fun_prop) _ _)]
  refine (intervalIntegral.norm_integral_le_of_norm_le_const (E := ℝ) (C := beps / 2) fun t ht => ?_).trans (by simp)
  --> t : ℝ;  ht : t ∈ Set.uIoc 0 1
  --> ⊢ ‖t ^ (2 * 0) * rexp (-x * t ^ 2) - rexp (-bx j * t ^ 2) * ∑ n ∈ range 8, (e * t ^ 2) ^ n / ↑n.factorial‖ ≤ beps / 2
  rw [Set.uIoc_of_le zero_le_one] at ht
  --> ht : t ∈ Set.Ioc 0 1
  have s : |e * t ^ 2| ≤ 1 / 63 := by
    rw [abs_mul, abs_of_nonneg (sq_nonneg t)]
    --> ⊢ |e| * t ^ 2 ≤ 1 / 63
    exact (mul_le_of_le_one_right (abs_nonneg _) (pow_le_one₀ ht.1.le ht.2)).trans h.le
  have b := Real.exp_bound (s.trans (by norm_num)) (n := 8) (by norm_num)
  --> b : |rexp (e * t ^ 2) - ∑ m ∈ range 8, (e * t ^ 2) ^ m / ↑m.factorial| ≤ |e * t ^ 2| ^ 8 * (↑(Nat.succ 8) / (↑(Nat.factorial 8) * ↑8))
  rw [mul_zero, pow_zero, one_mul, show -x * t ^ 2 = -bx j * t ^ 2 + e * t ^ 2 by rw [← he]; ring, exp_add, ← mul_sub, norm_mul, norm_of_nonneg (exp_pos _).le]
  --> ⊢ rexp (-bx j * t ^ 2) * ‖rexp (e * t ^ 2) - ∑ n ∈ range 8, (e * t ^ 2) ^ n / ↑n.factorial‖ ≤ beps / 2
  refine (mul_le_of_le_one_left (norm_nonneg _) (exp_le_one_iff.2 (by nlinarith [sq_nonneg t]))).trans (b.trans ?_)
  --> ⊢ |e * t ^ 2| ^ 8 * (↑(Nat.succ 8) / (↑(Nat.factorial 8) * ↑8)) ≤ beps / 2
  refine (mul_le_mul_of_nonneg_right (pow_le_pow_left₀ (abs_nonneg _) s 8) (by positivity)).trans ?_
  --> ⊢ (1 / 63) ^ 8 * (↑(Nat.succ 8) / (↑(Nat.factorial 8) * ↑8)) ≤ beps / 2
  norm_num [beps, Nat.factorial]

lemma boys_far {x : ℝ} (hx : 45 ≤ x) : |boys 0 x - √(π / x) / 2| ≤ beps / 2 := by
  have x0 : 0 < x := by linarith
  have i := integrable_exp_neg_mul_sq x0
  --> i : Integrable (fun x_1 => rexp (-x * x_1 ^ 2)) volume
  simp only [boys, mul_zero, pow_zero, one_mul]
  --> ⊢ |(∫ (t : ℝ) in 0..1, rexp (-x * t ^ 2)) - √(π / x) / 2| ≤ beps / 2
  rw [← integral_gaussian_Ioi, ← intervalIntegral.integral_interval_add_Ioi (a := 0) (b := 1) i.integrableOn i.integrableOn, sub_add_cancel_left, abs_neg,
    abs_of_nonneg (integral_nonneg fun _ => (exp_pos _).le)]
  --> ⊢ ∫ (x_1 : ℝ) in Set.Ioi 1, rexp (-x * x_1 ^ 2) ∂volume ≤ beps / 2
  refine (setIntegral_mono_on i.integrableOn (exp_neg_integrableOn_Ioi 1 (b := 45) (by norm_num)) measurableSet_Ioi fun t (ht : 1 < t) =>
    exp_le_exp.2 (by nlinarith [sq_nonneg t])).trans ?_
  --> ⊢ ∫ (x : ℝ) in Set.Ioi 1, rexp (-45 * x) ≤ beps / 2
  rw [integral_exp_mul_Ioi (by norm_num)]
  --> ⊢ -rexp (-45 * 1) / -45 ≤ beps / 2
  have := pow_le_pow_left₀ (exp_pos _).le exp_neg_one_lt_d9.le 45
  --> this : rexp (-1) ^ 45 ≤ 0.3678794412 ^ 45
  rw [← exp_nat_mul] at this
  --> this : rexp (↑45 * -1) ≤ 0.3678794412 ^ 45
  norm_num [beps] at this ⊢; /-> ⊢ rexp (-45) / 45 ≤ 1 / 4000000000000000000 -/ linarith

lemma sca_err {r D : ℝ} (hr : 0 < r) (hD : 0 ≤ D) : |sc r D - sca r D| ≤ beps * √r := by
  have k : ∀ y, |boys 0 (r * D) - y| ≤ beps / 2 → |sc r D - bfac * √r * y| ≤ beps * √r := fun y h => by
    --> y : ℝ;  h : |boys 0 (r * D) - y| ≤ beps / 2  ⊢ |sc r D - bfac * √r * y| ≤ beps * √r
    have f : bfac ≤ 2 := div_le_self (by norm_num) (one_le_sqrt.2 (by linarith [pi_gt_three]))
    have f0 : 0 ≤ bfac := by unfold bfac; /-> ⊢ 0 ≤ 2 / √π -/ positivity
    rw [sc_eq hr.le hD, show 2 * √r / √π = bfac * √r by unfold bfac; ring, ← mul_sub, abs_mul, abs_of_nonneg (by positivity)]
    --> ⊢ bfac * √r * |boys 0 (r * D) - y| ≤ beps * √r
    exact (mul_le_mul (mul_le_mul_of_nonneg_right f (sqrt_nonneg _)) h (abs_nonneg _) (by positivity)).trans (le_of_eq (by ring))
  simp only [sca]; split_ifs with h
  --> h : bcut < r * D  ⊢ |sc r D - 1 / √D| ≤ beps * √r
  · have h : 45 ≤ r * D := le_trans (by norm_num [bcut]) h.le
    have d : 0 < D := pos_of_mul_pos_right (by linarith) hr.le
    rw [show 1 / √D = bfac * √r * (√(π / (r * D)) / 2) by rw [bfac, sqrt_div pi_pos.le, sqrt_mul hr.le]; /-> ⊢ 1 / √D = 2 / √π * √r * (√π / (√r * √D) / 2) -/ field_simp]
    --> ⊢ |sc r D - bfac * √r * (√(π / (r * D)) / 2)| ≤ beps * √r
    exact k _ (boys_far h)
  --> h : ¬bcut < r * D  ⊢ |sc r D - bfac * √r * bpoly (bfind 11 0 1024 (r * D)) (r * D)| ≤ beps * √r
  · exact k _ (bpoly_err _ _)

lemma Cloud.near {f g : Space → ℝ} {q r a b : ℝ} {A B : Space} (h : Cloud f q a A) (k : Cloud g r b B) :
    |(∫ x, ∫ y, f x * g y / ‖x - y‖) - q * r * rsa a b (dist2 (A 0) (A 1) (A 2) (B 0) (B 1) (B 2))| ≤ beps * (|q| * √√a * (|r| * √√b)) := by
  have ha := h.pos; have hb := k.pos
  --> ha : 0 < a;  hb : 0 < b
  rw [h.rep k, ← nsq, ← mul_sub, abs_mul, abs_mul]
  --> ⊢ |q| * |r| * |rsc a b (‖A - B‖ ^ 2) - rsa a b (‖A - B‖ ^ 2)| ≤ beps * (|q| * √√a * (|r| * √√b))
  have s : √(a * b / (a + b)) ≤ √√a * √√b := by
    rw [← mul_self_sqrt (sqrt_nonneg (a * b / (a + b)))]
    --> ⊢ √√(a * b / (a + b)) * √√(a * b / (a + b)) ≤ √√a * √√b
    gcongr <;> rw [div_le_iff₀ (by positivity)] <;> nlinarith
  exact (mul_le_mul_of_nonneg_left ((sca_err (by positivity) (sq_nonneg _)).trans (mul_le_mul_of_nonneg_left s (by norm_num [beps])))
    (by positivity)).trans (le_of_eq (by ring))

lemma gA2_err (i k) : |(∫ x, ∫ y, gf i x * gf k y / ‖x - y‖) - gA2 i k| ≤ beps * (gw1 i * gw1 k) := by
  simpa only [gA2, gd, gw1, gC, Matrix.cons_val] using (cl1 i).near (cl1 k)
lemma gA3_err (i k l) : |(∫ x, ∫ y, gf i x * (gf k y * gf l y) / ‖x - y‖) - gA3 i k l| ≤ beps * (gw1 i * gw2 k l) := by
  simpa only [gA3, gw1, gw2, gC, Matrix.cons_val] using (cl1 i).near (cl2 k l)
lemma gA4_err (i j k l) : |(∫ x, ∫ y, gf i x * gf j x * (gf k y * gf l y) / ‖x - y‖) - gA4 i j k l| ≤ beps * (gw2 i j * gw2 k l) := by
  simpa only [gA4, gw2, Matrix.cons_val] using (cl2 i j).near (cl2 k l)

lemma near_sum {n : ℕ} {A a u : ℕ → ℝ} {e : ℝ} (c : ℕ → ℝ) (h : ∀ i, |A i - a i| ≤ e * u i) :
    |∑ i ∈ range n, c i * A i - ∑ i ∈ range n, c i * a i| ≤ e * ∑ i ∈ range n, |c i| * u i := by
  rw [← sum_sub_distrib, mul_sum]
  --> ⊢ |∑ x ∈ range n, (c x * A x - c x * a x)| ≤ ∑ i ∈ range n, e * (|c i| * u i)
  exact (abs_sum_le_sum_abs _ _).trans (sum_le_sum fun i _ => by
    --> i : ℕ;  x✝ : i ∈ range n  ⊢ |c i * A i - c i * a i| ≤ e * (|c i| * u i)
    rw [← mul_sub, abs_mul, mul_left_comm]; /-> ⊢ |c i| * |A i - a i| ≤ |c i| * (e * u i) -/ exact mul_le_mul_of_nonneg_left (h i) (abs_nonneg _))
lemma near_sum2 {A a : ℕ → ℕ → ℝ} {u v : ℕ → ℝ} {e : ℝ} (n m : ℕ) (c d : ℕ → ℝ) (h : ∀ i j, |A i j - a i j| ≤ e * (u i * v j)) :
    |∑ i ∈ range n, c i * ∑ j ∈ range m, d j * A i j - ∑ i ∈ range n, c i * ∑ j ∈ range m, d j * a i j| ≤
      e * ((∑ i ∈ range n, |c i| * u i) * ∑ j ∈ range m, |d j| * v j) :=
  (near_sum (e := e * ∑ j ∈ range m, |d j| * v j) (u := u) c fun i =>
    (near_sum d fun j => (h i j).trans (mul_assoc _ _ _).ge).trans (le_of_eq (by ring))).trans (le_of_eq (by ring))

end W
end
end

-- Module Base
def Base.Facts : Prop :=
  (((0 : ℝ) < Numerics.«gam») ∧ ((0 : ℝ) ≤ (Numerics.«keps» (0 : ℕ)))) ∧
  (∀ «t» : ℕ, «t» < (Numerics.«nL») → (((0 : ℝ) ≤ (Numerics.«lc» «t»)) ∧ ((0 : ℝ) < (Numerics.«lb» «t»)))) ∧
  (∀ «t» : ℕ, «t» < Numerics.«nQ» → ((0 : ℝ) < (Numerics.«pw» «t»))) ∧
  (Numerics.psd … (the rest restates the numerics in Lean)
section
/-! A finite rank below the kinetic energy less the floor of the potential. -/
noncomputable section
namespace W
open QM Finset Numerics Real

def lin (n : ℕ) (c : ℕ → ℝ) (f : ℕ → Space → ℝ) (x : Space) : ℝ := ∑ i ∈ range n, c i * f i x
variable {n m : ℕ} {c d : ℕ → ℝ} {f g : ℕ → Space → ℝ} {u : Space → ℝ}
lemma lin_trial (h : ∀ i, Trial (f i)) : Trial (lin n c f) := Trial.sum _ fun i _ => (h i).const_mul _
lemma lin_int (h : ∀ i, Trial (f i)) (hu : Weight u) : ∫ x, lin n c f x * u x = ∑ i ∈ range n, c i * ∫ x, f i x * u x := by
  simp only [lin, sum_mul, mul_assoc]
  --> ⊢ ∫ (x : Space), ∑ x_1 ∈ range n, c x_1 * (f x_1 x * u x) = ∑ i ∈ range n, c i * ∫ (x : Space), f i x * u x
  rw [integral_finsetSum _ fun i _ => by have := h i; fun_prop]; /-> ⊢ ∑ i ∈ range n, ∫ (a : Space), c i * (f i a * u a) = ∑ i ∈ range n, c i * ∫ (x : Space), f i x * u x -/ simp only [integral_const_mul]
lemma lin_quad (h : ∀ i, Trial (f i)) (hu : Weight u) :
    ∫ x, u x * (lin n c f x * lin n c f x) = quad n (fun i j => ∫ x, u x * (f i x * f j x)) c := by
  rw [(quad_integral (n := n) (μ := volume) (M := fun x i j => u x * (f i x * f j x)) (fun i _ j _ => by have := h i; have := h j; fun_prop) c).2]
  --> ⊢ ∫ (x : Space), u x * (lin n c f x * lin n c f x) = ∫ (t : Space), quad n (fun i j => u t * (f i t * f j t)) c
  congr 1; funext x
  --> x : Space  ⊢ u x * (lin n c f x * lin n c f x) = quad n (fun i j => u x * (f i x * f j x)) c
  rw [lin, sum_mul_sum]; simp only [quad, mul_sum]
  --> ⊢ ∑ x_1 ∈ range n, ∑ i ∈ range n, u x * (c x_1 * f x_1 x * (c i * f i x)) = ∑ x_1 ∈ range n, ∑ x_2 ∈ range n, c x_1 * (u x * (f x_1 x * f x_2 x)) * c x_2
  exact sum_congr rfl fun _ _ => sum_congr rfl fun _ _ => by ring
lemma lin_cou (h : ∀ i, Trial (f i)) (k : ∀ i, Trial (g i)) :
    Cou (lin n c f) (lin m d g) = ∑ i ∈ range n, c i * ∑ j ∈ range m, d j * Cou (f i) (g j) :=
  repulsion_sum_sum _ _ _ _ (fun i _ => (h i).rapid) fun i _ => (k i).rapid
lemma lin_comm (h : ∀ i, Trial (f i)) (k : ∀ i, Trial (g i)) (e : ∀ i j, Cou (f i) (g j) = Cou (g j) (f i)) :
    Cou (lin n c f) (lin m d g) = Cou (lin m d g) (lin n c f) := by
  rw [lin_cou h k, lin_cou k h]; simp only [mul_sum]; rw [sum_comm]
  --> ⊢ ∑ y ∈ range m, ∑ x ∈ range n, c x * (d y * Cou (f x) (g y)) = ∑ x ∈ range m, ∑ i ∈ range n, d x * (c i * Cou (g x) (f i))
  exact sum_congr rfl fun _ _ => sum_congr rfl fun _ _ => by rw [e]; /-> x✝² : x✝³ ∈ range m;  x✝ : x✝¹ ∈ range n  ⊢ c x✝¹ * (d x✝³ * Cou (g x✝³) (f x✝¹)) = d x✝³ * (c x✝¹ * Cou (g x✝³) (f x✝¹)) -/ ring
lemma lin_one (u : Space → ℝ) : lin 1 (fun _ => 1) (fun _ => u) = u := by funext x; simp [lin]

def Lam : Space → ℝ := lin nL lc gf
@[fun_prop] lemma Lam_trial : Trial Lam := lin_trial gf_trial
def sg (i : ℕ) : Space → ℝ := lin nL (fun t => if msk t i = 1 then lc t else 0) fun t x => gf t x * gf (pI i) x
lemma pr_trial (i t : ℕ) : Trial fun x => gf t x * gf i x := by fun_prop
@[fun_prop] lemma sg_trial (i) : Trial (sg i) := lin_trial (pr_trial _)
def ov (u : Space → ℝ) (b : ℕ) : ℝ := ∫ x, gf b x * u x

lemma cover (K : Kd.Facts) (hp : ∀ t < nQ, 0 ≤ pw t) (hu : Trial u) :
    ∑ t ∈ range nQ, pw t * ∫ x, gf t x * u x ^ 2 ≤ ∑ t ∈ range nQ, pw t / gV t * ov u t ^ 2 + keps 1 * Kin u u := by
  refine (sum_le_sum fun t ht => mul_le_mul_of_nonneg_left (poincare t hu) (hp t (mem_range.1 ht))).trans ?_
  --> ⊢ ∑ i ∈ range nQ, pw i * ((∫ (x : Space), gf i x * u x) ^ 2 / gV i + (∫ (x : Space), gf i x * gradSq u x) / (2 * ga i)) ≤ …
  simp only [mul_add, sum_add_distrib]
  --> ⊢ ∑ x ∈ range nQ, pw x * ((∫ (x_1 : Space), gf x x_1 * u x_1) ^ 2 / gV x) + ∑ x ∈ range nQ, pw x * ((∫ (x_1 : Space), gf x x_1 * gradSq u x_1) / (2 * ga x)) ≤ …
  refine add_le_add (sum_congr rfl fun t _ => by rw [ov]; ring).le ?_
  --> ⊢ ∑ x ∈ range nQ, pw x * ((∫ (x_1 : Space), gf x x_1 * gradSq u x_1) / (2 * ga x)) ≤ keps 1 * Kin u u
  have : ∫ x, lin nQ (fun t => pw t / ga t) gf x * gradSq u x ≤ ∫ x, keps 1 * gradSq u x := by
    have := lin_trial (n := nQ) (c := fun t => pw t / ga t) gf_trial
    --> this : Trial (lin nQ (fun t => pw t / ga t) gf)
    refine integral_mono (by fun_prop) (by fun_prop) fun x => mul_le_mul_of_nonneg_right ?_ (by unfold gradSq; /-> x : Space  ⊢ 0 ≤ ∑ k, pd (unit k) u x ^ 2 -/ positivity)
    --> x : Space  ⊢ lin nQ (fun t => pw t / ga t) gf x ≤ keps 1
    simpa [kk, lin] using kd_pos K 1 (by omega) x
  rw [lin_int gf_trial (Rapid.gradSq hu).weight, integral_const_mul] at this
  --> this : ∑ i ∈ range nQ, pw i / ga i * ∫ (x : Space), gf i x * gradSq u x ≤ keps 1 * ∫ (a : Space), gradSq u a
  rw [Kin_eq hu, ← mul_div_assoc, le_div_iff₀ two_pos, sum_mul]
  --> ⊢ ∑ i ∈ range nQ, pw i * ((∫ (x : Space), gf i x * gradSq u x) / (2 * ga i)) * 2 ≤ keps 1 * ∫ (x : Space), gradSq u x
  exact le_trans (sum_congr rfl fun t _ => by ring).le this

lemma floor_le (K : Kd.Facts) (h0 : 0 ≤ keps 0) (hl : ∀ t < nL, 0 ≤ lc t ∧ 0 < lb t) (hu : Trial u) {u₀ : Space → ℝ}
    (e0 : u₀ = lin nP c fun i => gf (pI i)) :
    ∫ x, Lam x * u x ^ 2 ≤ ∑ t ∈ range nL, lc t * (quad nP (fun i j => gS3 t (pI i) (pI j)) c +
      1 / lb t * quad nP (fun i j => um t i * gS3 t (pI i) (pI j) * um t j) c) + 2 * (∫ x, lin nP c sg x * (u x - u₀ x)) +
      (∑ t ∈ range nQ, pw t * ∫ x, gf t x * (u x - u₀ x) ^ 2) + 2 * keps 0 * (∫ x, u x ^ 2) +
      2 * keps 0 * quad nP (fun i j => gS (pI i) (pI j)) c := by
  have tr : ∀ i, Trial (gf (pI i)) := fun i => gf_trial _
  obtain ⟨e, he⟩ : ∃ e : ℕ → Space → ℝ, ∀ t, e t = lin nP (fun i => c i * um t i) fun i => gf (pI i) := ⟨_, fun _ => rfl⟩
  have t0 : Trial u₀ := e0 ▸ lin_trial tr
  have te : ∀ t, Trial (e t) := fun t => he t ▸ lin_trial tr
  have ts : Trial (lin nP c sg) := lin_trial sg_trial
  have pt : ∀ x, Lam x * u x ^ 2 ≤ ∑ t ∈ range nL, lc t * (gf t x * (u₀ x * u₀ x) + 1 / lb t * (gf t x * (e t x * e t x))) +
      2 * (lin nP c sg x * (u x - u₀ x)) + ∑ t ∈ range nQ, pw t * (gf t x * (u x - u₀ x) ^ 2) + 2 * keps 0 * u x ^ 2 +
      2 * keps 0 * (u₀ x * u₀ x) := by
    intro x
    --> x : Space
    have s : lin nP c sg x = ∑ t ∈ range nL, lc t * gf t x * (u₀ x - e t x) := by
      simp only [he, e0, sg, lin, ← sum_sub_distrib, mul_sum]; rw [sum_comm]
      --> ⊢ ∑ y ∈ range nL, ∑ x_1 ∈ range nP, c x_1 * ((if msk y x_1 = 1 then lc y else 0) * (gf y x * gf (pI x_1) x)) = ∑ x_1 ∈ range nL, ∑ i ∈ range nP, lc x_1 * gf x_1 x * (c i * gf (pI i) x - c i * um x_1 i * gf (pI i) x)
      exact sum_congr rfl fun t _ => sum_congr rfl fun i _ => by unfold um; /-> t : ℕ;  x✝¹ : t ∈ range nL;  i : ℕ;  x✝ : i ∈ range nP  ⊢ c i * ((if msk t i = 1 then lc t else 0) * (gf t x * gf (pI i) x)) = lc t * gf t x * (c i * gf (pI i) x - (c i * if msk t i = 1 then 0 else 1) * gf (pI i) x) -/ split_ifs <;> ring
    have k := mul_nonneg (kd_pos K 0 (by omega) x) (sq_nonneg (u x - u₀ x))
    --> k : 0 ≤ (keps 0 + ∑ t ∈ range nQ, kk 0 t * gf t x) * (u x - u₀ x) ^ 2
    have k1 : ∑ t ∈ range nQ, kk 0 t * gf t x = ∑ t ∈ range nQ, pw t * gf t x - ∑ t ∈ range nL, (1 + lb t) * lc t * gf t x := by
      simp only [kk, if_true, sub_mul, sum_sub_distrib, ite_mul, nQ, sum_cat]; /-> ⊢ ∑ x_1 ∈ range (nL + nQ2), pw x_1 * gf x_1 x - (∑ j ∈ range nL, (1 + lb j) * lc j * gf j x + ∑ j ∈ range nQ2, 0 * gf (nL + j) x) = ∑ t ∈ range (nL + nQ2), pw t * gf t x - … -/ simp
    have k2 : Lam x * u x ^ 2 ≤ ∑ t ∈ range nL, lc t * (gf t x * (u₀ x * u₀ x) + 1 / lb t * (gf t x * (e t x * e t x))) +
        lin nP c sg x * (2 * (u x - u₀ x)) + (∑ t ∈ range nL, (1 + lb t) * lc t * gf t x) * (u x - u₀ x) ^ 2 := by
      rw [s]; simp only [Lam, lin, sum_mul, ← sum_add_distrib]
      --> ⊢ ∑ i ∈ range nL, lc i * gf i x * u x ^ 2 ≤ ∑ x_1 ∈ range nL, (lc x_1 * (gf x_1 x * (u₀ x * u₀ x) + 1 / lb x_1 * (gf x_1 x * (e x_1 x * e x_1 x))) + lc x_1 * gf x_1 x * (u₀ x - e x_1 x) * (2 * (u x - u₀ x)) + (1 + lb x_1) * lc x_1 * gf x_1 x * (u x - u₀ x) ^ 2)
      refine sum_le_sum fun t ht => ?_
      --> t : ℕ;  ht : t ∈ range nL
      --> ⊢ lc t * gf t x * u x ^ 2 ≤ lc t * (gf t x * (u₀ x * u₀ x) + 1 / lb t * (gf t x * (e t x * e t x))) + lc t * gf t x * (u₀ x - e t x) * (2 * (u x - u₀ x)) + (1 + lb t) * lc t * gf t x * (u x - u₀ x) ^ 2
      obtain ⟨a, b⟩ := hl t (mem_range.1 ht)
      --> a : 0 ≤ lc t;  b : 0 < lb t
      have := gf_pos t x
      --> this : 0 < gf t x
      rw [← sub_nonneg]
      --> ⊢ 0 ≤ … - lc t * gf t x * u x ^ 2
      refine le_of_le_of_eq (b := lc t * gf t x * (lb t * (u x - u₀ x) - e t x) ^ 2 / lb t) (by positivity) ?_
      --> ⊢ lc t * gf t x * (lb t * (u x - u₀ x) - e t x) ^ 2 / lb t = …
      field_simp; /-> ⊢ lc t * (lb t * (u x - u₀ x) - e t x) ^ 2 = lc t * (lb t * u₀ x ^ 2 + e t x ^ 2 + lb t * (u x - u₀ x) * (u₀ x - e t x) * 2 + lb t * (u x - u₀ x) ^ 2 * (1 + lb t) - lb t * u x ^ 2) -/ ring
    have k3 : ∑ t ∈ range nQ, pw t * (gf t x * (u x - u₀ x) ^ 2) = (∑ t ∈ range nQ, pw t * gf t x) * (u x - u₀ x) ^ 2 := by
      simp only [sum_mul, mul_assoc]
    rw [k1] at k; rw [k3]
    --> k : 0 ≤ (keps 0 + (∑ t ∈ range nQ, pw t * gf t x - ∑ t ∈ range nL, (1 + lb t) * lc t * gf t x)) * (u x - u₀ x) ^ 2
    --> ⊢ Lam x * u x ^ 2 ≤ … + (∑ t ∈ range nQ, pw t * gf t x) * (u x - u₀ x) ^ 2 + 2 * keps 0 * u x ^ 2 + 2 * keps 0 * (u₀ x * u₀ x)
    have := mul_nonneg h0 (sq_nonneg (u x + u₀ x))
    --> this : 0 ≤ keps 0 * (u x + u₀ x) ^ 2
    linarith
  refine (integral_mono (by fun_prop) (by fun_prop) pt).trans (le_of_eq ?_)
  --> ⊢ ∫ (x : Space), ∑ t ∈ range nL, lc t * (gf t x * (u₀ x * u₀ x) + 1 / lb t * (gf t x * (e t x * e t x))) + 2 * (lin nP c sg x * (u x - u₀ x)) + ∑ t ∈ range nQ, pw t * (gf t x * (u x - u₀ x) ^ 2) + 2 * keps 0 * u x ^ 2 + 2 * keps 0 * (u₀ x * u₀ x) = …
  simp (disch := fun_prop) only [integral_add, integral_finsetSum, integral_const_mul]
  have q0 := lin_quad (n := nP) (c := c) (u := fun _ => 1) tr (by fun_prop)
  --> q0 : ∫ (x : Space), 1 * (lin nP c (fun i => gf (pI i)) x * lin nP c (fun i => gf (pI i)) x) = quad nP (fun i j => ∫ (x : Space), 1 * (gf (pI i) x * gf (pI j) x)) c
  --> ⊢ (long)
  simp only [one_mul, gS_eq, ← e0] at q0
  --> q0 : ∫ (x : Space), u₀ x * u₀ x = quad nP (fun i j => gS (pI i) (pI j)) c  ⊢ (long)
  rw [q0]; congr 4
  --> ⊢ ∑ x ∈ range nL, lc x * ((∫ (a : Space), gf x a * (u₀ a * u₀ a)) + 1 / lb x * ∫ (a : Space), gf x a * (e x a * e x a)) = …
  refine sum_congr rfl fun t _ => ?_
  --> t : ℕ;  x✝ : t ∈ range nL
  --> ⊢ lc t * ((∫ (a : Space), gf t a * (u₀ a * u₀ a)) + 1 / lb t * ∫ (a : Space), gf t a * (e t a * e t a)) = …
  rw [he, e0, lin_quad tr (gf_trial t).weight, lin_quad tr (gf_trial t).weight]
  --> ⊢ lc t * (quad nP (fun i j => ∫ (x : Space), gf t x * (gf (pI i) x * gf (pI j) x)) c + 1 / lb t * quad nP (fun i j => ∫ (x : Space), gf t x * (gf (pI i) x * gf (pI j) x)) fun i => c i * um t i) = …
  simp only [gS3_eq]; congr 3
  --> ⊢ (quad nP (fun i j => gS3 t (pI i) (pI j)) fun i => c i * um t i) = …
  exact sum_congr rfl fun _ _ => sum_congr rfl fun _ _ => by ring

lemma cou_le (c d : ℕ → ℝ) : (Cou (lin nP c sg) (lin nP c sg) + Cou (lin nP c sg) (lin nB d gf) + (Cou (lin nB d gf) (lin nP c sg) + Cou (lin nB d gf) (lin nB d gf))) / (2 * π) ≤
    quad nP SSt c + 2 * ∑ b ∈ range nB, d b * vm nP c GS b + quad nB GF d := by
  have e0 : 0 ≤ beps := by norm_num [beps]
  have g1 : ∀ b i, |Cou (gf b) (sg i) - 2 * π * GS i b| ≤ beps * (gw1 b * gwP i) := fun b i => by
    --> b i : ℕ  ⊢ |Cou (gf b) (sg i) - 2 * π * GS i b| ≤ beps * (gw1 b * gwP i)
    rw [← lin_one (gf b), sg, lin_cou (fun _ => gf_trial b) (pr_trial _), GS, mul_div_cancel₀ _ (by positivity)]
    --> ⊢ |(∑ i_1 ∈ range 1, 1 * ∑ j ∈ range nL, (if msk j i = 1 then lc j else 0) * Cou (gf b) fun x => gf j x * gf (pI i) x) - ∑ t ∈ range nL, if msk t i = 1 then lc t * gA3 b t (pI i) else 0| ≤ beps * (gw1 b * gwP i)
    have := near_sum2 1 nL (fun _ => 1) (fun t => if msk t i = 1 then lc t else 0) fun _ t => gA3_err b t (pI i)
    --> this : |(∑ i_1 ∈ range 1, 1 * ∑ j ∈ range nL, (if msk j i = 1 then lc j else 0) * ∫ (x : Space) (y : Space), gf b x * (gf j y * gf (pI i) y) / ‖x - y‖) - ∑ i_1 ∈ range 1, 1 * ∑ j ∈ range nL, (if msk j i = 1 then lc j else 0) * gA3 b j (pI i)| ≤ beps * ((∑ i ∈ range 1, |1| * gw1 b) * ∑ j ∈ range nL, |if msk j i = 1 then lc j else 0| * gw2 j (pI i))
    simpa only [Cou, gwP, sum_range_one, abs_one, one_mul, ite_mul, zero_mul] using this
  have g2 : ∀ i j, |Cou (sg i) (sg j) - 2 * π * SS i j| ≤ beps * (gwP i * gwP j) := fun i j => by
    --> i j : ℕ  ⊢ |Cou (sg i) (sg j) - 2 * π * SS i j| ≤ beps * (gwP i * gwP j)
    rw [sg, sg, lin_cou (pr_trial _) (pr_trial _), SS, mul_div_cancel₀ _ (by positivity)]
    --> ⊢ |(∑ i_1 ∈ range nL, (if msk i_1 i = 1 then lc i_1 else 0) * ∑ j_1 ∈ range nL, (if msk j_1 j = 1 then lc j_1 else 0) * Cou (fun x => gf i_1 x * gf (pI i) x) fun x => gf j_1 x * gf (pI j) x) - ∑ t ∈ range nL, if msk t i = 1 then lc t * ∑ s ∈ range nL, if msk s j = 1 then lc s * gA4 t (pI i) s (pI j) else 0 else 0| ≤ beps * (gwP i * gwP j)
    have := near_sum2 nL nL (fun t => if msk t i = 1 then lc t else 0) (fun t => if msk t j = 1 then lc t else 0) fun t s => gA4_err t (pI i) s (pI j)
    simpa only [Cou, gwP, ite_mul, zero_mul] using this
  have g3 : ∀ i j, |Cou (gf i) (gf j) - GF1 i j| ≤ beps * (gw1 i * gw1 j) := fun i j => by
    --> i j : ℕ  ⊢ |Cou (gf i) (gf j) - GF1 i j| ≤ beps * (gw1 i * gw1 j)
    rw [Cou, GF1]; split_ifs with h
    --> h : i < j
    --> ⊢ |(∫ (x : Space) (y : Space), gf i x * gf j y / ‖x - y‖) - GF0 j i| ≤ beps * (gw1 i * gw1 j)
    · rw [GF0, if_neg (by omega), (cl1 i).comm (cl1 j), mul_comm (gw1 i)]; /-> ⊢ |(∫ (x : Space) (y : Space), gf j x * gf i y / ‖x - y‖) - gA2 j i| ≤ beps * (gw1 j * gw1 i) -/ exact gA2_err j i
    --> h : ¬i < j
    --> ⊢ |(∫ (x : Space) (y : Space), gf i x * gf j y / ‖x - y‖) - GF0 i j| ≤ beps * (gw1 i * gw1 j)
    · rw [GF0, if_neg h]; /-> ⊢ |(∫ (x : Space) (y : Space), gf i x * gf j y / ‖x - y‖) - gA2 i j| ≤ beps * (gw1 i * gw1 j) -/ exact gA2_err i j
  have g4 : ∀ i j, |(if i < j then 0 else wt i j * Cou (sg i) (sg j)) - 2 * π * (if i < j then 0 else wt i j * SS i j)| ≤ 2 * beps * (gwP i * gwP j) := fun i j => by
    --> i j : ℕ
    --> ⊢ |(if i < j then 0 else wt i j * Cou (sg i) (sg j)) - 2 * π * if i < j then 0 else wt i j * SS i j| ≤ 2 * beps * (gwP i * gwP j)
    have := abs_le.1 (g2 i j)
    --> this : -(beps * (gwP i * gwP j)) ≤ Cou (sg i) (sg j) - 2 * π * SS i j ∧ Cou (sg i) (sg j) - 2 * π * SS i j ≤ beps * (gwP i * gwP j)
    rw [abs_le, wt]; /-> ⊢ (-(2 * beps * (gwP i * gwP j)) ≤ (if i < j then 0 else (if i = j then 1 else 2) * Cou (sg i) (sg j)) - 2 * π * if i < j then 0 else (if i = j then 1 else 2) * SS i j) ∧ ((if i < j then 0 else (if i = j then 1 else 2) * Cou (sg i) (sg j)) - 2 * π * if i < j then 0 else (if i = j then 1 else 2) * SS i j) ≤ 2 * beps * (gwP i * gwP j) -/ split_ifs <;> constructor <;> linarith only [this.1, this.2]
  have s1 : Cou (lin nP c sg) (lin nB d gf) = Cou (lin nB d gf) (lin nP c sg) :=
    lin_comm sg_trial gf_trial fun i b => by
      --> i b : ℕ  ⊢ Cou (sg i) (gf b) = Cou (gf b) (sg i)
      rw [← lin_one (gf b)]; /-> ⊢ Cou (sg i) (lin 1 (fun x => 1) fun x => gf b) = Cou (lin 1 (fun x => 1) fun x => gf b) (sg i) -/ exact lin_comm (pr_trial _) (fun _ => gf_trial b) fun t _ => (cl2 _ _).comm (cl1 _)
  have q : ∀ n A x, quad n A x = ∑ i ∈ range n, x i * ∑ j ∈ range n, x j * A i j := fun n A x => by
    --> n : ℕ;  A : ℕ → ℕ → ℝ;  x : ℕ → ℝ  ⊢ quad n A x = ∑ i ∈ range n, x i * ∑ j ∈ range n, x j * A i j
    simp only [quad, mul_sum]; exact sum_congr rfl fun _ _ => sum_congr rfl fun _ _ => by ring
  have c1 := (abs_le.1 (near_sum2 nB nP d c g1)).2
  --> c1 : ∑ i ∈ range nB, d i * ∑ j ∈ range nP, c j * Cou (gf i) (sg j) - ∑ i ∈ range nB, d i * ∑ j ∈ range nP, c j * (2 * π * GS j i) ≤ beps * ((∑ i ∈ range nB, |d i| * gw1 i) * ∑ j ∈ range nP, |c j| * gwP j)
  have c2 := (abs_le.1 (near_sum2 nP nP c c g4)).2
  --> c2 : (∑ i ∈ range nP, c i * ∑ j ∈ range nP, c j * if i < j then 0 else wt i j * Cou (sg i) (sg j)) - ∑ i ∈ range nP, c i * ∑ j ∈ range nP, c j * (2 * π * if i < j then 0 else wt i j * SS i j) ≤ 2 * beps * ((∑ i ∈ range nP, |c i| * gwP i) * ∑ j ∈ range nP, |c j| * gwP j)
  have c3 := (abs_le.1 (near_sum2 nB nB d d g3)).2
  --> c3 : ∑ i ∈ range nB, d i * ∑ j ∈ range nB, d j * Cou (gf i) (gf j) - ∑ i ∈ range nB, d i * ∑ j ∈ range nB, d j * GF1 i j ≤ beps * ((∑ i ∈ range nB, |d i| * gw1 i) * ∑ j ∈ range nB, |d j| * gw1 j)
  rw [← lin_cou gf_trial sg_trial] at c1
  --> c1 : Cou (lin nB d gf) (lin nP c sg) - … ≤ …
  simp only [mul_left_comm _ (2 * π), ← mul_sum] at c1
  --> c1 : Cou (lin nB d gf) (lin nP c sg) - 2 * π * ∑ i ∈ range nB, d i * ∑ i_1 ∈ range nP, c i_1 * GS i_1 i ≤ …
  rw [← q, ← q, quad_mul, quad_tri (A := fun i j => Cou (sg i) (sg j)) fun i j => lin_comm (pr_trial _) (pr_trial _) fun t _ => (cl2 _ _).comm (cl2 _ _),
    q, ← lin_cou sg_trial sg_trial] at c2
  --> c2 : Cou (lin nP c sg) (lin nP c sg) - 2 * π * quad nP (fun i j => …) c ≤ …
  rw [← lin_cou gf_trial gf_trial, ← q] at c3
  --> c3 : Cou (lin nB d gf) (lin nB d gf) - quad nB GF1 d ≤ …
  have cs : ∀ (n : ℕ) (x w : ℕ → ℝ), beps * (∑ i ∈ range n, |x i| * w i) ^ 2 ≤ beps * (n * ∑ i ∈ range n, x i ^ 2 * w i ^ 2) := fun n x w =>
    mul_le_mul_of_nonneg_left (by simpa only [card_range, mul_pow, sq_abs] using sq_sum_le_card_mul_sum_sq (s := range n) (f := fun i => |x i| * w i)) e0
  have k1 : quad nP SSt c * (2 * π) = quad nP (fun i j => if i < j then 0 else wt i j * SS i j) c * (2 * π) + 3 * beps * nP * ∑ i ∈ range nP, c i ^ 2 * gwP i ^ 2 := by
    unfold SSt; rw [quad_add, quad_diagonal, add_mul, sum_mul, mul_sum]
    --> ⊢ … + ∑ i ∈ range nP, 3 * beps * ↑nP * gwP i ^ 2 / (2 * π) * c i ^ 2 * (2 * π) = quad nP (fun i j => if i < j then 0 else wt i j * SS i j) c * (2 * π) + ∑ i ∈ range nP, 3 * beps * ↑nP * (c i ^ 2 * gwP i ^ 2)
    exact congrArg _ (sum_congr rfl fun _ _ => by field_simp)
  have k2 : quad nB GF1 d + 2 * beps * nB * ∑ i ∈ range nB, d i ^ 2 * gw1 i ^ 2 ≤ quad nB GF d * (2 * π) := by
    unfold GF; rw [quad_add, quad_diagonal, add_mul, sum_mul, mul_sum, mul_comm _ (2 * π), ← quad_mul]
    --> ⊢ quad nB GF1 d + ∑ i ∈ range nB, 2 * beps * ↑nB * (d i ^ 2 * gw1 i ^ 2) ≤ quad nB (fun i j => 2 * π * (GF1 i j / (2 * π))) d + ∑ i ∈ range nB, (sqr (btau i) + 2 * beps * ↑nB * gw1 i ^ 2 / (2 * π)) * d i ^ 2 * (2 * π)
    refine add_le_add (quad_congr (fun _ _ _ _ => by field_simp) _).le (sum_le_sum fun i _ => ?_)
    --> i : ℕ;  x✝ : i ∈ range nB
    --> ⊢ 2 * beps * ↑nB * (d i ^ 2 * gw1 i ^ 2) ≤ (sqr (btau i) + 2 * beps * ↑nB * gw1 i ^ 2 / (2 * π)) * d i ^ 2 * (2 * π)
    rw [add_mul, add_mul, sqr_eq]; /-> ⊢ … ≤ btau i ^ 2 * d i ^ 2 * (2 * π) + … * d i ^ 2 * (2 * π) -/ exact le_add_of_nonneg_of_le (by positivity) (le_of_eq (by field_simp))
  have p := mul_nonneg e0 (sq_nonneg (∑ i ∈ range nP, |c i| * gwP i - ∑ i ∈ range nB, |d i| * gw1 i))
  --> p : 0 ≤ beps * (∑ i ∈ range nP, |c i| * gwP i - ∑ i ∈ range nB, |d i| * gw1 i) ^ 2
  rw [div_le_iff₀ (by positivity), s1]; simp only [vm]
  --> ⊢ Cou (lin nP c sg) (lin nP c sg) + Cou (lin nB d gf) (lin nP c sg) + … ≤ (quad nP SSt c + 2 * ∑ b ∈ range nB, d b * ∑ j ∈ range nP, c j * GS j b + quad nB GF d) * (2 * π)
  linarith only [c1, c2, c3, k1, k2, p, cs nP c gwP, cs nB d gw1]

lemma base_latent (K : Kd.Facts) (hg : 0 < gam) (h0 : 0 ≤ keps 0) (hl : ∀ t < nL, 0 ≤ lc t ∧ 0 < lb t) (hp : ∀ t < nQ, 0 ≤ pw t)
    (hu : Trial u) {r : ℕ → ℝ} (hd : ∀ b, r b = gam * ov u b + (1 - gam) * vm nP c (fun i b => gS (pI i) b) b - vm nP c GS b) :
    quad nP bA c + 1 / gam * (2 * ∑ b ∈ range nB, d b * r b - quad nB GF d) - ∑ t ∈ range nQ, pw t / gV t * (ov u t - vm nP c (fun i b => gS (pI i) b) t) ^ 2 ≤
      Kin u u - (∫ x, Lam x * u x ^ 2) + 2 * keps 0 * ∫ x, u x ^ 2 := by
  have tr : ∀ i, Trial (gf (pI i)) := fun i => gf_trial _
  obtain ⟨u₀, e0⟩ : ∃ u₀, u₀ = lin nP c fun i => gf (pI i) := ⟨_, rfl⟩
  have t0 : Trial u₀ := e0 ▸ lin_trial tr
  have ts : Trial (lin nP c sg) := lin_trial sg_trial
  have o0 : ∀ b, ∫ x, gf b x * u₀ x = vm nP c (fun i b => gS (pI i) b) b := fun b => by
    --> b : ℕ  ⊢ ∫ (x : Space), gf b x * u₀ x = vm nP c (fun i b => gS (pI i) b) b
    simp only [mul_comm (gf b _), e0]; rw [lin_int tr (gf_trial b).weight]; /-> ⊢ ∑ i ∈ range nP, c i * ∫ (x : Space), gf (pI i) x * gf b x = vm nP c (fun i b => gS (pI i) b) b -/ simp only [gS_eq, vm]
  have A := floor_le K h0 hl hu e0
  --> A : ∫ (x : Space), Lam x * u x ^ 2 ≤ (((∑ t ∈ range nL, lc t * (quad nP (fun i j => gS3 t (pI i) (pI j)) c + 1 / lb t * quad nP (fun i j => um t i * gS3 t (pI i) (pI j) * um t j) c) + 2 * ∫ (x : Space), lin nP c sg x * (u x - u₀ x)) + ∑ t ∈ range nQ, pw t * ∫ (x : Space), gf t x * (u x - u₀ x) ^ 2) + 2 * keps 0 * ∫ (x : Space), u x ^ 2) + 2 * keps 0 * quad nP (fun i j => gS (pI i) (pI j)) c
  have B := cover K hp (hu.sub t0)
  --> B : ∑ t ∈ range nQ, pw t * ∫ (x : Space), gf t x * (u x - u₀ x) ^ 2 ≤ ∑ t ∈ range nQ, pw t / gV t * ov (fun x => u x - u₀ x) t ^ 2 + keps 1 * Kin (fun x => u x - u₀ x) fun x => u x - u₀ x
  have o1 : ∀ t, ov (fun x => u x - u₀ x) t = ov u t - vm nP c (fun i b => gS (pI i) b) t := fun t => by
    --> t : ℕ  ⊢ ov (fun x => u x - u₀ x) t = ov u t - vm nP c (fun i b => gS (pI i) b) t
    simp (disch := fun_prop) only [ov, mul_sub, integral_sub, o0]
  simp only [o1] at B
  --> B : … ≤ ∑ x ∈ range nQ, pw x / gV x * (ov u x - vm nP c (fun i b => gS (pI i) b) x) ^ 2 + …
  have C := step hu t0 ts (lin_trial (n := nB) (c := d) gf_trial) gam
  have c1 : Kin u₀ u₀ = quad nP (fun i j => gT (pI i) (pI j)) c := by
    simp only [e0, quad, ← gT_eq]
    --> ⊢ Kin (lin nP c fun i => gf (pI i)) (lin nP c fun i => gf (pI i)) = ∑ x ∈ range nP, ∑ x_1 ∈ range nP, c x * form₁ (fun x => 0) (gf (pI x)) (gf (pI x_1)) * c x_1
    exact form₁_sum_sum (by fun_prop) _ _ _ _ (fun i _ => tr i) fun i _ => tr i
  have c2 : ∫ x, u₀ x * lin nP c sg x = quad nP (fun i j => ∑ t ∈ range nL, if msk t j = 1 then lc t * gS3 t (pI i) (pI j) else 0) c := by
    rw [e0]; simp only [lin]
    --> ⊢ ∫ (x : Space), (∑ x_1 ∈ range nP, c x_1 * gf (pI x_1) x) * ∑ i ∈ range nP, c i * sg i x = …
    rw [integral_sum_mul_sum _ _ _ _ fun i _ j _ => by fun_prop]
    --> ⊢ ∑ i ∈ range nP, ∑ j ∈ range nP, (c i * ∫ (x : Space), gf (pI i) x * sg j x) * c j = …
    refine sum_congr rfl fun i _ => sum_congr rfl fun j _ => ?_
    --> i : ℕ;  x✝¹ : i ∈ range nP;  j : ℕ;  x✝ : j ∈ range nP  ⊢ … = c i * … i j * c j
    congr 2
    --> ⊢ ∫ (x : Space), gf (pI i) x * sg j x = …
    simp only [mul_comm (gf (pI i) _), sg]; rw [lin_int (pr_trial _) (tr i).weight]
    --> ⊢ ∑ i_1 ∈ range nL, (if msk i_1 j = 1 then lc i_1 else 0) * ∫ (x : Space), gf i_1 x * gf (pI j) x * gf (pI i) x = …
    simp only [ite_mul, zero_mul, ← gS3_eq, mul_assoc, mul_comm (gf (pI j) _)]
  have c6 : ∫ x, lin nB d gf x * (gam * u x + (1 - gam) * u₀ x) = ∑ b ∈ range nB, d b * r b + ∑ b ∈ range nB, d b * vm nP c GS b := by
    rw [lin_int gf_trial (by fun_prop), ← sum_add_distrib]
    --> ⊢ ∑ i ∈ range nB, d i * ∫ (x : Space), gf i x * (gam * u x + (1 - gam) * u₀ x) = ∑ x ∈ range nB, (d x * r x + d x * vm nP c GS x)
    refine sum_congr rfl fun b hb => ?_
    --> b : ℕ;  hb : b ∈ range nB
    --> ⊢ d b * ∫ (x : Space), gf b x * (gam * u x + (1 - gam) * u₀ x) = d b * r b + d b * vm nP c GS b
    have : ∀ x, gf b x * (gam * u x + (1 - gam) * u₀ x) = gam * (gf b x * u x) + (1 - gam) * (gf b x * u₀ x) := fun x => by ring
    simp (disch := fun_prop) only [this, integral_add, integral_const_mul]
    --> ⊢ d b * ((gam * ∫ (a : Space), gf b a * u a) + (1 - gam) * ∫ (a : Space), gf b a * u₀ a) = d b * r b + d b * vm nP c GS b
    rw [hd b, o0, ov]; /-> ⊢ d b * ((gam * ∫ (a : Space), gf b a * u a) + (1 - gam) * vm nP c (fun i b => gS (pI i) b) b) = d b * ((gam * ∫ (x : Space), gf b x * u x) + (1 - gam) * vm nP c (fun i b => gS (pI i) b) b - vm nP c GS b) + d b * vm nP c GS b -/ ring
  rw [c1, c2, c6] at C
  have k1 : keps 1 = 1 - gam := by rw [gam]; /-> ⊢ keps 1 = 1 - (1 - keps 1) -/ ring
  rw [k1] at B
  --> B : … ≤ … + (1 - gam) * …
  unfold bA
  --> ⊢ quad nP (fun i j => have s3 := fun t => gS3 t (pI i) (pI j); 1 / gam * ((2 * ∑ t ∈ range nL, if msk t j = 1 then lc t * s3 t else 0) - (1 - gam) * gT (pI i) (pI j) - SSt i j) - 2 * keps 0 * gS (pI i) (pI j) - ∑ t ∈ range nL, lc t * (s3 t + 1 / lb t * (um t i * s3 t * um t j))) c + … - … ≤ …
  simp only []
  --> ⊢ quad nP (fun i j => 1 / gam * ((2 * ∑ x ∈ range nL, if msk x j = 1 then lc x * gS3 x (pI i) (pI j) else 0) - (1 - gam) * gT (pI i) (pI j) - SSt i j) - 2 * keps 0 * gS (pI i) (pI j) - ∑ x ∈ range nL, lc x * (gS3 x (pI i) (pI j) + 1 / lb x * (um x i * gS3 x (pI i) (pI j) * um x j))) c + … - … ≤ …
  rw [quad_sub, quad_sub, quad_mul, quad_sub, quad_sub, quad_mul, quad_mul, quad_mul]
  --> ⊢ 1 / gam * (2 * quad nP (fun i j => …) c - (1 - gam) * quad nP (fun i j => gT (pI i) (pI j)) c - quad nP SSt c) - 2 * keps 0 * quad nP (fun i j => gS (pI i) (pI j)) c - quad nP (fun i j => …) c + … - … ≤ …
  conv in (occs := 2) quad nP (fun i j => ∑ t ∈ range nL, _) c => rw [quad_sum]
  --> ⊢ … - ∑ a ∈ range nL, quad nP (fun i j => lc a * (gS3 a (pI i) (pI j) + 1 / lb a * (um a i * gS3 a (pI i) (pI j) * um a j))) c + … - … ≤ …
  simp only [quad_mul, quad_add]
  --> ⊢ … - ∑ x ∈ range nL, lc x * (quad nP (fun i j => gS3 x (pI i) (pI j)) c + 1 / lb x * quad nP (fun i j => um x i * gS3 x (pI i) (pI j) * um x j) c) + … - … ≤ …
  refine le_of_mul_le_mul_left ?_ hg
  --> ⊢ gam * (… - …) ≤ gam * (… + 2 * keps 0 * ∫ (x : Space), u x ^ 2)
  have i : ∀ r : ℝ, gam * (1 / gam * r) = r := fun r => by field_simp
  rw [mul_sub, mul_add, mul_sub, mul_sub, i, i]
  --> ⊢ … - quad nP SSt c - gam * (2 * keps 0 * …) - gam * … + … - gam * … ≤ …
  have cou := cou_le c d
  --> cou : (Cou (lin nP c sg) (lin nP c sg) + Cou (lin nP c sg) (lin nB d gf) + (Cou (lin nB d gf) (lin nP c sg) + Cou (lin nB d gf) (lin nB d gf))) / (2 * π) ≤ quad nP SSt c + 2 * ∑ b ∈ range nB, d b * vm nP c GS b + quad nB GF d
  have A' := mul_le_mul_of_nonneg_left A hg.le
  --> A' : gam * ∫ (x : Space), Lam x * u x ^ 2 ≤ gam * ((((∑ t ∈ range nL, lc t * (quad nP (fun i j => gS3 t (pI i) (pI j)) c + 1 / lb t * quad nP (fun i j => um t i * gS3 t (pI i) (pI j) * um t j) c) + 2 * ∫ (x : Space), lin nP c sg x * (u x - u₀ x)) + ∑ t ∈ range nQ, pw t * ∫ (x : Space), gf t x * (u x - u₀ x) ^ 2) + 2 * keps 0 * ∫ (x : Space), u x ^ 2) + 2 * keps 0 * quad nP (fun i j => gS (pI i) (pI j)) c)
  have B' := mul_le_mul_of_nonneg_left B hg.le
  --> B' : gam * ∑ t ∈ range nQ, pw t * ∫ (x : Space), gf t x * (u x - u₀ x) ^ 2 ≤ gam * (∑ x ∈ range nQ, pw x / gV x * (ov u x - vm nP c (fun i b => gS (pI i) b) x) ^ 2 + (1 - gam) * Kin (fun x => u x - u₀ x) fun x => u x - u₀ x)
  linarith

lemma limb_mul (K L M : ℕ) (p q : ℕ → ℕ → ℕ) (s t : ℝ) :
    s * t * (∑ l ∈ range L, ∑ m ∈ range M, lbe l * lbe m * ((∑ k ∈ range K, p l k * q m k : ℕ) : ℝ) -
      lof * (∑ k ∈ range K, (∑ l ∈ range L, lbe l * (p l k : ℝ) - lof) + ∑ k ∈ range K, (∑ l ∈ range M, lbe l * (q l k : ℝ) - lof) + lof * (K : ℝ))) =
    ∑ k ∈ range K, s * (∑ l ∈ range L, lbe l * (p l k : ℝ) - lof) * (t * (∑ l ∈ range M, lbe l * (q l k : ℝ) - lof)) := by
  induction K with
  --> ⊢ s * t * (∑ l ∈ range L, ∑ m ∈ range M, lbe l * lbe m * ↑(∑ k ∈ range 0, p l k * q m k) - lof * (∑ k ∈ range 0, … + ∑ k ∈ range 0, … + lof * ↑0)) = ∑ k ∈ range 0, …
  | zero => simp
  | succ K ih =>
    --> ih : s * t * (∑ l ∈ range L, ∑ m ∈ range M, lbe l * lbe m * ↑(∑ k ∈ range K, p l k * q m k) - lof * (∑ k ∈ range K, (∑ l ∈ range L, lbe l * ↑(p l k) - lof) + ∑ k ∈ range K, (∑ l ∈ range M, lbe l * ↑(q l k) - lof) + lof * ↑K)) = ∑ k ∈ range K, s * (∑ l ∈ range L, lbe l * ↑(p l k) - lof) * (t * (∑ l ∈ range M, lbe l * ↑(q l k) - lof))
    --> ⊢ s * t * (∑ l ∈ range L, ∑ m ∈ range M, lbe l * lbe m * ↑(∑ k ∈ range (K + 1), p l k * q m k) - lof * (∑ k ∈ range (K + 1), … + ∑ k ∈ range (K + 1), … + lof * ↑(K + 1))) = ∑ k ∈ range (K + 1), …
    have e : ∑ l ∈ range L, ∑ m ∈ range M, lbe l * lbe m * ((∑ k ∈ range (K + 1), p l k * q m k : ℕ) : ℝ) =
        ∑ l ∈ range L, ∑ m ∈ range M, lbe l * lbe m * ((∑ k ∈ range K, p l k * q m k : ℕ) : ℝ) +
          (∑ l ∈ range L, lbe l * (p l K : ℝ)) * ∑ l ∈ range M, lbe l * (q l K : ℝ) := by
      rw [sum_mul_sum]; simp only [← sum_add_distrib]
      --> ⊢ … = ∑ x ∈ range L, ∑ x_1 ∈ range M, (lbe x * lbe x_1 * ↑(∑ k ∈ range K, p x k * q x_1 k) + lbe x * ↑(p x K) * (lbe x_1 * ↑(q x_1 K)))
      exact sum_congr rfl fun _ _ => sum_congr rfl fun _ _ => by rw [sum_range_succ, Nat.cast_add, Nat.cast_mul]; /-> x✝² : x✝³ ∈ range L;  x✝ : x✝¹ ∈ range M  ⊢ lbe x✝³ * lbe x✝¹ * (↑(∑ x ∈ range K, p x✝³ x * q x✝¹ x) + ↑(p x✝³ K) * ↑(q x✝¹ K)) = lbe x✝³ * lbe x✝¹ * ↑(∑ k ∈ range K, p x✝³ k * q x✝¹ k) + lbe x✝³ * ↑(p x✝³ K) * (lbe x✝¹ * ↑(q x✝¹ K)) -/ ring
    rw [e, sum_range_succ _ K, sum_range_succ _ K, sum_range_succ _ K, ← ih, Nat.cast_succ]; ring

lemma dot_err {A a e : ℕ → ℝ} (B : ℕ → ℝ) (h : ∀ k, |A k - a k| ≤ e k) :
    |∑ k ∈ range n, A k * B k - ∑ k ∈ range n, a k * B k| ≤ √(∑ k ∈ range n, sqr (e k)) * √(∑ k ∈ range n, sqr (B k)) := by
  simp only [sqr_eq, ← sum_sub_distrib, ← sub_mul]
  --> ⊢ |∑ x ∈ range n, (A x - a x) * B x| ≤ √(∑ x ∈ range n, e x ^ 2) * √(∑ x ∈ range n, B x ^ 2)
  rw [← sqrt_mul (by positivity)]
  --> ⊢ |∑ x ∈ range n, (A x - a x) * B x| ≤ √((∑ x ∈ range n, e x ^ 2) * ∑ x ∈ range n, B x ^ 2)
  exact abs_le_sqrt ((sum_mul_sq_le_sq_mul_sq _ _ _).trans (mul_le_mul_of_nonneg_right
    (sum_le_sum fun k _ => sq_le_sq' (abs_le.1 (h k)).1 (abs_le.1 (h k)).2) (by positivity)))

def XY (j k : ℕ) : ℝ := ∑ a ∈ range nD, Yt j a * bX k a
def bC (k l : ℕ) : ℝ := LCs k * LCa k l
def Rw (j k : ℕ) : ℝ := if k < nP then ∑ l ∈ range nY, XY j l * bC k l - (if j < nP then bL j k else 0) else XY j (k - nP)

lemma Rw_err (j k : ℕ) : |Rw j k - Rwa j k| ≤ Rwe j k := by
  have a : ∀ k, |XY j k - XYa j k| ≤ LYe j * LXe k := fun k => by
    --> ⊢ |XY j k - XYa j k| ≤ LYe j * LXe k
    rw [show XYa j k = ∑ a ∈ range nD, LYs j * LYa j a * (LXs k * LXa k a) from limb_mul nD 3 2 (LYn j) (LXn k) _ _,
      show XY j k = ∑ a ∈ range nD, Yt j a * csc a * (LXs k * LXa k a) from sum_congr rfl fun _ _ => (mul_assoc _ _ _).symm]
    --> ⊢ |∑ a ∈ range nD, Yt j a * csc a * (LXs k * LXa k a) - ∑ a ∈ range nD, LYs j * LYa j a * (LXs k * LXa k a)| ≤ LYe j * LXe k
    exact dot_err _ fun _ => le_rfl
  rw [Rw, Rwa, Rwe]
  --> ⊢ |(if k < nP then ∑ l ∈ range nY, XY j l * bC k l - if j < nP then bL j k else 0 else XY j (k - nP)) - if k < nP then ZCa j k - if j < nP then bL j k else 0 else XYa j (k - nP)| ≤ if k < nP then LZe j * LCe k else LYe j * LXe (k - nP)
  by_cases h : k < nP <;> simp only [h, if_true, if_false]
  --> h : k < nP
  --> ⊢ |(∑ l ∈ range nY, XY j l * bC k l - if j < nP then bL j k else 0) - (ZCa j k - if j < nP then bL j k else 0)| ≤ LZe j * LCe k
  · rw [sub_sub_sub_cancel_right, show ZCa j k = ∑ a ∈ range nY, LZs j * LZa j a * bC k a from limb_mul nY 2 1 (LZn j) (LCn k) _ _]
    --> ⊢ |∑ l ∈ range nY, XY j l * bC k l - ∑ a ∈ range nY, LZs j * LZa j a * bC k a| ≤ LZe j * LCe k
    exact dot_err (bC k) fun l => (abs_sub_le _ (XYa j l) _).trans (add_le_add (a l) le_rfl)
  --> h : ¬k < nP  ⊢ |XY j (k - nP) - XYa j (k - nP)| ≤ LYe j * LXe (k - nP)
  · exact a _

lemma rows (H : Base.Facts) (x : ℕ → ℝ) : 0 ≤ quad nE bE x + ∑ k ∈ range (nP + nY), rwt k * vm nE x Rw k ^ 2 := by
  obtain ⟨-, -, -, -, -, hw, -, hP, -⟩ := H
  --> hw : ∀ k < nP + nY, 0 < brho k ∧ 0 < bet k ∧ rwb k + |rwb k| * bet k ≤ rwt k
  --> hP : psd (nE + nY2) fun i j => if i < nE then if j < nE then (bE i j - if i = j then bdg i else 0) + if i < j then 0 else wt i j * GGa i j else 0 else if j < nE then 2 * (Rb j (nR1 + (i - nE)) * rwb (nR1 + (i - nE))) else if i = j then -rwb (nR1 + (i - nE)) else 0
  have g : ∀ i j, GGa i j = ∑ k ∈ range nR1, Rb i k * rwb k * Rb j k := fun i j => by
    --> i j : ℕ  ⊢ GGa i j = ∑ k ∈ range nR1, Rb i k * rwb k * Rb j k
    rw [show GGa i j = ∑ a ∈ range nR1, LGs i * LGa i a * (LGs j * LGa j a) from limb_mul nR1 2 2 (LGn i) (LGn j) _ _]
    --> ⊢ ∑ a ∈ range nR1, LGs i * LGa i a * (LGs j * LGa j a) = ∑ k ∈ range nR1, Rb i k * rwb k * Rb j k
    refine sum_congr rfl fun k hk => ?_
    --> k : ℕ;  hk : k ∈ range nR1  ⊢ LGs i * LGa i k * (LGs j * LGa j k) = Rb i k * rwb k * Rb j k
    have hk := mem_range.1 hk
    --> hk : k < nR1
    have := (hw k (by unfold nR1 at hk; unfold nY; omega)).1
    --> this : 0 < brho k
    simp only [Rb, rwb, hk, if_true]; /-> ⊢ LGs i * LGa i k * (LGs j * LGa j k) = LGs i * LGa i k / brho k * brho k ^ 2 * (LGs j * LGa j k / brho k) -/ field_simp
  simp only [g] at hP
  --> hP : psd (nE + nY2) fun i j => if i < nE then if j < nE then … + if i < j then 0 else wt i j * ∑ k ∈ range nR1, Rb i k * rwb k * Rb j k else 0 else …
  have S := schur_rows (A := fun i j => bE i j - if i = j then bdg i else 0) (R := Rb) (w := rwb) hP x
  --> S : 0 ≤ quad nE (fun i j => bE i j - if i = j then bdg i else 0) x + ∑ k ∈ range (nR1 + nY2), rwb k * vm nE x Rb k ^ 2
  rw [quad_sub, quad_diagonal, show nR1 + nY2 = nP + nY by unfold nR1 nY; omega] at S
  --> S : 0 ≤ quad nE bE x - ∑ i ∈ range nE, bdg i * x i ^ 2 + ∑ k ∈ range (nP + nY), rwb k * vm nE x Rb k ^ 2
  suffices ∑ k ∈ range (nP + nY), rwb k * vm nE x Rb k ^ 2 ≤ ∑ k ∈ range (nP + nY), rwt k * vm nE x Rw k ^ 2 + ∑ i ∈ range nE, bdg i * x i ^ 2 by linarith
  simp only [bdg, sum_mul]; rw [sum_comm (s := range nE), ← sum_add_distrib]
  --> ⊢ … ≤ ∑ x_1 ∈ range (nP + nY), (rwt x_1 * vm nE x Rw x_1 ^ 2 + ∑ x_2 ∈ range nE, |rwb x_1| * (1 + 1 / bet x_1) * (↑nE * (Rwe x_2 x_1 + |Rwa x_2 x_1 - Rb x_2 x_1|) ^ 2) * x x_2 ^ 2)
  refine sum_le_sum fun k hk => ?_
  --> k : ℕ;  hk : k ∈ range (nP + nY)
  --> ⊢ rwb k * vm nE x Rb k ^ 2 ≤ rwt k * vm nE x Rw k ^ 2 + ∑ x_1 ∈ range nE, |rwb k| * (1 + 1 / bet k) * (↑nE * (Rwe x_1 k + |Rwa x_1 k - Rb x_1 k|) ^ 2) * x x_1 ^ 2
  obtain ⟨-, b0, b1⟩ := hw k (mem_range.1 hk)
  --> b0 : 0 < bet k;  b1 : rwb k + |rwb k| * bet k ≤ rwt k
  have e : (vm nE x Rw k - vm nE x Rb k) ^ 2 ≤ nE * ∑ j ∈ range nE, (Rwe j k + |Rwa j k - Rb j k|) ^ 2 * x j ^ 2 := by
    rw [vm, vm, ← sum_sub_distrib]
    --> ⊢ (∑ x_1 ∈ range nE, (x x_1 * Rw x_1 k - x x_1 * Rb x_1 k)) ^ 2 ≤ …
    refine sq_sum_le_card_mul_sum_sq.trans ?_
    --> ⊢ ↑(#(range nE)) * ∑ i ∈ range nE, (x i * Rw i k - x i * Rb i k) ^ 2 ≤ …
    rw [card_range]
    --> ⊢ ↑nE * ∑ i ∈ range nE, (x i * Rw i k - x i * Rb i k) ^ 2 ≤ ↑nE * ∑ j ∈ range nE, (Rwe j k + |Rwa j k - Rb j k|) ^ 2 * x j ^ 2
    refine mul_le_mul_of_nonneg_left (sum_le_sum fun j _ => ?_) (Nat.cast_nonneg _)
    --> j : ℕ;  x✝ : j ∈ range nE
    --> ⊢ (x j * Rw j k - x j * Rb j k) ^ 2 ≤ (Rwe j k + |Rwa j k - Rb j k|) ^ 2 * x j ^ 2
    have := abs_le.1 ((abs_sub_le _ (Rwa j k) (Rb j k)).trans (add_le_add (Rw_err j k) le_rfl))
    --> this : -(Rwe j k + |Rwa j k - Rb j k|) ≤ Rw j k - Rb j k ∧ Rw j k - Rb j k ≤ Rwe j k + |Rwa j k - Rb j k|
    rw [← mul_sub, mul_pow, mul_comm]
    --> ⊢ (Rw j k - Rb j k) ^ 2 * x j ^ 2 ≤ (Rwe j k + |Rwa j k - Rb j k|) ^ 2 * x j ^ 2
    exact mul_le_mul_of_nonneg_right (sq_le_sq' this.1 this.2) (sq_nonneg _)
  simp only [mul_assoc, ← mul_sum]
  --> ⊢ rwb k * vm nE x Rb k ^ 2 ≤ rwt k * vm nE x Rw k ^ 2 + |rwb k| * ((1 + 1 / bet k) * (↑nE * ∑ i ∈ range nE, (Rwe i k + |Rwa i k - Rb i k|) ^ 2 * x i ^ 2))
  generalize vm nE x Rw k = A, vm nE x Rb k = B at e ⊢
  --> A B : ℝ;  e : (A - B) ^ 2 ≤ ↑nE * ∑ j ∈ range nE, (Rwe j k + |Rwa j k - Rb j k|) ^ 2 * x j ^ 2
  --> ⊢ rwb k * B ^ 2 ≤ rwt k * A ^ 2 + …
  have y : |B ^ 2 - A ^ 2| ≤ bet k * A ^ 2 + (1 + 1 / bet k) * (A - B) ^ 2 := by
    have p : ∀ E : ℝ, 2 * A * E ≤ bet k * A ^ 2 + 1 / bet k * E ^ 2 := fun E => by
      --> E : ℝ  ⊢ 2 * A * E ≤ bet k * A ^ 2 + 1 / bet k * E ^ 2
      rw [← sub_nonneg]; refine le_of_le_of_eq (b := (bet k * A - E) ^ 2 / bet k) (by positivity) ?_
      --> ⊢ (bet k * A - E) ^ 2 / bet k = bet k * A ^ 2 + 1 / bet k * E ^ 2 - 2 * A * E
      field_simp; /-> ⊢ (bet k * A - E) ^ 2 = bet k ^ 2 * A ^ 2 + E ^ 2 - bet k * A * E * 2 -/ ring
    rw [abs_le]; /-> ⊢ -(bet k * A ^ 2 + (1 + 1 / bet k) * (A - B) ^ 2) ≤ B ^ 2 - A ^ 2 ∧ B ^ 2 - A ^ 2 ≤ … -/ constructor <;> nlinarith only [p (A - B), p (B - A), sq_nonneg (A - B)]
  have z := (le_abs_self _).trans ((abs_mul _ _).trans_le (mul_le_mul_of_nonneg_left
    (y.trans (add_le_add le_rfl (mul_le_mul_of_nonneg_left e (by positivity)))) (abs_nonneg (rwb k))))
  --> z : rwb k * (B ^ 2 - A ^ 2) ≤ |rwb k| * (bet k * A ^ 2 + (1 + 1 / bet k) * (↑nE * ∑ j ∈ range nE, (Rwe j k + |Rwa j k - Rb j k|) ^ 2 * x j ^ 2))
  linarith only [z, mul_le_mul_of_nonneg_right b1 (sq_nonneg A)]

lemma base (K : Kd.Facts) (H : Base.Facts) (hu : Trial u) :
    ∑ k ∈ range nY, bw k * (∑ a ∈ range nD, ov u (nQ + a) * bX k a) ^ 2 ≤
      Kin u u - (∫ x, Lam x * u x ^ 2) + 2 * keps 0 * ∫ x, u x ^ 2 := by
  obtain ⟨⟨hg, h0⟩, hl, hp, hG, -, -, hL, -⟩ := id H
  --> hg : 0 < gam;  h0 : 0 ≤ keps 0;  hl : ∀ t < nL, 0 ≤ lc t ∧ 0 < lb t;  hp : ∀ t < nQ, 0 < pw t
  --> hG : psd nD fun a b => GF (nQ + a) (nQ + b) - if a = b then gV (nQ + a) * gV (nQ + a) / 1000000000000000000000000000000 else 0
  --> hL : psd nP fun i j => bL i j - if i = j then 1 / 1000000000000000 else 0
  obtain ⟨y, hy⟩ : ∃ y : ℕ → ℝ, ∀ k, ∑ a ∈ range nD, ov u (nQ + a) * bX k a = y k := ⟨_, fun _ => rfl⟩
  obtain ⟨c, hc⟩ := solv (e := fun _ => 1 / 1000000000000000) hL (fun _ => by norm_num) fun i => ∑ l ∈ range nY, y l * bC i l
  --> c : ℕ → ℝ;  hc : ∀ i < nP, vm nP c bL i = ∑ l ∈ range nY, y l * bC i l
  obtain ⟨z, hz⟩ : ∃ z : ℕ → ℝ, ∀ t, ov u t - vm nP c (fun i b => gS (pI i) b) t = z t := ⟨_, fun _ => rfl⟩
  obtain ⟨r, hr⟩ : ∃ r : ℕ → ℝ, ∀ b, r b = gam * ov u b + (1 - gam) * vm nP c (fun i b => gS (pI i) b) b - vm nP c GS b := ⟨_, fun _ => rfl⟩
  obtain ⟨d, d1, d2⟩ : ∃ d : ℕ → ℝ, (∀ t < nQ, d t = pw t / gV t * z t) ∧ ∀ a < nD, vm nB d GF (nQ + a) = r (nQ + a) := by
    obtain ⟨e, he⟩ := solv hG (fun i => by have : 0 < gV (nQ + i) := vol_pos (ga_pos _); /-> i : ℕ  ⊢ 0 < gV (nQ + i) * gV (nQ + i) / 1000000000000000000000000000000 -/ positivity)
      fun a => r (nQ + a) - vm nQ (fun t => pw t / gV t * z t) GF (nQ + a)
    --> e : ℕ → ℝ
    --> he : ∀ i < nD, vm nD e (fun i j => GF (nQ + i) (nQ + j)) i = r (nQ + i) - vm nQ (fun t => pw t / gV t * z t) GF (nQ + i)
    refine ⟨cat nQ (fun t => pw t / gV t * z t) e, fun t ht => if_pos ht, fun a ha => ?_⟩
    --> a : ℕ;  ha : a < nD  ⊢ vm nB (cat nQ (fun t => pw t / gV t * z t) e) GF (nQ + a) = r (nQ + a)
    have k := dot_cat (n := nQ) (m := nD) (x := fun t => pw t / gV t * z t) e (GF · (nQ + a)) (GF · (nQ + a))
    --> k : (∑ j ∈ range (nQ + nD), cat nQ (fun t => pw t / gV t * z t) e j * if j < nQ then GF j (nQ + a) else GF j (nQ + a)) = ∑ j ∈ range nQ, pw j / gV j * z j * GF j (nQ + a) + ∑ j ∈ range nD, e j * GF (nQ + j) (nQ + a)
    have := he a ha
    --> this : vm nD e (fun i j => GF (nQ + i) (nQ + j)) a = r (nQ + a) - vm nQ (fun t => pw t / gV t * z t) GF (nQ + a)
    simp only [ite_self] at k
    --> k : ∑ x ∈ range (nQ + nD), cat nQ (fun t => pw t / gV t * z t) e x * GF x (nQ + a) = …
    simp only [vm, nB, k] at this ⊢; /-> this : ∑ x ∈ range nD, e x * GF (nQ + x) (nQ + a) = r (nQ + a) - ∑ x ∈ range nQ, pw x / gV x * z x * GF x (nQ + a)  ⊢ ∑ j ∈ range nQ, pw j / gV j * z j * GF j (nQ + a) + ∑ j ∈ range nD, e j * GF (nQ + j) (nQ + a) = r (nQ + a) -/ linarith
  refine le_trans ?_ (base_latent (d := d) K hg h0 hl (fun t ht => (hp t ht).le) hu hr)
  --> ⊢ … ≤ quad nP bA c + 1 / gam * (2 * ∑ b ∈ range nB, d b * r b - quad nB GF d) - ∑ t ∈ range nQ, pw t / gV t * (ov u t - vm nP c (fun i b => gS (pI i) b) t) ^ 2
  have S := rows H (cat nP c d)
  --> S : 0 ≤ quad nE bE (cat nP c d) + ∑ k ∈ range (nP + nY), rwt k * vm nE (cat nP c d) Rw k ^ 2
  have xy : ∀ k, vm nE (cat nP c d) XY k = y k := fun k => by
    --> k : ℕ  ⊢ vm nE (cat nP c d) XY k = y k
    unfold XY; rw [vm_mul, ← hy]
    --> ⊢ ∑ a ∈ range nD, vm nE (cat nP c d) Yt a * bX k a = ∑ a ∈ range nD, ov u (nQ + a) * bX k a
    refine sum_congr rfl fun a ha => congrArg (· * _) ?_
    --> a : ℕ;  ha : a ∈ range nD  ⊢ vm nE (cat nP c d) Yt a = ov u (nQ + a)
    have := (d2 a (mem_range.1 ha)).trans (hr _)
    --> this : vm nB d GF (nQ + a) = gam * ov u (nQ + a) + (1 - gam) * vm nP c (fun i b => gS (pI i) b) (nQ + a) - vm nP c GS (nQ + a)
    simp only [vm, Yt, ← mul_div_assoc, ← sum_div, nE, dot_cat, Nat.add_sub_cancel_left, mul_sub (c _), sum_sub_distrib, mul_left_comm (c _), ← mul_sum] at this ⊢
    --> this : ∑ j ∈ range nB, d j * GF j (nQ + a) = gam * ov u (nQ + a) + (1 - gam) * ∑ x ∈ range nP, c x * gS (pI x) (nQ + a) - ∑ j ∈ range nP, c j * GS j (nQ + a)
    --> ⊢ (∑ x ∈ range nP, c x * GS x (nQ + a) - (1 - gam) * ∑ i ∈ range nP, c i * gS (pI i) (nQ + a) + ∑ x ∈ range nB, d x * GF x (nQ + a)) / gam = ov u (nQ + a)
    rw [div_eq_iff hg.ne']; /-> ⊢ … + ∑ x ∈ range nB, d x * GF x (nQ + a) = ov u (nQ + a) * gam -/ linarith
  have q : quad nE bE (cat nP c d) = quad nP bA c + 1 / gam * (2 * ∑ b ∈ range nB, d b * r b - quad nB GF d) - ∑ t ∈ range nQ, pw t / gV t * z t ^ 2 := by
    have w : ∑ t ∈ range nQ, pw t / gV t * z t ^ 2 = ∑ t ∈ range nB, if t < nQ then pw t / gV t * z t ^ 2 else 0 := by rw [nB, sum_cat]; /-> ⊢ ∑ t ∈ range nQ, pw t / gV t * z t ^ 2 = ∑ j ∈ range nQ, pw j / gV j * z j ^ 2 + ∑ j ∈ range nD, 0 -/ simp
    unfold bE nE; rw [quad_cat]; simp only [Nat.add_sub_cancel_left, bG]
    --> ⊢ quad nP bA c + ∑ x ∈ range nB, d x * ∑ x_1 ∈ range nP, c x_1 * bK x x_1 + quad nB (fun i j => (GF i j * if j < nQ then -(1 / gam) else 1 / gam) + if i = j then if i < nQ then gV i / pw i else 0 else 0) d = …
    rw [quad_add, quad_diagonal, w, add_assoc, add_sub_assoc]; congr 1
    --> ⊢ … + (quad nB (fun i j => GF i j * …) d + ∑ i ∈ range nB, (if i < nQ then gV i / pw i else 0) * d i ^ 2) = … - ∑ t ∈ range nB, if t < nQ then pw t / gV t * z t ^ 2 else 0
    rw [quad_vm, quad_vm, mul_sum, ← sum_sub_distrib, mul_sum, ← sum_sub_distrib, ← sum_add_distrib, ← sum_add_distrib]
    --> ⊢ ∑ x ∈ range nB, (… + (vm nB d … x * d x + (if x < nQ then gV x / pw x else 0) * d x ^ 2)) = ∑ x ∈ range nB, (1 / gam * (2 * (d x * r x) - vm nB d GF x * d x) - if x < nQ then pw x / gV x * z x ^ 2 else 0)
    refine sum_congr rfl fun b hb => ?_
    --> b : ℕ;  hb : b ∈ range nB
    --> ⊢ d b * ∑ x ∈ range nP, c x * bK b x + (vm nB d … b * d b + (if b < nQ then gV b / pw b else 0) * d b ^ 2) = 1 / gam * (2 * (d b * r b) - vm nB d GF b * d b) - if b < nQ then pw b / gV b * z b ^ 2 else 0
    have k1 : ∑ j ∈ range nP, c j * bK b j = (if b < nQ then 2 / gam else 0) * (r b - gam * z b) := by
      simp only [bK, mul_left_comm (c _), ← mul_sum]; congr 1
      --> ⊢ ∑ i ∈ range nP, c i * (gS (pI i) b - GS i b) = r b - gam * z b
      simp only [hr, ← hz, vm, mul_sub (c _), sum_sub_distrib]; /-> ⊢ ∑ x ∈ range nP, c x * gS (pI x) b - ∑ x ∈ range nP, c x * GS x b = gam * ov u b + (1 - gam) * ∑ x ∈ range nP, c x * gS (pI x) b - ∑ j ∈ range nP, c j * GS j b - gam * (ov u b - ∑ x ∈ range nP, c x * gS (pI x) b) -/ ring
    have k2 : vm nB d (fun a b => GF a b * if b < nQ then -(1 / gam) else 1 / gam) b = vm nB d GF b * if b < nQ then -(1 / gam) else 1 / gam := by
      simp only [vm, sum_mul, mul_assoc]
    rw [k1, k2]
    --> ⊢ d b * ((if b < nQ then 2 / gam else 0) * (r b - gam * z b)) + ((vm nB d GF b * if b < nQ then -(1 / gam) else 1 / gam) * d b + …) = …
    split_ifs with h
    --> h : b < nQ
    --> ⊢ d b * (2 / gam * (r b - gam * z b)) + (vm nB d GF b * -(1 / gam) * d b + gV b / pw b * d b ^ 2) = … - pw b / gV b * z b ^ 2
    · have := hp b h; have : 0 < gV b := vol_pos (ga_pos _)
      rw [d1 b h]; field_simp; /-> ⊢ z b * (2 * (r b - z b * gam) + (-vm nB d GF b + z b * gam)) = z b * (2 * r b - vm nB d GF b - z b * gam) -/ ring
    --> h : ¬b < nQ  ⊢ d b * (0 * (r b - gam * z b)) + (vm nB d GF b * (1 / gam) * d b + 0 * d b ^ 2) = … - 0
    · obtain ⟨a, rfl⟩ := Nat.exists_eq_add_of_le (not_lt.1 h)
      --> a : ℕ;  hb : nQ + a ∈ range nB
      --> k1 : ∑ j ∈ range nP, c j * bK (nQ + a) j = (if nQ + a < nQ then 2 / gam else 0) * (r (nQ + a) - gam * z (nQ + a))
      --> k2 : vm nB d … (nQ + a) = vm nB d GF (nQ + a) * if nQ + a < nQ then -(1 / gam) else 1 / gam
      --> h : ¬nQ + a < nQ
      --> ⊢ d (nQ + a) * (0 * (r (nQ + a) - gam * z (nQ + a))) + (vm nB d GF (nQ + a) * (1 / gam) * d (nQ + a) + 0 * d (nQ + a) ^ 2) = 1 / gam * (2 * (d (nQ + a) * r (nQ + a)) - vm nB d GF (nQ + a) * d (nQ + a)) - 0
      rw [d2 a (by have := mem_range.1 hb; unfold nB at this; omega)]; /-> ⊢ … + (r (nQ + a) * (1 / gam) * d (nQ + a) + 0 * d (nQ + a) ^ 2) = 1 / gam * (2 * (d (nQ + a) * r (nQ + a)) - r (nQ + a) * d (nQ + a)) - 0 -/ ring
  rw [q, sum_range_add] at S
  --> S : 0 ≤ quad nP bA c + 1 / gam * (2 * ∑ b ∈ range nB, d b * r b - quad nB GF d) - ∑ t ∈ range nQ, pw t / gV t * z t ^ 2 + (∑ x ∈ range nP, rwt x * vm nE (cat nP c d) Rw x ^ 2 + ∑ x ∈ range nY, rwt (nP + x) * vm nE (cat nP c d) Rw (nP + x) ^ 2)
  have r1 : ∑ k ∈ range nP, rwt k * vm nE (cat nP c d) Rw k ^ 2 = 0 := sum_eq_zero fun k hk => by
    --> k : ℕ;  hk : k ∈ range nP  ⊢ rwt k * vm nE (cat nP c d) Rw k ^ 2 = 0
    have hk := mem_range.1 hk
    --> hk : k < nP
    rw [vm]; simp only [Rw, hk, if_true, mul_sub, sum_sub_distrib, vm_dot, xy]
    --> ⊢ rwt k * (∑ x ∈ range nY, y x * bC k x - ∑ x ∈ range nE, cat nP c d x * if x < nP then bL x k else 0) ^ 2 = 0
    rw [← hc k hk, nE, dot_cat]; /-> ⊢ rwt k * (vm nP c bL k - (∑ j ∈ range nP, c j * bL j k + ∑ j ∈ range nB, d j * 0)) ^ 2 = 0 -/ simp [vm]
  have r2 : ∑ k ∈ range nY, rwt (nP + k) * vm nE (cat nP c d) Rw (nP + k) ^ 2 = ∑ k ∈ range nY, -(bw k * y k ^ 2) :=
    sum_congr rfl fun k hk => by rw [← xy]; /-> k : ℕ;  hk : k ∈ range nY  ⊢ rwt (nP + k) * vm nE (cat nP c d) Rw (nP + k) ^ 2 = -(bw k * vm nE (cat nP c d) XY k ^ 2) -/ simp [vm, Rw, rwt]
  rw [r1, r2, sum_neg_distrib] at S
  --> S : 0 ≤ … + (0 + -∑ x ∈ range nY, bw x * y x ^ 2)
  simp only [hy, hz]; /-> ⊢ ∑ x ∈ range nY, bw x * y x ^ 2 ≤ … - ∑ x ∈ range nQ, pw x / gV x * z x ^ 2 -/ linarith

end W
end
end

-- Module Pair
def Pair.Facts : Prop :=
  (((0 : ℝ) ≤ (Numerics.«pnu»)) ∧ ((0 : ℝ) ≤ (Numerics.«pka»))) ∧
  (∀ «a» : ℕ, «a» < (5 : ℕ) → ((∑ «b» ∈ Finset.range (5 : ℕ), (if («b» = «a») then ((0 : ℝ)) else (Real.exp ((-(Numerics.«pnu»)) * (Numerics.«dist2» (Numerics.«nX» «a» (0 : ℕ)) (Numerics.«nX» «a» (1 : ℕ)) (Numerics.«nX» «a» (2 : ℕ)) (Numerics.«nX» «b» (0 : ℕ)) (Numerics.«nX» «b» (1 : ℕ)) (Numerics.«nX» «b» (2 : ℕ))))))) ≤ (Numerics.«pka»))) ∧
  True
section
/-! Two-electron integrals of the inverse of the short-range repulsion. -/
noncomputable section
namespace W
open QM Finset Numerics Real

def HasI {X : Type} [MeasureSpace X] (f : X → ℝ) (v : ℝ) : Prop := Integrable f ∧ ∫ x, f x = v
lemma HasI.sum {X : Type} [MeasureSpace X] {n : ℕ} {c v : ℕ → ℝ} {f : ℕ → X → ℝ} {g : X → ℝ}
    (h : ∀ i < n, HasI (f i) (v i)) (e : ∀ y, g y = ∑ i ∈ range n, c i * f i y) : HasI g (∑ i ∈ range n, c i * v i) := by
  obtain rfl := funext e
  --> e : ∀ (y : X), (fun x => ∑ i ∈ range n, c i * f i x) y = ∑ i ∈ range n, c i * f i y
  --> ⊢ HasI (fun x => ∑ i ∈ range n, c i * f i x) (∑ i ∈ range n, c i * v i)
  have k := fun i (hi : i ∈ range n) => (h i (mem_range.1 hi)).1.const_mul (c i)
  --> k : ∀ i ∈ range n, Integrable (fun x => c i * f i x) volume
  refine ⟨integrable_finsetSum _ k, ?_⟩
  --> ⊢ ∫ (x : X), (fun x => ∑ i ∈ range n, c i * f i x) x = ∑ i ∈ range n, c i * v i
  rw [integral_finsetSum _ k]
  --> ⊢ ∑ i ∈ range n, ∫ (a : X), c i * f i a = ∑ i ∈ range n, c i * v i
  exact sum_congr rfl fun i hi => by rw [integral_const_mul, (h i (mem_range.1 hi)).2]

lemma skew {a b : ℝ} (ha : 0 < a) (hb : 0 < b) (K : ℝ) (P : Space) {Q : Space → Space} (hQ : Continuous Q) :
    HasI (fun y : Config 2 => K * (G a P (y 0) * G b (Q (y 0)) (y 1))) (K * (vol a * vol b)) := by
  have i : Integrable (fun p : Space × Space => G a P p.1 * G b (Q p.1) p.2) (volume.prod volume) := by
    rw [integrable_prod_iff (Continuous.aestronglyMeasurable (by unfold G; /-> ⊢ Continuous fun p => rexp (-a * ‖p.1 - P‖ ^ 2) * rexp (-b * ‖p.2 - Q p.1‖ ^ 2) -/ fun_prop))]
    --> ⊢ (∀ᵐ (x : Space), Integrable (fun y => G a P (x, y).1 * G b (Q (x, y).1) (x, y).2) volume) ∧ Integrable (fun x => ∫ (y : Space), ‖G a P (x, y).1 * G b (Q (x, y).1) (x, y).2‖) volume
    refine ⟨.of_forall fun x => (G_trial (A := Q x) hb).integrable.const_mul (G a P x), ?_⟩
    --> ⊢ Integrable (fun x => ∫ (y : Space), ‖G a P (x, y).1 * G b (Q (x, y).1) (x, y).2‖) volume
    simp only [norm_mul, norm_of_nonneg (G_pos _).le, integral_const_mul, G_int hb]
    --> ⊢ Integrable (fun x => G a P x * vol b) volume
    exact (G_trial ha).integrable.mul_const _
  have m := volume_preserving_finTwoArrow Space
  --> m : MeasurePreserving (⇑MeasurableEquiv.finTwoArrow) volume volume
  refine ⟨(m.integrable_comp_of_integrable i).const_mul K, ?_⟩
  --> ⊢ ∫ (x : Config 2), (fun y => K * (G a P (y 0) * G b (Q (y 0)) (y 1))) x = K * (vol a * vol b)
  rw [integral_const_mul]; congr 1
  --> ⊢ ∫ (a_1 : Config 2), G a P (a_1 0) * G b (Q (a_1 0)) (a_1 1) = vol a * vol b
  refine (m.integral_comp' fun p : Space × Space => G a P p.1 * G b (Q p.1) p.2).trans ((integral_prod _ i).trans ?_)
  --> ⊢ ∫ (x : Space) (y : Space), G a P (x, y).1 * G b (Q (x, y).1) (x, y).2 = vol a * vol b
  simp only [integral_const_mul, G_int hb, integral_mul_const, G_int ha]

def ex2 (A B C u v K x y : ℝ) : ℝ := -A * x ^ 2 - B * y ^ 2 - 2 * C * x * y + 2 * u * x + 2 * v * y - K
lemma pr2_int {A B C : ℝ} (hB : 0 < B) (hD : 0 < A * B - C * C) (R : Space) (u v K : Fin 3 → ℝ) :
    HasI (fun y : Config 2 => exp (∑ d, ex2 A B C (u d) (v d) (K d) (y 0 d - R d) (y 1 d - R d))) (∏ d, pr2 A B C (u d) (v d) (K d)) := by
  have := skew (div_pos hD hB) hB (exp (∑ d, ((B * u d * u d + A * v d * v d - 2 * C * u d * v d) / (A * B - C * C) - K d)))
    (.toLp 2 fun d => R d + (B * u d - C * v d) / (A * B - C * C)) (Q := fun x => .toLp 2 fun d => R d + (v d - C * (x d - R d)) / B) (by fun_prop)
  convert this using 1
  --> ⊢ … = fun y => rexp (∑ d, ((B * u d * u d + A * v d * v d - 2 * C * u d * v d) / (A * B - C * C) - K d)) * (G ((A * B - C * C) / B) (WithLp.toLp 2 fun d => R.ofLp d + (B * u d - C * v d) / (A * B - C * C)) (y 0) * G B (WithLp.toLp 2 fun d => R.ofLp d + (v d - C * ((y 0).ofLp d - R.ofLp d)) / B) (y 1))
  · funext y
    --> y : Config 2
    --> ⊢ rexp (∑ d, ex2 A B C (u d) (v d) (K d) ((y 0).ofLp d - R.ofLp d) ((y 1).ofLp d - R.ofLp d)) = rexp (∑ d, ((B * u d * u d + A * v d * v d - 2 * C * u d * v d) / (A * B - C * C) - K d)) * (G ((A * B - C * C) / B) (WithLp.toLp 2 fun d => R.ofLp d + (B * u d - C * v d) / (A * B - C * C)) (y 0) * G B (WithLp.toLp 2 fun d => R.ofLp d + (v d - C * ((y 0).ofLp d - R.ofLp d)) / B) (y 1))
    simp only [G, ← exp_add, EuclideanSpace.real_norm_sq_eq, mul_sum, ← sum_add_distrib]
    --> ⊢ rexp (∑ x, ex2 A B C (u x) (v x) (K x) ((y 0).ofLp x - R.ofLp x) ((y 1).ofLp x - R.ofLp x)) = rexp (∑ x, ((B * u x * u x + A * v x * v x - 2 * C * u x * v x) / (A * B - C * C) - K x + (-((A * B - C * C) / B) * (y 0 - WithLp.toLp 2 …).ofLp x ^ 2 + -B * (y 1 - WithLp.toLp 2 …).ofLp x ^ 2)))
    congr 1; refine sum_congr rfl fun d _ => ?_
    --> d : Fin 3;  x✝ : d ∈ univ
    --> ⊢ ex2 A B C (u d) (v d) (K d) ((y 0).ofLp d - R.ofLp d) ((y 1).ofLp d - R.ofLp d) = (B * u d * u d + A * v d * v d - 2 * C * u d * v d) / (A * B - C * C) - K d + (-((A * B - C * C) / B) * … d ^ 2 + -B * … d ^ 2)
    simp only [ex2, PiLp.sub_apply]
    --> ⊢ -A * ((y 0).ofLp d - R.ofLp d) ^ 2 - B * ((y 1).ofLp d - R.ofLp d) ^ 2 - 2 * C * ((y 0).ofLp d - R.ofLp d) * ((y 1).ofLp d - R.ofLp d) + 2 * u d * ((y 0).ofLp d - R.ofLp d) + 2 * v d * ((y 1).ofLp d - R.ofLp d) - K d = … + (-((A * B - C * C) / B) * ((y 0).ofLp d - (R.ofLp d + …)) ^ 2 + -B * ((y 1).ofLp d - (R.ofLp d + …)) ^ 2)
    obtain ⟨D, e⟩ : ∃ D, A * B - C * C = D := ⟨_, rfl⟩
    rw [e] at hD ⊢
    --> hD : 0 < D
    --> ⊢ … = … / D - K d + (-(D / B) * ((y 0).ofLp d - (R.ofLp d + (B * u d - C * v d) / D)) ^ 2 + …)
    obtain rfl : A = (D + C * C) / B := by rw [← e]; field_simp; /-> ⊢ A * B = A * B - C ^ 2 + C ^ 2 -/ ring
    --> ⊢ -((D + C * C) / B) * ((y 0).ofLp d - R.ofLp d) ^ 2 - B * ((y 1).ofLp d - R.ofLp d) ^ 2 - … + 2 * u d * ((y 0).ofLp d - R.ofLp d) + 2 * v d * ((y 1).ofLp d - R.ofLp d) - K d = (B * u d * u d + (D + C * C) / B * v d * v d - 2 * C * u d * v d) / D - K d + …
    field_simp; ring
  --> ⊢ ∏ d, pr2 A B C (u d) (v d) (K d) = rexp (∑ d, ((B * u d * u d + A * v d * v d - 2 * C * u d * v d) / (A * B - C * C) - K d)) * (vol ((A * B - C * C) / B) * vol B)
  · simp only [pr2, prod_mul_distrib, exp_sum, prod_const, card_univ, Fintype.card_fin]
    --> ⊢ √(π * π / (A * B - C * C)) ^ 3 * ∏ x, rexp ((B * u x * u x + A * v x * v x - 2 * C * u x * v x) / (A * B - C * C) - K x) = (∏ x, rexp ((B * u x * u x + A * v x * v x - 2 * C * u x * v x) / (A * B - C * C) - K x)) * (vol ((A * B - C * C) / B) * vol B)
    rw [mul_comm, vol_eq (div_pos hD hB), vol_eq hB, ← mul_pow, ← sqrt_mul (by positivity)]
    --> ⊢ … * √(π * π / (A * B - C * C)) ^ 3 = (∏ x, rexp ((B * u x * u x + A * v x * v x - 2 * C * u x * v x) / (A * B - C * C) - K x)) * √(π / ((A * B - C * C) / B) * (π / B)) ^ 3
    congr 3; generalize A * B - C * C = D at *; field_simp

lemma pr1_int {t n a b c d : ℝ} (ha : t < a ∧ n < a) (hb : t < b ∧ n < b) (hc : t < c ∧ n < c) (hd : t < d ∧ n < d) (R X Y Z V : Space) :
    HasI (fun y : Config 2 => G a (R + X) (y 0) * (G b (R + Y) (y 0) * (G c (R + Z) (y 1) * (G d (R + V) (y 1) *
      (exp (t * ‖y 0 - y 1‖ ^ 2) * exp (n * ‖y 0 + y 1 - (R + R)‖ ^ 2))))))
      (pr1 t n a (X 0) b (Y 0) c (Z 0) d (V 0) * pr1 t n a (X 1) b (Y 1) c (Z 1) d (V 1) * pr1 t n a (X 2) b (Y 2) c (Z 2) d (V 2)) := by
  obtain ⟨a1, a2⟩ := ha; obtain ⟨b1, b2⟩ := hb; obtain ⟨c1, c2⟩ := hc; obtain ⟨d1, d2⟩ := hd
  --> a1 : t < a;  a2 : n < a;  b1 : t < b;  b2 : n < b;  c1 : t < c;  c2 : n < c;  d1 : t < d;  d2 : n < d
  have := pr2_int (A := a + b - t - n) (B := c + d - t - n) (C := t - n) (by linarith)
    (by linarith [mul_pos (show 0 < a + b - 2 * t by linarith) (show 0 < c + d - 2 * n by linarith),
      mul_pos (show 0 < a + b - 2 * n by linarith) (show 0 < c + d - 2 * t by linarith)]) R
    (fun k => a * X k + b * Y k) (fun k => c * Z k + d * V k) (fun k => a * X k * X k + b * Y k * Y k + c * Z k * Z k + d * V k * V k)
  rw [Fin.prod_univ_three] at this
  simp only [pr1]
  convert this using 1
  --> ⊢ … = fun y => rexp (∑ d_1, ex2 (a + b - t - n) (c + d - t - n) (t - n) (a * X.ofLp d_1 + b * Y.ofLp d_1) (c * Z.ofLp d_1 + d * V.ofLp d_1) (a * X.ofLp d_1 * X.ofLp d_1 + b * Y.ofLp d_1 * Y.ofLp d_1 + c * Z.ofLp d_1 * Z.ofLp d_1 + d * V.ofLp d_1 * V.ofLp d_1) ((y 0).ofLp d_1 - R.ofLp d_1) ((y 1).ofLp d_1 - R.ofLp d_1))
  funext y
  --> y : Config 2  ⊢ (long)
  simp only [G, ← exp_add, EuclideanSpace.real_norm_sq_eq, mul_sum, ← sum_add_distrib]
  congr 1; refine sum_congr rfl fun d _ => ?_
  --> d1 : t < d✝;  d2 : n < d✝;  d : Fin 3;  x✝ : d ∈ univ  ⊢ (long)
  simp only [ex2, PiLp.sub_apply, PiLp.add_apply]; ring

def shr (A : ℕ) (x y : Space) : ℝ := 1 + pka * exp (pnu * ‖x + y - (nR A + nR A)‖ ^ 2)
def Ker (A : ℕ) (x y : Space) : ℝ := -gsum 3 (‖x - y‖ ^ 2) * shr A x y
lemma shr_ge (H : Pair.Facts) (A x y) : 1 ≤ shr A x y := le_add_of_nonneg_right (mul_nonneg H.1.2 (exp_pos _).le)
lemma Ker_ge (R : Rad.Facts) (H : Pair.Facts) (A x y) : -gsum 3 0 ≤ Ker A x y :=
  (neg_le_neg (gsum_anti R (by omega) (sq_nonneg _))).trans (le_mul_of_one_le_right (g3_neg R (sq_nonneg _)).le (shr_ge H A x y))
lemma Ker_pos (R : Rad.Facts) (H : Pair.Facts) (A x y) : 0 < Ker A x y := (g3_neg R le_rfl).trans_le (Ker_ge R H A x y)
lemma Ker_slow (R : Rad.Facts) (H : Pair.Facts) (A) {N : ℕ} (i j : Fin N) : Slow fun x : Config N => 1 / Ker A (x i) (x j) :=
  .of_bounded (by unfold Ker shr gsum; fun_prop) (1 / -gsum 3 0) fun x => by
    --> ⊢ |1 / Ker A (x i) (x j)| ≤ 1 / -gsum 3 0
    rw [abs_of_pos (one_div_pos.2 (Ker_pos R H _ _ _))]; /-> ⊢ 1 / Ker A (x i) (x j) ≤ 1 / -gsum 3 0 -/ exact one_div_le_one_div_of_le (g3_neg R le_rfl) (Ker_ge R H _ _ _)
lemma Ker_sum (A x y) : Ker A x y = ∑ k ∈ range nK, kco k * (exp (-ra 3 (k / 2) * ‖x - y‖ ^ 2) * exp (knu k * ‖x + y - (nR A + nR A)‖ ^ 2)) := by
  refine Eq.trans ?_ (sum_range_div_mod (rn 3) 2 fun t m => -rc 3 t * (if m = 0 then 1 else pka) *
    (exp (-ra 3 t * ‖x - y‖ ^ 2) * exp ((if m = 0 then 0 else pnu) * ‖x + y - (nR A + nR A)‖ ^ 2))).symm
  --> ⊢ Ker A x y = ∑ i ∈ range (rn 3), ∑ j ∈ range 2, (-rc 3 i * if j = 0 then 1 else pka) * (rexp (-ra 3 i * ‖x - y‖ ^ 2) * rexp ((if j = 0 then 0 else pnu) * ‖x + y - (nR A + nR A)‖ ^ 2))
  rw [Ker, gsum, ← sum_neg_distrib, sum_mul]
  --> ⊢ ∑ i ∈ range (rn 3), -(rc 3 i * rexp (-ra 3 i * ‖x - y‖ ^ 2)) * shr A x y = …
  exact sum_congr rfl fun t _ => by simp [sum_range_succ, shr]; /-> t : ℕ;  x✝ : t ∈ range (rn 3)  ⊢ -(rc 3 t * rexp (-(ra 3 t * ‖x - y‖ ^ 2)) * (1 + pka * rexp (pnu * ‖x + y - (nR A + nR A)‖ ^ 2))) = -(rc 3 t * rexp (-(ra 3 t * ‖x - y‖ ^ 2))) + -(rc 3 t * pka * (rexp (-(ra 3 t * ‖x - y‖ ^ 2)) * rexp (pnu * ‖x + y - (nR A + nR A)‖ ^ 2))) -/ ring

lemma share (R : Rad.Facts) (H : Pair.Facts) (x y : Space) : ∑ A ∈ range 5, 1 / Ker A x y ≤ 1 / -gsum 3 (‖x - y‖ ^ 2) := by
  simp only [Ker, ← one_div_mul_one_div, ← mul_sum]
  --> ⊢ 1 / -gsum 3 (‖x - y‖ ^ 2) * ∑ i ∈ range 5, 1 / shr i x y ≤ 1 / -gsum 3 (‖x - y‖ ^ 2)
  refine mul_le_of_le_one_right (one_div_pos.2 (g3_neg R (sq_nonneg _))).le ?_
  --> ⊢ ∑ i ∈ range 5, 1 / shr i x y ≤ 1
  let e (A : ℕ) := exp (-(pnu / 2) * ‖x + y - (nR A + nR A)‖ ^ 2)
  have p : 0 < ∑ A ∈ range 5, e A := sum_pos (fun _ _ => exp_pos _) ⟨0, by simp⟩
  refine le_trans (sum_le_sum (g := fun A => e A / ∑ A ∈ range 5, e A) fun A hA => ?_) (by rw [← sum_div, div_self p.ne'])
  --> A : ℕ;  hA : A ∈ range 5  ⊢ 1 / shr A x y ≤ e A / ∑ A ∈ range 5, e A
  rw [div_le_div_iff₀ (one_pos.trans_le (shr_ge H _ _ _)) p, one_mul, shr]
  --> ⊢ ∑ A ∈ range 5, e A ≤ e A * (1 + pka * rexp (pnu * ‖x + y - (nR A + nR A)‖ ^ 2))
  have h := H.2.1 A (mem_range.1 hA)
  --> h : (∑ b ∈ range 5, if b = A then 0 else rexp (-pnu * dist2 (nX A 0) (nX A 1) (nX A 2) (nX b 0) (nX b 1) (nX b 2))) ≤ pka
  refine le_trans ?_ (mul_le_mul_of_nonneg_left (add_le_add le_rfl (mul_le_mul_of_nonneg_right h (exp_pos _).le)) (exp_pos _).le)
  --> ⊢ ∑ A ∈ range 5, e A ≤ e A * (1 + (∑ b ∈ range 5, if b = A then 0 else rexp (-pnu * dist2 (nX A 0) (nX A 1) (nX A 2) (nX b 0) (nX b 1) (nX b 2))) * …)
  have o : (1 : ℝ) = ∑ B ∈ range 5, if B = A then 1 else 0 := by simp [mem_range.1 hA]
  rw [sum_mul]; nth_rw 1 [o]; rw [← sum_add_distrib, mul_sum]
  --> ⊢ ∑ A ∈ range 5, e A ≤ ∑ i ∈ range 5, e A * ((if i = A then 1 else 0) + (if i = A then 0 else rexp (-pnu * dist2 (nX A 0) (nX A 1) (nX A 2) (nX i 0) (nX i 1) (nX i 2))) * …)
  refine sum_le_sum fun B _ => ?_
  --> B : ℕ;  x✝ : B ∈ range 5
  --> ⊢ e B ≤ e A * ((if B = A then 1 else 0) + (if B = A then 0 else rexp (-pnu * dist2 (nX A 0) (nX A 1) (nX A 2) (nX B 0) (nX B 1) (nX B 2))) * …)
  split_ifs with k
  --> k : B = A  ⊢ e B ≤ e A * (1 + 0 * rexp (pnu * ‖x + y - (nR A + nR A)‖ ^ 2))
  · simp [k, e]
  --> k : ¬B = A  ⊢ e B ≤ e A * (0 + … * …)
  · simp only [e, zero_add, ← exp_add, exp_le_exp]
    --> ⊢ -(pnu / 2) * ‖x + y - (nR B + nR B)‖ ^ 2 ≤ -(pnu / 2) * ‖x + y - (nR A + nR A)‖ ^ 2 + (-pnu * … + pnu * ‖x + y - (nR A + nR A)‖ ^ 2)
    have := mul_nonneg H.1.1 (sq_nonneg ‖x + y - (nR A + nR B)‖)
    --> this : 0 ≤ pnu * ‖x + y - (nR A + nR B)‖ ^ 2
    simp only [nsq, dist2, sqr, PiLp.add_apply, nR, Matrix.cons_val] at this ⊢
    --> this : 0 ≤ pnu * ((x.ofLp 0 + y.ofLp 0 - (nX A 0 + nX B 0)) * (x.ofLp 0 + y.ofLp 0 - (nX A 0 + nX B 0)) + (x.ofLp 1 + y.ofLp 1 - (nX A 1 + nX B 1)) * (x.ofLp 1 + y.ofLp 1 - (nX A 1 + nX B 1)) + (x.ofLp 2 + y.ofLp 2 - (nX A 2 + nX B 2)) * (x.ofLp 2 + y.ofLp 2 - (nX A 2 + nX B 2)))
    --> ⊢ (long)
    linarith

lemma pair_dual {N : ℕ} {K : Config 2 → ℝ} {F : ℕ → Config 2 → ℝ} {O E : ℕ → ℕ → ℝ} (hK : ∀ y, 0 < K y) (hw : Weight fun y => 1 / K y)
    (hF : ∀ i, Trial (F i)) (hO : ∀ i j, HasI (fun y => K y * (F i y * F j y)) (O i j)) {u : Config 2 → ℝ} (hu : Test u) :
    quad N (fun i j => 2 * E i j - ∑ k ∈ range N, (∑ l ∈ range N, E i l * O k l) * E j k) (fun i => ∫ y, F i y * u y) ≤ ∫ y, 1 / K y * u y ^ 2 := by
  rw [quad_sub, quad_mul, quad_rows, quad_vm]
  --> ⊢ (2 * ∑ j ∈ range N, vm N (fun i => ∫ (y : Config 2), F i y * u y) E j * ∫ (y : Config 2), F j y * u y) - ∑ k ∈ range N, vm N (fun i => ∫ (y : Config 2), F i y * u y) (fun i k => ∑ l ∈ range N, E i l * O k l) k * vm N (fun i => ∫ (y : Config 2), F i y * u y) E k ≤ ∫ (y : Config 2), 1 / K y * u y ^ 2
  simp only [vm_mul]
  --> ⊢ … - ∑ x ∈ range N, (∑ a ∈ range N, vm N … E a * O x a) * vm N … E x ≤ ∫ (y : Config 2), 1 / K y * u y ^ 2
  generalize vm N (fun i => ∫ y, F i y * u y) E = d
  --> d : ℕ → ℝ
  --> ⊢ (2 * ∑ j ∈ range N, d j * ∫ (y : Config 2), F j y * u y) - ∑ x ∈ range N, (∑ a ∈ range N, d a * O x a) * d x ≤ ∫ (y : Config 2), 1 / K y * u y ^ 2
  have a : HasI (fun y => (∑ i ∈ range N, d i * F i y) * u y) _ :=
    HasI.sum (n := N) (c := d) (f := fun i y => F i y * u y) (fun i _ => ⟨by have := hF i; fun_prop, rfl⟩) fun y => by simp only [sum_mul, mul_assoc]
  --> a : HasI (fun y => (∑ i ∈ range N, d i * F i y) * u y) (∑ i ∈ range N, d i * ∫ (x : Config 2), (fun y => F i y * u y) x)
  have b : HasI (fun y => (∑ i ∈ range N, d i * F i y) * ((∑ i ∈ range N, d i * F i y) * K y)) _ :=
    HasI.sum (n := N) (c := d) (f := fun k y => F k y * ((∑ i ∈ range N, d i * F i y) * K y))
      (fun k _ => HasI.sum (n := N) (c := d) (fun l _ => hO k l) fun y => by
        --> k : ℕ;  x✝ : k < N;  y : Config 2
        --> ⊢ F k y * ((∑ i ∈ range N, d i * F i y) * K y) = ∑ i ∈ range N, d i * (K y * (F k y * F i y))
        rw [sum_mul, mul_sum]; exact sum_congr rfl fun _ _ => by ring) fun y => by rw [sum_mul]; /-> y : Config 2  ⊢ ∑ i ∈ range N, d i * F i y * ((∑ i ∈ range N, d i * F i y) * K y) = ∑ i ∈ range N, d i * (F i y * ((∑ i ∈ range N, d i * F i y) * K y)) -/ simp only [mul_assoc]
  --> b : HasI (fun y => (∑ i ∈ range N, d i * F i y) * ((∑ i ∈ range N, d i * F i y) * K y)) (∑ i ∈ range N, d i * ∑ i_1 ∈ range N, d i_1 * O i i_1)
  simp only [mul_comm (∑ _ ∈ range N, _) (d _)]
  --> ⊢ … - ∑ x ∈ range N, d x * ∑ a ∈ range N, d a * O x a ≤ ∫ (y : Config 2), 1 / K y * u y ^ 2
  rw [← a.2, ← b.2, ← integral_const_mul, ← integral_sub (a.1.const_mul 2) b.1]
  --> ⊢ ∫ (a : Config 2), 2 * ((∑ i ∈ range N, d i * F i a) * u a) - (∑ i ∈ range N, d i * F i a) * ((∑ i ∈ range N, d i * F i a) * K a) ≤ ∫ (y : Config 2), 1 / K y * u y ^ 2
  refine integral_mono ((a.1.const_mul 2).sub b.1) (hw.mul_rapid (by fun_prop)).integrable fun y => ?_
  --> y : Config 2
  --> ⊢ 2 * ((∑ i ∈ range N, d i * F i y) * u y) - (∑ i ∈ range N, d i * F i y) * ((∑ i ∈ range N, d i * F i y) * K y) ≤ 1 / K y * u y ^ 2
  simp only []
  generalize ∑ i ∈ range N, d i * F i y = f
  --> f : ℝ  ⊢ 2 * (f * u y) - f * (f * K y) ≤ 1 / K y * u y ^ 2
  rw [one_div_mul_eq_div, le_div_iff₀ (hK y)]; /-> ⊢ (2 * (f * u y) - f * (f * K y)) * K y ≤ u y ^ 2 -/ nlinarith [sq_nonneg (u y - f * K y)]

def df (a : ℕ) : Space → ℝ := gf (nQ + a)
@[fun_prop] lemma df_trial (a) : Trial (df a) := gf_trial _
def rho (ψ : Config 34 → ℝ) (f g : Space → ℝ) : ℝ := ∑ s ∈ range 2, spinRdm₁ 17 ψ s f g
def trM (ψ : Config 34 → ℝ) (M : ℕ → ℕ → ℝ) : ℝ := ∑ a ∈ range nD, ∑ b ∈ range nD, M a b * rho ψ (df a) (df b)
def pairs (ψ : Config 34 → ℝ) (A : ℕ) : ℝ := ∑ i, ∑ j ∈ Iio i, ∫ x, 1 / Ker A (x i) (x j) * ψ x ^ 2
lemma trM_sum (ψ) (n : ℕ) (M : ℕ → ℕ → ℕ → ℝ) : trM ψ (fun a b => ∑ k ∈ range n, M k a b) = ∑ k ∈ range n, trM ψ (M k) := by
  simp only [trM, sum_mul]
  --> ⊢ ∑ x ∈ range nD, ∑ x_1 ∈ range nD, ∑ i ∈ range n, M i x x_1 * rho ψ (df x) (df x_1) = ∑ k ∈ range n, ∑ a ∈ range nD, ∑ b ∈ range nD, M k a b * rho ψ (df a) (df b)
  exact (sum_congr rfl fun _ _ => sum_comm).trans sum_comm

lemma rho_lin {ψ : Config 34 → ℝ} (hP : Pauli 17 ψ) (hψ : Test ψ) (n : ℕ) (u U : ℕ → ℕ → ℝ) :
    ∑ p ∈ range n, ∑ r ∈ range n, u p r * rho ψ (lin nD (U · p) df) (lin nD (U · r) df) =
      trM ψ fun a b => ∑ p ∈ range n, U a p * ∑ r ∈ range n, u p r * U b r := by
  simp only [mul_sum, trM_sum]
  --> ⊢ … = ∑ x ∈ range n, ∑ k ∈ range n, trM ψ fun a b => U a x * (u x k * U b k)
  refine sum_congr rfl fun p _ => sum_congr rfl fun r _ => ?_
  --> p : ℕ;  x✝¹ : p ∈ range n;  r : ℕ;  x✝ : r ∈ range n  ⊢ … = trM ψ fun a b => U a p * (u p r * U b r)
  have k : ∀ s, spinRdm₁ 17 ψ s (lin nD (U · p) df) (lin nD (U · r) df) =
      ∑ a ∈ range nD, ∑ b ∈ range nD, U a p * (U b r * spinRdm₁ 17 ψ s (df a) (df b)) := fun s => by
    --> s : ℕ
    --> ⊢ spinRdm₁ 17 ψ s (lin nD (fun x => U x p) df) (lin nD (fun x => U x r) df) = ∑ a ∈ range nD, ∑ b ∈ range nD, U a p * (U b r * spinRdm₁ 17 ψ s (df a) (df b))
    rw [← Fock.inner_destroy₁ s hP hψ.rapid (lin_trial df_trial).rapid (lin_trial df_trial).rapid]
    --> ⊢ inner ℝ ((Fock.destroy s (lin nD (fun x => U x p) df)) (Fock.embed 17 ψ)) ((Fock.destroy s (lin nD (fun x => U x r) df)) (Fock.embed 17 ψ)) = …
    unfold lin
    --> ⊢ inner ℝ ((Fock.destroy s fun x => ∑ i ∈ range nD, (fun x => U x p) i * df i x) (Fock.embed 17 ψ)) ((Fock.destroy s fun x => ∑ i ∈ range nD, (fun x => U x r) i * df i x) (Fock.embed 17 ψ)) = …
    rw [Fock.destroy_sum s _ fun a _ => (df_trial a).rapid, Fock.destroy_sum s _ fun a _ => (df_trial a).rapid, sum_inner]
    --> ⊢ ∑ i ∈ range nD, inner ℝ (U i p • (Fock.destroy s (df i)) (Fock.embed 17 ψ)) (∑ a ∈ range nD, U a r • (Fock.destroy s (df a)) (Fock.embed 17 ψ)) = …
    refine sum_congr rfl fun a _ => ?_
    --> a : ℕ;  x✝ : a ∈ range nD
    --> ⊢ inner ℝ (U a p • …) (∑ a ∈ range nD, U a r • (Fock.destroy s (df a)) (Fock.embed 17 ψ)) = …
    rw [inner_sum]
    --> ⊢ ∑ i ∈ range nD, inner ℝ … (U i r • (Fock.destroy s (df i)) (Fock.embed 17 ψ)) = …
    exact sum_congr rfl fun b _ => by
      --> b : ℕ;  x✝ : b ∈ range nD  ⊢ inner ℝ … (U b r • (Fock.destroy s (df b)) (Fock.embed 17 ψ)) = …
      rw [real_inner_smul_left, real_inner_smul_right, Fock.inner_destroy₁ s hP hψ.rapid (df_trial a).rapid (df_trial b).rapid]
  simp only [trM, rho, sum_range_succ, sum_range_zero, zero_add, k, ← sum_add_distrib, mul_sum]
  --> ⊢ ∑ x ∈ range nD, ∑ i ∈ range nD, u p r * (U x p * (U i r * spinRdm₁ 17 ψ 0 (df x) (df i)) + U x p * (U i r * spinRdm₁ 17 ψ 1 (df x) (df i))) = ∑ x ∈ range nD, ∑ x_1 ∈ range nD, U x p * (u p r * U x_1 r) * (spinRdm₁ 17 ψ 0 (df x) (df x_1) + spinRdm₁ 17 ψ 1 (df x) (df x_1))
  exact sum_congr rfl fun _ _ => sum_congr rfl fun _ _ => by ring

end W
end
end

-- Module CoreA
def CoreA.Facts : Prop :=
  (∀ «A» : ℕ, «A» < (1 : ℕ) → (∀ «j» : ℕ, «j» < (Numerics.«cAm») → (∀ «d» : ℕ, «d» < (3 : ℕ) → (((Numerics.«cAI» «A» «j») < (Numerics.«nD»)) ∧ (((Numerics.«ga» (Numerics.«nQ» + (Numerics.«cAI» «A» «j»))) = (Numerics.«cAa» (Numerics.«cAx» «j» «d»))) ∧ (((Numerics.«gat» … (the rest restates the numerics in Lean)
section
/-! A one-body bound on the repulsion near some atoms. -/
noncomputable section
namespace W
open QM Finset Numerics Real

lemma coreA (R : Rad.Facts) (P : Pair.Facts) (H : CoreA.Facts) {A : ℕ} (hA : A < 1) {ψ : Config 34 → ℝ} (hP : Pauli 17 ψ) (hψ : Test ψ)
    (h1 : ∫ x, ψ x ^ 2 = 1) : 0 ≤ pairs ψ (0 + A) + trM ψ (cAH A) + cAC := by
  obtain ⟨hI, hk, ho, hQ, hT, hS, hM, -⟩ := H
  --> hI : ∀ A < 1, ∀ j < cAm, ∀ d < 3, cAI A j < nD ∧ ga (nQ + cAI A j) = cAa (cAx j d) ∧ gat (nQ + cAI A j) = 0 + A ∧ goff (nQ + cAI A j) d = cAo (cAx j d)
  --> hk : ∀ k < nK, ∀ j < cAm, -ra 3 (k / 2) < cAa (cAx j 0) ∧ knu k < cAa (cAx j 0)
  --> ho : ∀ A < 1, psd (2 * cAn) fun p q => dlt p q - dlt (p % 2) (q % 2) * ∑ i ∈ range cAm, ∑ j ∈ range cAm, cAU (p / 2) i * gS (nQ + cAI A i) (nQ + cAI A j) * cAU (q / 2) j
  --> hQ : psd (cAn * cAn) fun i j => cAQ (i / cAn) (i % cAn) (j / cAn) (j % cAn)
  --> hT : psd (cAn * cAn) fun i j => cAT (i / cAn) (i % cAn) (j / cAn) (j % cAn)
  --> hS : psd (cAn * cAn) fun i j => cAS (i / cAn) (i % cAn) (j / cAn) (j % cAn)
  --> hM : psd (cAn * cAn) fun i j => cAM i j - (cAW (i / cAn) (i % cAn) (j / cAn) (j % cAn) + cAW (i % cAn) (i / cAn) (j % cAn) (j / cAn))
  obtain ⟨g, hg⟩ : ∃ g : ℕ → Space → ℝ, ∀ j, g j = gf (nQ + cAI A j) := ⟨_, fun _ => rfl⟩
  obtain ⟨f, hf⟩ : ∃ f : ℕ → Space → ℝ, ∀ p, f p = lin cAm (cAU p) g := ⟨_, fun _ => rfl⟩
  have tg : ∀ j, Trial (g j) := fun j => hg j ▸ gf_trial _
  have tf : ∀ p, Trial (f p) := fun p => hf p ▸ lin_trial tg
  have eg : ∀ j < cAm, g j = G (cAa (cAx j 0)) (nR (0 + A) + !₂[cAo (cAx j 0), cAo (cAx j 1), cAo (cAx j 2)]) := fun j hj => by
    --> j : ℕ;  hj : j < cAm
    --> ⊢ g j = G (cAa (cAx j 0)) (nR (0 + A) + !₂[cAo (cAx j 0), cAo (cAx j 1), cAo (cAx j 2)])
    have k := hI A hA j hj
    --> k : ∀ d < 3, cAI A j < nD ∧ ga (nQ + cAI A j) = cAa (cAx j d) ∧ gat (nQ + cAI A j) = 0 + A ∧ goff (nQ + cAI A j) d = cAo (cAx j d)
    rw [hg, gf, (k 0 (by omega)).2.1]; congr 1
    --> ⊢ gC (nQ + cAI A j) = nR (0 + A) + !₂[cAo (cAx j 0), cAo (cAx j 1), cAo (cAx j 2)]
    simp only [gC, gc, (k 0 (by omega)).2.2, (k 1 (by omega)).2.2.2, (k 2 (by omega)).2.2.2]
    --> ⊢ !₂[nX (0 + A) 0 + cAo (cAx j 0), nX (0 + A) 1 + cAo (cAx j 1), nX (0 + A) 2 + cAo (cAx j 2)] = …
    ext d; /-> d : Fin 3  ⊢ ….ofLp d = (nR (0 + A) + …).ofLp d -/ fin_cases d <;> rfl
  have ea : ∀ j < cAm, cAa (cAx j 1) = cAa (cAx j 0) ∧ cAa (cAx j 2) = cAa (cAx j 0) := fun j hj => by
    --> j : ℕ;  hj : j < cAm  ⊢ cAa (cAx j 1) = cAa (cAx j 0) ∧ cAa (cAx j 2) = cAa (cAx j 0)
    have k := fun d hd => (hI A hA j hj d hd).2.1
    --> k : ∀ d < 3, ga (nQ + cAI A j) = cAa (cAx j d)
    exact ⟨(k 1 (by omega)).symm.trans (k 0 (by omega)), (k 2 (by omega)).symm.trans (k 0 (by omega))⟩
  have i0 : ∀ i < cAm, ∀ j ≤ i, ∀ k < cAm, ∀ l ≤ k,
      HasI (fun y : Config 2 => g i (y 0) * (g j (y 0) * (g k (y 1) * (g l (y 1) * Ker (0 + A) (y 0) (y 1))))) (cA0 i j k l) := by
    intro i hi j ji k hk' l lk
    --> i : ℕ;  hi : i < cAm;  j : ℕ;  ji : j ≤ i;  k : ℕ;  hk' : k < cAm;  l : ℕ;  lk : l ≤ k
    have hj := ji.trans_lt hi; have hl := lk.trans_lt hk'
    --> hj : j < cAm;  hl : l < cAm
    rw [cA0, if_pos ⟨ji, lk⟩, eg i hi, eg j hj, eg k hk', eg l hl]
    simp only [cAt, ea i hi, ea j hj, ea k hk', ea l hl]
    refine HasI.sum (fun t ht => pr1_int (hk t ht i hi) (hk t ht j hj) (hk t ht k hk') (hk t ht l hl) (nR (0 + A))
      !₂[cAo (cAx i 0), cAo (cAx i 1), cAo (cAx i 2)] !₂[cAo (cAx j 0), cAo (cAx j 1), cAo (cAx j 2)]
      !₂[cAo (cAx k 0), cAo (cAx k 1), cAo (cAx k 2)] !₂[cAo (cAx l 0), cAo (cAx l 1), cAo (cAx l 2)]) fun y => ?_
    --> y : Config 2  ⊢ (long)
    simp only [Ker_sum, mul_sum]; exact sum_congr rfl fun _ _ => by ring
  have i1 : ∀ s, ∀ i < cAm, ∀ j ≤ i, ∀ k < cAm,
      HasI (fun y : Config 2 => g i (y 0) * (g j (y 0) * (g k (y 1) * (f s (y 1) * Ker (0 + A) (y 0) (y 1))))) (cA1 s i j k) := by
    intro s i hi j ji k hk
    --> s i : ℕ;  hi : i < cAm;  j : ℕ;  ji : j ≤ i;  k : ℕ;  hk : k < cAm
    rw [cA1, if_pos ji]
    --> ⊢ HasI … (∑ l ∈ range cAm, cAU s l * if l ≤ k then cA0 i j k l else cA0 i j l k)
    refine HasI.sum (f := fun l y => g i (y 0) * (g j (y 0) * (g k (y 1) * (g l (y 1) * Ker (0 + A) (y 0) (y 1))))) (fun l hl => ?_) fun y => ?_
    --> l : ℕ;  hl : l < cAm
    --> ⊢ HasI (fun y => g i (y 0) * (g j (y 0) * (g k (y 1) * (g l (y 1) * Ker (0 + A) (y 0) (y 1))))) (if l ≤ k then cA0 i j k l else cA0 i j l k)
    · split_ifs with h
      --> h : l ≤ k
      --> ⊢ HasI (fun y => g i (y 0) * (g j (y 0) * (g k (y 1) * (g l (y 1) * Ker (0 + A) (y 0) (y 1))))) (cA0 i j k l)
      · exact i0 i hi j ji k hk l h
      --> h : ¬l ≤ k
      --> ⊢ HasI (fun y => g i (y 0) * (g j (y 0) * (g k (y 1) * (g l (y 1) * Ker (0 + A) (y 0) (y 1))))) (cA0 i j l k)
      · convert i0 i hi j ji l hl k (by omega) using 2; /-> x✝ : Config 2  ⊢ g i (x✝ 0) * (g j (x✝ 0) * (g k (x✝ 1) * (g l (x✝ 1) * Ker (0 + A) (x✝ 0) (x✝ 1)))) = g i (x✝ 0) * (g j (x✝ 0) * (g l (x✝ 1) * (g k (x✝ 1) * Ker (0 + A) (x✝ 0) (x✝ 1)))) -/ ring
    --> y : Config 2
    --> ⊢ … = ∑ i_1 ∈ range cAm, cAU s i_1 * (g i (y 0) * (g j (y 0) * (g k (y 1) * (g i_1 (y 1) * Ker (0 + A) (y 0) (y 1)))))
    · simp only [hf, lin, sum_mul, mul_sum]; /-> ⊢ ∑ i_1 ∈ range cAm, g i (y 0) * (g j (y 0) * (g k (y 1) * (cAU s i_1 * g i_1 (y 1) * Ker (0 + A) (y 0) (y 1)))) = … -/ exact sum_congr rfl fun _ _ => by ring
  have i2 : ∀ q s, ∀ i < cAm, ∀ j ≤ i,
      HasI (fun y : Config 2 => g i (y 0) * (g j (y 0) * (f q (y 1) * (f s (y 1) * Ker (0 + A) (y 0) (y 1))))) (cA2 q s i j) := by
    intro q s i hi j ji
    --> q s i : ℕ;  hi : i < cAm;  j : ℕ;  ji : j ≤ i
    rw [cA2, if_pos ji]
    --> ⊢ HasI … (∑ k ∈ range cAm, cAU q k * cA1 s i j k)
    refine HasI.sum (i1 s i hi j ji) fun y => ?_
    --> y : Config 2
    --> ⊢ … = ∑ i_1 ∈ range cAm, cAU q i_1 * (g i (y 0) * (g j (y 0) * (g i_1 (y 1) * (f s (y 1) * Ker (0 + A) (y 0) (y 1)))))
    simp only [hf q, lin, sum_mul, mul_sum]; /-> ⊢ ∑ i_1 ∈ range cAm, g i (y 0) * (g j (y 0) * (cAU q i_1 * g i_1 (y 1) * …)) = … -/ exact sum_congr rfl fun _ _ => by ring
  have i3 : ∀ r q s, ∀ i < cAm,
      HasI (fun y : Config 2 => g i (y 0) * (f r (y 0) * (f q (y 1) * (f s (y 1) * Ker (0 + A) (y 0) (y 1))))) (cA3 r q s i) := by
    intro r q s i hi
    --> r q s i : ℕ;  hi : i < cAm
    rw [cA3]
    --> ⊢ HasI … (∑ j ∈ range cAm, cAU r j * if j ≤ i then cA2 q s i j else cA2 q s j i)
    refine HasI.sum (f := fun j y => g i (y 0) * (g j (y 0) * (f q (y 1) * (f s (y 1) * Ker (0 + A) (y 0) (y 1))))) (fun j hj => ?_) fun y => ?_
    --> j : ℕ;  hj : j < cAm
    --> ⊢ HasI (fun y => g i (y 0) * (g j (y 0) * …)) (if j ≤ i then cA2 q s i j else cA2 q s j i)
    · split_ifs with h
      --> h : j ≤ i
      --> ⊢ HasI (fun y => g i (y 0) * (g j (y 0) * (f q (y 1) * (f s (y 1) * Ker (0 + A) (y 0) (y 1))))) (cA2 q s i j)
      · exact i2 q s i hi j h
      --> h : ¬j ≤ i
      --> ⊢ HasI (fun y => g i (y 0) * (g j (y 0) * (f q (y 1) * (f s (y 1) * Ker (0 + A) (y 0) (y 1))))) (cA2 q s j i)
      · convert i2 q s j hj i (by omega) using 2; /-> x✝ : Config 2  ⊢ g i (x✝ 0) * (g j (x✝ 0) * (f q (x✝ 1) * (f s (x✝ 1) * Ker (0 + A) (x✝ 0) (x✝ 1)))) = g j (x✝ 0) * (g i (x✝ 0) * (f q (x✝ 1) * (f s (x✝ 1) * Ker (0 + A) (x✝ 0) (x✝ 1)))) -/ ring
    --> y : Config 2
    --> ⊢ … = ∑ i_1 ∈ range cAm, cAU r i_1 * (g i (y 0) * (g i_1 (y 0) * (f q (y 1) * (f s (y 1) * Ker (0 + A) (y 0) (y 1)))))
    · simp only [hf r, lin, sum_mul, mul_sum]; /-> ⊢ ∑ i_1 ∈ range cAm, g i (y 0) * (cAU r i_1 * g i_1 (y 0) * …) = … -/ exact sum_congr rfl fun _ _ => by ring
  have i4 : ∀ p q r s, HasI (fun y : Config 2 => Ker (0 + A) (y 0) (y 1) * (f p (y 0) * f q (y 1) * (f r (y 0) * f s (y 1)))) (cA4 p r q s) := by
    intro p q r s
    --> p q r s : ℕ
    refine HasI.sum (i3 r q s) fun y => ?_
    --> y : Config 2
    --> ⊢ … = ∑ i ∈ range cAm, cAU p i * (g i (y 0) * (f r (y 0) * (f q (y 1) * (f s (y 1) * Ker (0 + A) (y 0) (y 1)))))
    simp only [hf p, lin, sum_mul, mul_sum]; /-> ⊢ ∑ i ∈ range cAm, Ker (0 + A) (y 0) (y 1) * (cAU p i * g i (y 0) * f q (y 1) * (f r (y 0) * f s (y 1))) = … -/ exact sum_congr rfl fun _ _ => by ring
  have ov : ∀ p q, ∫ y, f p y * f q y = ∑ i ∈ range cAm, ∑ j ∈ range cAm, cAU p i * gS (nQ + cAI A i) (nQ + cAI A j) * cAU q j := fun p q => by
    --> p q : ℕ
    --> ⊢ ∫ (y : Space), f p y * f q y = ∑ i ∈ range cAm, ∑ j ∈ range cAm, cAU p i * gS (nQ + cAI A i) (nQ + cAI A j) * cAU q j
    simp only [hf, lin, hg, ← gS_eq]
    --> ⊢ ∫ (y : Space), (∑ x ∈ range cAm, cAU p x * gf (nQ + cAI A x) y) * ∑ x ∈ range cAm, cAU q x * gf (nQ + cAI A x) y = ∑ x ∈ range cAm, ∑ x_1 ∈ range cAm, (cAU p x * ∫ (x_2 : Space), gf (nQ + cAI A x) x_2 * gf (nQ + cAI A x_1) x_2) * cAU q x_1
    exact integral_sum_mul_sum _ _ _ _ fun _ _ _ _ => by fun_prop
  have hw := (Ker_slow R P (0 + A) (0 : Fin 2) 1).weight
  --> hw : Weight fun x => 1 / Ker (0 + A) (x 0) (x 1)
  have main := sos (n := cAn) (Q := cAQ) (T := cAT) (S := cAS) (M := cAM) (w := fun x y => 1 / Ker (0 + A) x y) hP hψ h1 tf
    (by simp only [ov]; exact ho A hA) cAc hQ hT hS hM hw (fun x y => by simp only [Ker, shr, norm_sub_rev x y, add_comm x y]) fun u hu => by
      --> u : Config 2 → ℝ;  hu : Test u
      --> ⊢ (quad (cAn * cAn) cAM fun i => ∫ (y : Config 2), f (i / cAn) (y 0) * f (i % cAn) (y 1) * u y) ≤ ∫ (y : Config 2), 1 / Ker (0 + A) (y 0) (y 1) * u y ^ 2
      refine le_trans (le_of_eq (quad_congr (fun i _ j _ => ?_) _)) (pair_dual (N := cAn * cAn) (E := fun i j => ∑ r ∈ range (cAk i), if cAJ i r = j then cAE i r else 0)
        (fun y => Ker_pos R P _ _ _) hw (fun i => (tf (i / cAn)).pair (tf (i % cAn))) (fun i j => i4 _ _ _ _) hu)
      --> i : ℕ;  x✝¹ : i < cAn * cAn;  j : ℕ;  x✝ : j < cAn * cAn
      --> ⊢ cAM i j = (2 * ∑ r ∈ range (cAk i), if cAJ i r = j then cAE i r else 0) - ∑ k ∈ range (cAn * cAn), (∑ l ∈ range (cAn * cAn), (∑ r ∈ range (cAk i), if cAJ i r = l then cAE i r else 0) * cA4 (k / cAn) (l / cAn) (k % cAn) (l % cAn)) * ∑ r ∈ range (cAk j), if cAJ j r = k then cAE j r else 0
      have sp : ∀ i (f : ℕ → ℝ), ∑ r ∈ range (cAk i), (if cAJ i r < cAN then cAE i r * f (cAJ i r) else 0) =
          ∑ l ∈ range (cAn * cAn), (∑ r ∈ range (cAk i), if cAJ i r = l then cAE i r else 0) * f l := fun i f => by
        --> hf : ∀ (p : ℕ), f✝ p = lin cAm (cAU p) g;  tf : ∀ (p : ℕ), Trial (f✝ p)
        --> i1 : ∀ (s i : ℕ), i < cAm → ∀ j ≤ i, ∀ k < cAm, HasI (fun y => g i (y 0) * (g j (y 0) * (g k (y 1) * (f✝ s (y 1) * Ker (0 + A) (y 0) (y 1))))) (cA1 s i j k)
        --> i2 : ∀ (q s i : ℕ), i < cAm → ∀ j ≤ i, HasI (fun y => g i (y 0) * (g j (y 0) * (f✝ q (y 1) * (f✝ s (y 1) * Ker (0 + A) (y 0) (y 1))))) (cA2 q s i j)
        --> i3 : ∀ (r q s i : ℕ), i < cAm → HasI (fun y => g i (y 0) * (f✝ r (y 0) * (f✝ q (y 1) * (f✝ s (y 1) * Ker (0 + A) (y 0) (y 1))))) (cA3 r q s i)
        --> i4 : ∀ (p q r s : ℕ), HasI (fun y => Ker (0 + A) (y 0) (y 1) * (f✝ p (y 0) * f✝ q (y 1) * (f✝ r (y 0) * f✝ s (y 1)))) (cA4 p r q s)
        --> ov : ∀ (p q : ℕ), ∫ (y : Space), f✝ p y * f✝ q y = …;  x✝¹ : i✝ < cAn * cAn;  f : ℕ → ℝ
        --> ⊢ (∑ r ∈ range (cAk i), if cAJ i r < cAN then cAE i r * f (cAJ i r) else 0) = ∑ l ∈ range (cAn * cAn), … * f l
        simp only [sum_mul]; rw [sum_comm]; /-> ⊢ … = ∑ y ∈ range (cAk i), ∑ x ∈ range (cAn * cAn), (if cAJ i y = x then cAE i y else 0) * f x -/ exact sum_congr rfl fun r _ => by simp [cAN]; /-> r : ℕ;  x✝ : r ∈ range (cAk i)  ⊢ (if cAJ i r < cAn * cAn then cAE i r * f (cAJ i r) else 0) = if cAJ i r < cAn * cAn then cAE i r * f (cAJ i r) else 0 -/ rfl
      rw [cAM, sp]; congr 1
      --> ⊢ ∑ l ∈ range (cAn * cAn), (∑ r ∈ range (cAk j), if cAJ j r = l then cAE j r else 0) * cAO i l = …
      exact sum_congr rfl fun k _ => by rw [cAO, sp, mul_comm]; /-> k : ℕ;  x✝ : k ∈ range (cAn * cAn)  ⊢ ((∑ l ∈ range (cAn * cAn), … * cA5 k l) * …) = (∑ l ∈ range (cAn * cAn), (∑ r ∈ range (cAk i), if cAJ i r = l then cAE i r else 0) * cA4 (k / cAn) (l / cAn) (k % cAn) (l % cAn)) * ∑ r ∈ range (cAk j), if cAJ j r = k then cAE j r else 0 -/ rfl
  --> main : 0 ≤ (∑ i, ∑ j < i, ∫ (x : Config 34), 1 / Ker (0 + A) (x i) (x j) * ψ x ^ 2) + ∑ a ∈ range cAn, ∑ b ∈ range cAn, sosU cAn cAQ cAT cAS cAc a b * ∑ s ∈ range 2, spinRdm₁ 17 ψ s (f a) (f b) + sosC cAn cAQ cAS cAc
  have ef : ∀ p, f p = lin nD (cAF A · p) df := fun p => by
    --> p : ℕ  ⊢ f p = lin nD (fun x => cAF A x p) df
    funext x
    --> x : Space  ⊢ f p x = lin nD (fun x => cAF A x p) df x
    simp only [hf, lin, cAF, sum_mul]; rw [sum_comm]
    --> ⊢ ∑ i ∈ range cAm, cAU p i * g i x = ∑ y ∈ range cAm, ∑ x_1 ∈ range nD, (if cAI A y = x_1 then cAU p y else 0) * df x_1 x
    exact sum_congr rfl fun j hj => by simp [(hI A hA j (mem_range.1 hj) 0 (by omega)).1, hg, df]
  have r := rho_lin hP hψ cAn (sosU cAn cAQ cAT cAS cAc) (cAF A)
  --> r : ∑ p ∈ range cAn, ∑ r ∈ range cAn, sosU cAn cAQ cAT cAS cAc p r * rho ψ (lin nD (fun x => cAF A x p) df) (lin nD (fun x => cAF A x r) df) = trM ψ fun a b => ∑ p ∈ range cAn, cAF A a p * ∑ r ∈ range cAn, sosU cAn cAQ cAT cAS cAc p r * cAF A b r
  simp only [← ef, rho] at r
  --> r : ∑ x ∈ range cAn, ∑ x_1 ∈ range cAn, sosU cAn cAQ cAT cAS cAc x x_1 * ∑ x_2 ∈ range 2, spinRdm₁ 17 ψ x_2 (f x) (f x_1) = …
  rw [r] at main
  --> main : 0 ≤ (… + trM ψ fun a b => ∑ p ∈ range cAn, cAF A a p * ∑ r ∈ range cAn, sosU cAn cAQ cAT cAS cAc p r * cAF A b r) + sosC cAn cAQ cAS cAc
  exact main

end W
end
end

-- Module CoreB
def CoreB.Facts : Prop :=
  (∀ «A» : ℕ, «A» < (4 : ℕ) → (∀ «j» : ℕ, «j» < (Numerics.«cBm») → (∀ «d» : ℕ, «d» < (3 : ℕ) → (((Numerics.«cBI» «A» «j») < (Numerics.«nD»)) ∧ (((Numerics.«ga» (Numerics.«nQ» + (Numerics.«cBI» «A» «j»))) = (Numerics.«cBa» (Numerics.«cBx» «j» «d»))) ∧ (((Numerics.«gat» … (the rest restates the numerics in Lean)
section
/-! A one-body bound on the repulsion near some atoms. -/
noncomputable section
namespace W
open QM Finset Numerics Real

lemma coreB (R : Rad.Facts) (P : Pair.Facts) (H : CoreB.Facts) {A : ℕ} (hA : A < 4) {ψ : Config 34 → ℝ} (hP : Pauli 17 ψ) (hψ : Test ψ)
    (h1 : ∫ x, ψ x ^ 2 = 1) : 0 ≤ pairs ψ (1 + A) + trM ψ (cBH A) + cBC := by
  obtain ⟨hI, hk, ho, hQ, hT, hS, hM, -⟩ := H
  --> hI : ∀ A < 4, ∀ j < cBm, ∀ d < 3, cBI A j < nD ∧ ga (nQ + cBI A j) = cBa (cBx j d) ∧ gat (nQ + cBI A j) = 1 + A ∧ goff (nQ + cBI A j) d = cBo (cBx j d)
  --> hk : ∀ k < nK, ∀ j < cBm, -ra 3 (k / 2) < cBa (cBx j 0) ∧ knu k < cBa (cBx j 0)
  --> ho : ∀ A < 4, psd (2 * cBn) fun p q => dlt p q - dlt (p % 2) (q % 2) * ∑ i ∈ range cBm, ∑ j ∈ range cBm, cBU (p / 2) i * gS (nQ + cBI A i) (nQ + cBI A j) * cBU (q / 2) j
  --> hQ : psd (cBn * cBn) fun i j => cBQ (i / cBn) (i % cBn) (j / cBn) (j % cBn)
  --> hT : psd (cBn * cBn) fun i j => cBT (i / cBn) (i % cBn) (j / cBn) (j % cBn)
  --> hS : psd (cBn * cBn) fun i j => cBS (i / cBn) (i % cBn) (j / cBn) (j % cBn)
  --> hM : psd (cBn * cBn) fun i j => cBM i j - (cBW (i / cBn) (i % cBn) (j / cBn) (j % cBn) + cBW (i % cBn) (i / cBn) (j % cBn) (j / cBn))
  obtain ⟨g, hg⟩ : ∃ g : ℕ → Space → ℝ, ∀ j, g j = gf (nQ + cBI A j) := ⟨_, fun _ => rfl⟩
  obtain ⟨f, hf⟩ : ∃ f : ℕ → Space → ℝ, ∀ p, f p = lin cBm (cBU p) g := ⟨_, fun _ => rfl⟩
  have tg : ∀ j, Trial (g j) := fun j => hg j ▸ gf_trial _
  have tf : ∀ p, Trial (f p) := fun p => hf p ▸ lin_trial tg
  have eg : ∀ j < cBm, g j = G (cBa (cBx j 0)) (nR (1 + A) + !₂[cBo (cBx j 0), cBo (cBx j 1), cBo (cBx j 2)]) := fun j hj => by
    --> j : ℕ;  hj : j < cBm
    --> ⊢ g j = G (cBa (cBx j 0)) (nR (1 + A) + !₂[cBo (cBx j 0), cBo (cBx j 1), cBo (cBx j 2)])
    have k := hI A hA j hj
    --> k : ∀ d < 3, cBI A j < nD ∧ ga (nQ + cBI A j) = cBa (cBx j d) ∧ gat (nQ + cBI A j) = 1 + A ∧ goff (nQ + cBI A j) d = cBo (cBx j d)
    rw [hg, gf, (k 0 (by omega)).2.1]; congr 1
    --> ⊢ gC (nQ + cBI A j) = nR (1 + A) + !₂[cBo (cBx j 0), cBo (cBx j 1), cBo (cBx j 2)]
    simp only [gC, gc, (k 0 (by omega)).2.2, (k 1 (by omega)).2.2.2, (k 2 (by omega)).2.2.2]
    --> ⊢ !₂[nX (1 + A) 0 + cBo (cBx j 0), nX (1 + A) 1 + cBo (cBx j 1), nX (1 + A) 2 + cBo (cBx j 2)] = …
    ext d; /-> d : Fin 3  ⊢ ….ofLp d = (nR (1 + A) + …).ofLp d -/ fin_cases d <;> rfl
  have ea : ∀ j < cBm, cBa (cBx j 1) = cBa (cBx j 0) ∧ cBa (cBx j 2) = cBa (cBx j 0) := fun j hj => by
    --> j : ℕ;  hj : j < cBm  ⊢ cBa (cBx j 1) = cBa (cBx j 0) ∧ cBa (cBx j 2) = cBa (cBx j 0)
    have k := fun d hd => (hI A hA j hj d hd).2.1
    --> k : ∀ d < 3, ga (nQ + cBI A j) = cBa (cBx j d)
    exact ⟨(k 1 (by omega)).symm.trans (k 0 (by omega)), (k 2 (by omega)).symm.trans (k 0 (by omega))⟩
  have i0 : ∀ i < cBm, ∀ j ≤ i, ∀ k < cBm, ∀ l ≤ k,
      HasI (fun y : Config 2 => g i (y 0) * (g j (y 0) * (g k (y 1) * (g l (y 1) * Ker (1 + A) (y 0) (y 1))))) (cB0 i j k l) := by
    intro i hi j ji k hk' l lk
    --> i : ℕ;  hi : i < cBm;  j : ℕ;  ji : j ≤ i;  k : ℕ;  hk' : k < cBm;  l : ℕ;  lk : l ≤ k
    have hj := ji.trans_lt hi; have hl := lk.trans_lt hk'
    --> hj : j < cBm;  hl : l < cBm
    rw [cB0, if_pos ⟨ji, lk⟩, eg i hi, eg j hj, eg k hk', eg l hl]
    simp only [cBt, ea i hi, ea j hj, ea k hk', ea l hl]
    refine HasI.sum (fun t ht => pr1_int (hk t ht i hi) (hk t ht j hj) (hk t ht k hk') (hk t ht l hl) (nR (1 + A))
      !₂[cBo (cBx i 0), cBo (cBx i 1), cBo (cBx i 2)] !₂[cBo (cBx j 0), cBo (cBx j 1), cBo (cBx j 2)]
      !₂[cBo (cBx k 0), cBo (cBx k 1), cBo (cBx k 2)] !₂[cBo (cBx l 0), cBo (cBx l 1), cBo (cBx l 2)]) fun y => ?_
    --> y : Config 2  ⊢ (long)
    simp only [Ker_sum, mul_sum]; exact sum_congr rfl fun _ _ => by ring
  have i1 : ∀ s, ∀ i < cBm, ∀ j ≤ i, ∀ k < cBm,
      HasI (fun y : Config 2 => g i (y 0) * (g j (y 0) * (g k (y 1) * (f s (y 1) * Ker (1 + A) (y 0) (y 1))))) (cB1 s i j k) := by
    intro s i hi j ji k hk
    --> s i : ℕ;  hi : i < cBm;  j : ℕ;  ji : j ≤ i;  k : ℕ;  hk : k < cBm
    rw [cB1, if_pos ji]
    --> ⊢ HasI … (∑ l ∈ range cBm, cBU s l * if l ≤ k then cB0 i j k l else cB0 i j l k)
    refine HasI.sum (f := fun l y => g i (y 0) * (g j (y 0) * (g k (y 1) * (g l (y 1) * Ker (1 + A) (y 0) (y 1))))) (fun l hl => ?_) fun y => ?_
    --> l : ℕ;  hl : l < cBm
    --> ⊢ HasI (fun y => g i (y 0) * (g j (y 0) * (g k (y 1) * (g l (y 1) * Ker (1 + A) (y 0) (y 1))))) (if l ≤ k then cB0 i j k l else cB0 i j l k)
    · split_ifs with h
      --> h : l ≤ k
      --> ⊢ HasI (fun y => g i (y 0) * (g j (y 0) * (g k (y 1) * (g l (y 1) * Ker (1 + A) (y 0) (y 1))))) (cB0 i j k l)
      · exact i0 i hi j ji k hk l h
      --> h : ¬l ≤ k
      --> ⊢ HasI (fun y => g i (y 0) * (g j (y 0) * (g k (y 1) * (g l (y 1) * Ker (1 + A) (y 0) (y 1))))) (cB0 i j l k)
      · convert i0 i hi j ji l hl k (by omega) using 2; /-> x✝ : Config 2  ⊢ g i (x✝ 0) * (g j (x✝ 0) * (g k (x✝ 1) * (g l (x✝ 1) * Ker (1 + A) (x✝ 0) (x✝ 1)))) = g i (x✝ 0) * (g j (x✝ 0) * (g l (x✝ 1) * (g k (x✝ 1) * Ker (1 + A) (x✝ 0) (x✝ 1)))) -/ ring
    --> y : Config 2
    --> ⊢ … = ∑ i_1 ∈ range cBm, cBU s i_1 * (g i (y 0) * (g j (y 0) * (g k (y 1) * (g i_1 (y 1) * Ker (1 + A) (y 0) (y 1)))))
    · simp only [hf, lin, sum_mul, mul_sum]; /-> ⊢ ∑ i_1 ∈ range cBm, g i (y 0) * (g j (y 0) * (g k (y 1) * (cBU s i_1 * g i_1 (y 1) * Ker (1 + A) (y 0) (y 1)))) = … -/ exact sum_congr rfl fun _ _ => by ring
  have i2 : ∀ q s, ∀ i < cBm, ∀ j ≤ i,
      HasI (fun y : Config 2 => g i (y 0) * (g j (y 0) * (f q (y 1) * (f s (y 1) * Ker (1 + A) (y 0) (y 1))))) (cB2 q s i j) := by
    intro q s i hi j ji
    --> q s i : ℕ;  hi : i < cBm;  j : ℕ;  ji : j ≤ i
    rw [cB2, if_pos ji]
    --> ⊢ HasI … (∑ k ∈ range cBm, cBU q k * cB1 s i j k)
    refine HasI.sum (i1 s i hi j ji) fun y => ?_
    --> y : Config 2
    --> ⊢ … = ∑ i_1 ∈ range cBm, cBU q i_1 * (g i (y 0) * (g j (y 0) * (g i_1 (y 1) * (f s (y 1) * Ker (1 + A) (y 0) (y 1)))))
    simp only [hf q, lin, sum_mul, mul_sum]; /-> ⊢ ∑ i_1 ∈ range cBm, g i (y 0) * (g j (y 0) * (cBU q i_1 * g i_1 (y 1) * …)) = … -/ exact sum_congr rfl fun _ _ => by ring
  have i3 : ∀ r q s, ∀ i < cBm,
      HasI (fun y : Config 2 => g i (y 0) * (f r (y 0) * (f q (y 1) * (f s (y 1) * Ker (1 + A) (y 0) (y 1))))) (cB3 r q s i) := by
    intro r q s i hi
    --> r q s i : ℕ;  hi : i < cBm
    rw [cB3]
    --> ⊢ HasI … (∑ j ∈ range cBm, cBU r j * if j ≤ i then cB2 q s i j else cB2 q s j i)
    refine HasI.sum (f := fun j y => g i (y 0) * (g j (y 0) * (f q (y 1) * (f s (y 1) * Ker (1 + A) (y 0) (y 1))))) (fun j hj => ?_) fun y => ?_
    --> j : ℕ;  hj : j < cBm
    --> ⊢ HasI (fun y => g i (y 0) * (g j (y 0) * …)) (if j ≤ i then cB2 q s i j else cB2 q s j i)
    · split_ifs with h
      --> h : j ≤ i
      --> ⊢ HasI (fun y => g i (y 0) * (g j (y 0) * (f q (y 1) * (f s (y 1) * Ker (1 + A) (y 0) (y 1))))) (cB2 q s i j)
      · exact i2 q s i hi j h
      --> h : ¬j ≤ i
      --> ⊢ HasI (fun y => g i (y 0) * (g j (y 0) * (f q (y 1) * (f s (y 1) * Ker (1 + A) (y 0) (y 1))))) (cB2 q s j i)
      · convert i2 q s j hj i (by omega) using 2; /-> x✝ : Config 2  ⊢ g i (x✝ 0) * (g j (x✝ 0) * (f q (x✝ 1) * (f s (x✝ 1) * Ker (1 + A) (x✝ 0) (x✝ 1)))) = g j (x✝ 0) * (g i (x✝ 0) * (f q (x✝ 1) * (f s (x✝ 1) * Ker (1 + A) (x✝ 0) (x✝ 1)))) -/ ring
    --> y : Config 2
    --> ⊢ … = ∑ i_1 ∈ range cBm, cBU r i_1 * (g i (y 0) * (g i_1 (y 0) * (f q (y 1) * (f s (y 1) * Ker (1 + A) (y 0) (y 1)))))
    · simp only [hf r, lin, sum_mul, mul_sum]; /-> ⊢ ∑ i_1 ∈ range cBm, g i (y 0) * (cBU r i_1 * g i_1 (y 0) * …) = … -/ exact sum_congr rfl fun _ _ => by ring
  have i4 : ∀ p q r s, HasI (fun y : Config 2 => Ker (1 + A) (y 0) (y 1) * (f p (y 0) * f q (y 1) * (f r (y 0) * f s (y 1)))) (cB4 p r q s) := by
    intro p q r s
    --> p q r s : ℕ
    refine HasI.sum (i3 r q s) fun y => ?_
    --> y : Config 2
    --> ⊢ … = ∑ i ∈ range cBm, cBU p i * (g i (y 0) * (f r (y 0) * (f q (y 1) * (f s (y 1) * Ker (1 + A) (y 0) (y 1)))))
    simp only [hf p, lin, sum_mul, mul_sum]; /-> ⊢ ∑ i ∈ range cBm, Ker (1 + A) (y 0) (y 1) * (cBU p i * g i (y 0) * f q (y 1) * (f r (y 0) * f s (y 1))) = … -/ exact sum_congr rfl fun _ _ => by ring
  have ov : ∀ p q, ∫ y, f p y * f q y = ∑ i ∈ range cBm, ∑ j ∈ range cBm, cBU p i * gS (nQ + cBI A i) (nQ + cBI A j) * cBU q j := fun p q => by
    --> p q : ℕ
    --> ⊢ ∫ (y : Space), f p y * f q y = ∑ i ∈ range cBm, ∑ j ∈ range cBm, cBU p i * gS (nQ + cBI A i) (nQ + cBI A j) * cBU q j
    simp only [hf, lin, hg, ← gS_eq]
    --> ⊢ ∫ (y : Space), (∑ x ∈ range cBm, cBU p x * gf (nQ + cBI A x) y) * ∑ x ∈ range cBm, cBU q x * gf (nQ + cBI A x) y = ∑ x ∈ range cBm, ∑ x_1 ∈ range cBm, (cBU p x * ∫ (x_2 : Space), gf (nQ + cBI A x) x_2 * gf (nQ + cBI A x_1) x_2) * cBU q x_1
    exact integral_sum_mul_sum _ _ _ _ fun _ _ _ _ => by fun_prop
  have hw := (Ker_slow R P (1 + A) (0 : Fin 2) 1).weight
  --> hw : Weight fun x => 1 / Ker (1 + A) (x 0) (x 1)
  have main := sos (n := cBn) (Q := cBQ) (T := cBT) (S := cBS) (M := cBM) (w := fun x y => 1 / Ker (1 + A) x y) hP hψ h1 tf
    (by simp only [ov]; exact ho A hA) cBc hQ hT hS hM hw (fun x y => by simp only [Ker, shr, norm_sub_rev x y, add_comm x y]) fun u hu => by
      --> u : Config 2 → ℝ;  hu : Test u
      --> ⊢ (quad (cBn * cBn) cBM fun i => ∫ (y : Config 2), f (i / cBn) (y 0) * f (i % cBn) (y 1) * u y) ≤ ∫ (y : Config 2), 1 / Ker (1 + A) (y 0) (y 1) * u y ^ 2
      refine le_trans (le_of_eq (quad_congr (fun i _ j _ => ?_) _)) (pair_dual (N := cBn * cBn) (E := fun i j => ∑ r ∈ range (cBk i), if cBJ i r = j then cBE i r else 0)
        (fun y => Ker_pos R P _ _ _) hw (fun i => (tf (i / cBn)).pair (tf (i % cBn))) (fun i j => i4 _ _ _ _) hu)
      --> i : ℕ;  x✝¹ : i < cBn * cBn;  j : ℕ;  x✝ : j < cBn * cBn
      --> ⊢ cBM i j = (2 * ∑ r ∈ range (cBk i), if cBJ i r = j then cBE i r else 0) - ∑ k ∈ range (cBn * cBn), (∑ l ∈ range (cBn * cBn), (∑ r ∈ range (cBk i), if cBJ i r = l then cBE i r else 0) * cB4 (k / cBn) (l / cBn) (k % cBn) (l % cBn)) * ∑ r ∈ range (cBk j), if cBJ j r = k then cBE j r else 0
      have sp : ∀ i (f : ℕ → ℝ), ∑ r ∈ range (cBk i), (if cBJ i r < cBN then cBE i r * f (cBJ i r) else 0) =
          ∑ l ∈ range (cBn * cBn), (∑ r ∈ range (cBk i), if cBJ i r = l then cBE i r else 0) * f l := fun i f => by
        --> hf : ∀ (p : ℕ), f✝ p = lin cBm (cBU p) g;  tf : ∀ (p : ℕ), Trial (f✝ p)
        --> i1 : ∀ (s i : ℕ), i < cBm → ∀ j ≤ i, ∀ k < cBm, HasI (fun y => g i (y 0) * (g j (y 0) * (g k (y 1) * (f✝ s (y 1) * Ker (1 + A) (y 0) (y 1))))) (cB1 s i j k)
        --> i2 : ∀ (q s i : ℕ), i < cBm → ∀ j ≤ i, HasI (fun y => g i (y 0) * (g j (y 0) * (f✝ q (y 1) * (f✝ s (y 1) * Ker (1 + A) (y 0) (y 1))))) (cB2 q s i j)
        --> i3 : ∀ (r q s i : ℕ), i < cBm → HasI (fun y => g i (y 0) * (f✝ r (y 0) * (f✝ q (y 1) * (f✝ s (y 1) * Ker (1 + A) (y 0) (y 1))))) (cB3 r q s i)
        --> i4 : ∀ (p q r s : ℕ), HasI (fun y => Ker (1 + A) (y 0) (y 1) * (f✝ p (y 0) * f✝ q (y 1) * (f✝ r (y 0) * f✝ s (y 1)))) (cB4 p r q s)
        --> ov : ∀ (p q : ℕ), ∫ (y : Space), f✝ p y * f✝ q y = …;  x✝¹ : i✝ < cBn * cBn;  f : ℕ → ℝ
        --> ⊢ (∑ r ∈ range (cBk i), if cBJ i r < cBN then cBE i r * f (cBJ i r) else 0) = ∑ l ∈ range (cBn * cBn), … * f l
        simp only [sum_mul]; rw [sum_comm]; /-> ⊢ … = ∑ y ∈ range (cBk i), ∑ x ∈ range (cBn * cBn), (if cBJ i y = x then cBE i y else 0) * f x -/ exact sum_congr rfl fun r _ => by simp [cBN]; /-> r : ℕ;  x✝ : r ∈ range (cBk i)  ⊢ (if cBJ i r < cBn * cBn then cBE i r * f (cBJ i r) else 0) = if cBJ i r < cBn * cBn then cBE i r * f (cBJ i r) else 0 -/ rfl
      rw [cBM, sp]; congr 1
      --> ⊢ ∑ l ∈ range (cBn * cBn), (∑ r ∈ range (cBk j), if cBJ j r = l then cBE j r else 0) * cBO i l = …
      exact sum_congr rfl fun k _ => by rw [cBO, sp, mul_comm]; /-> k : ℕ;  x✝ : k ∈ range (cBn * cBn)  ⊢ ((∑ l ∈ range (cBn * cBn), … * cB5 k l) * …) = (∑ l ∈ range (cBn * cBn), (∑ r ∈ range (cBk i), if cBJ i r = l then cBE i r else 0) * cB4 (k / cBn) (l / cBn) (k % cBn) (l % cBn)) * ∑ r ∈ range (cBk j), if cBJ j r = k then cBE j r else 0 -/ rfl
  --> main : 0 ≤ (∑ i, ∑ j < i, ∫ (x : Config 34), 1 / Ker (1 + A) (x i) (x j) * ψ x ^ 2) + ∑ a ∈ range cBn, ∑ b ∈ range cBn, sosU cBn cBQ cBT cBS cBc a b * ∑ s ∈ range 2, spinRdm₁ 17 ψ s (f a) (f b) + sosC cBn cBQ cBS cBc
  have ef : ∀ p, f p = lin nD (cBF A · p) df := fun p => by
    --> p : ℕ  ⊢ f p = lin nD (fun x => cBF A x p) df
    funext x
    --> x : Space  ⊢ f p x = lin nD (fun x => cBF A x p) df x
    simp only [hf, lin, cBF, sum_mul]; rw [sum_comm]
    --> ⊢ ∑ i ∈ range cBm, cBU p i * g i x = ∑ y ∈ range cBm, ∑ x_1 ∈ range nD, (if cBI A y = x_1 then cBU p y else 0) * df x_1 x
    exact sum_congr rfl fun j hj => by simp [(hI A hA j (mem_range.1 hj) 0 (by omega)).1, hg, df]
  have r := rho_lin hP hψ cBn (sosU cBn cBQ cBT cBS cBc) (cBF A)
  --> r : ∑ p ∈ range cBn, ∑ r ∈ range cBn, sosU cBn cBQ cBT cBS cBc p r * rho ψ (lin nD (fun x => cBF A x p) df) (lin nD (fun x => cBF A x r) df) = trM ψ fun a b => ∑ p ∈ range cBn, cBF A a p * ∑ r ∈ range cBn, sosU cBn cBQ cBT cBS cBc p r * cBF A b r
  simp only [← ef, rho] at r
  --> r : ∑ x ∈ range cBn, ∑ x_1 ∈ range cBn, sosU cBn cBQ cBT cBS cBc x x_1 * ∑ x_2 ∈ range 2, spinRdm₁ 17 ψ x_2 (f x) (f x_1) = …
  rw [r] at main
  --> main : 0 ≤ (… + trM ψ fun a b => ∑ p ∈ range cBn, cBF A a p * ∑ r ∈ range cBn, sosU cBn cBQ cBT cBS cBc p r * cBF A b r) + sosC cBn cBQ cBS cBc
  exact main

end W
end
end

-- Module Hull
def Hull.Facts : Prop :=
  (((0 : ℝ) < (Numerics.«feta»)) ∧ (∀ «d» : ℕ, «d» < (3 : ℕ) → ((0 : ℝ) < (Numerics.«hs0» «d»)))) ∧
  (∀ «d» : ℕ, «d» < (3 : ℕ) → (∀ «p» : ℕ, «p» < (Numerics.«NN» «d») → (((0 : ℝ) ≤ (Numerics.«nw» «d» «p»)) ∧ ((Numerics.«hs0» «d») < (Numerics.«ns» «d» «p»))))) ∧
  (∀ «f» : … (the rest restates the numerics in Lean)
section
/-! One-dimensional factors as averages of control values. -/
noncomputable section
namespace W
open QM Finset Numerics Real

def n1 (m s y : ℝ) : ℝ := exp (-sqr (y - m) / s) / √s
lemma n1_mul {s t : ℝ} (hs : 0 < s) (ht : 0 < t) (m n : ℝ) : Integrable (fun y => n1 m s y * n1 n t y) ∧
    ∫ y, n1 m s y * n1 n t y = √π * (exp (-sqr (m - n) / (s + t)) / √(s + t)) := by
  have e : ∀ y, n1 m s y * n1 n t y = exp (-sqr (m - n) / (s + t)) * exp (-((s + t) / (s * t)) * (y - (t * m + s * n) / (s + t)) ^ 2) / (√s * √t) := by
    intro y; rw [n1, n1, div_mul_div_comm, ← exp_add, ← exp_add]; congr 2; simp only [sqr]; field_simp; /-> y : ℝ  ⊢ (-((y - m) ^ 2 * t) + -(s * (y - n) ^ 2)) * (s + t) = -(s * t * (m - n) ^ 2) + -(y * (s + t) - (m * t + s * n)) ^ 2 -/ ring
  simp only [e]
  --> ⊢ Integrable (fun y => rexp (-sqr (m - n) / (s + t)) * rexp (-((s + t) / (s * t)) * (y - (t * m + s * n) / (s + t)) ^ 2) / (√s * √t)) volume ∧ ∫ (y : ℝ), rexp (-sqr (m - n) / (s + t)) * rexp (-((s + t) / (s * t)) * (y - (t * m + s * n) / (s + t)) ^ 2) / (√s * √t) = …
  refine ⟨(((integrable_exp_neg_mul_sq (by positivity)).comp_sub_right _).const_mul _).div_const _, ?_⟩
  --> ⊢ ∫ (y : ℝ), rexp (-sqr (m - n) / (s + t)) * rexp (-((s + t) / (s * t)) * (y - (t * m + s * n) / (s + t)) ^ 2) / (√s * √t) = √π * (rexp (-sqr (m - n) / (s + t)) / √(s + t))
  rw [integral_div, integral_const_mul, integral_sub_right_eq_self (fun y => exp (-((s + t) / (s * t)) * y ^ 2)), integral_gaussian,
    sqrt_div pi_pos.le, sqrt_div (by positivity), sqrt_mul hs.le]
  --> ⊢ rexp (-sqr (m - n) / (s + t)) * (√π / (√(s + t) / (√s * √t))) / (√s * √t) = …
  field_simp

lemma rkhs {o : ℝ} (ho : 0 < o) (n : ℕ) (c m s : ℕ → ℝ) (hs : ∀ j < n, o < s j) (x : ℝ) :
    |∑ j ∈ range n, c j * exp (-sqr (x - m j) / s j)| ≤
      √((∑ i ∈ range n, c i * ∑ j ∈ range n, hker o (m i) (s i) (m j) (s j) * c j) / √(o + o)) := by
  have p : ∀ j ∈ range n, 0 < s j - o := fun j hj => sub_pos.2 (hs j (mem_range.1 hj))
  have L : ∀ m, ∀ s > 0, MemLp (n1 m s) 2 := fun m s hs =>
    (memLp_two_iff_integrable_sq (by unfold n1 sqr; fun_prop)).2 (by simpa only [sq] using (n1_mul hs hs m m).1)
  have cs := cauchy_schwarz (f := fun y => ∑ j ∈ range n, c j * √(s j) * n1 (m j) (s j - o) y)
    (memLp_finsetSum _ fun j hj => (L _ _ (p j hj)).const_mul _) (L x o ho)
  --> cs : (∫ (x_1 : ℝ), (∑ j ∈ range n, c j * √(s j) * n1 (m j) (s j - o) x_1) * n1 x o x_1 ∂volume) ^ 2 ≤ (∫ (x : ℝ), (∑ j ∈ range n, c j * √(s j) * n1 (m j) (s j - o) x) ^ 2 ∂volume) * ∫ (x_1 : ℝ), n1 x o x_1 ^ 2 ∂volume
  have a : ∫ y, (∑ j ∈ range n, c j * √(s j) * n1 (m j) (s j - o) y) * n1 x o y = √π * ∑ j ∈ range n, c j * exp (-sqr (x - m j) / s j) := by
    simp only [sum_mul, mul_assoc (_ * _)]
    --> ⊢ ∫ (y : ℝ), ∑ x_1 ∈ range n, c x_1 * √(s x_1) * (n1 (m x_1) (s x_1 - o) y * n1 x o y) = …
    rw [integral_finsetSum _ fun j hj => (n1_mul (p j hj) ho _ _).1.const_mul _, mul_sum]
    --> ⊢ ∑ i ∈ range n, ∫ (a : ℝ), c i * √(s i) * (n1 (m i) (s i - o) a * n1 x o a) = ∑ i ∈ range n, √π * (c i * rexp (-sqr (x - m i) / s i))
    refine sum_congr rfl fun j hj => ?_
    --> j : ℕ;  hj : j ∈ range n
    --> ⊢ ∫ (a : ℝ), c j * √(s j) * (n1 (m j) (s j - o) a * n1 x o a) = √π * (c j * rexp (-sqr (x - m j) / s j))
    have : 0 < s j := by linarith [p j hj]
    rw [integral_const_mul, (n1_mul (p j hj) ho _ _).2, sub_add_cancel, show sqr (m j - x) = sqr (x - m j) by unfold sqr; /-> ⊢ (m j - x) * (m j - x) = (x - m j) * (x - m j) -/ ring]
    --> ⊢ c j * √(s j) * (√π * (rexp (-sqr (x - m j) / s j) / √(s j))) = √π * (c j * rexp (-sqr (x - m j) / s j))
    field_simp
  have b : ∫ y, (∑ j ∈ range n, c j * √(s j) * n1 (m j) (s j - o) y) ^ 2 =
      √π * ∑ i ∈ range n, c i * ∑ j ∈ range n, hker o (m i) (s i) (m j) (s j) * c j := by
    simp only [sq]
    --> ⊢ ∫ (y : ℝ), … * ∑ j ∈ range n, c j * √(s j) * n1 (m j) (s j - o) y = …
    rw [integral_sum_mul_sum _ _ _ _ fun i hi j hj => (n1_mul (p i hi) (p j hj) _ _).1]
    --> ⊢ ∑ i ∈ range n, ∑ j ∈ range n, (c i * √(s i) * ∫ (x : ℝ), n1 (m i) (s i - o) x * n1 (m j) (s j - o) x) * (c j * √(s j)) = …
    simp only [mul_sum]
    --> ⊢ … = ∑ x ∈ range n, ∑ i ∈ range n, √π * (c x * (hker o (m x) (s x) (m i) (s i) * c i))
    exact sum_congr rfl fun i hi => sum_congr rfl fun j hj => by rw [(n1_mul (p i hi) (p j hj) _ _).2, hker]; /-> i : ℕ;  hi : i ∈ range n;  j : ℕ;  hj : j ∈ range n  ⊢ c i * √(s i) * (√π * (rexp (-sqr (m i - m j) / (s i - o + (s j - o))) / √(s i - o + (s j - o)))) * (c j * √(s j)) = √π * (c i * (√(s i) * √(s j) * (rexp (-sqr (m i - m j) / (s i - o + (s j - o))) / √(s i - o + (s j - o))) * c j)) -/ ring
  have d : ∫ y, n1 x o y ^ 2 = √π / √(o + o) := by simp [sq, (n1_mul ho ho x x).2, sqr, div_eq_mul_inv]
  rw [a, b, d] at cs
  --> cs : (√π * ∑ j ∈ range n, c j * rexp (-sqr (x - m j) / s j)) ^ 2 ≤ (√π * ∑ i ∈ range n, c i * ∑ j ∈ range n, hker o (m i) (s i) (m j) (s j) * c j) * (√π / √(o + o))
  exact abs_le_sqrt (le_of_mul_le_mul_left (a := √π ^ 2) (le_trans (le_of_eq (by ring)) (cs.trans (le_of_eq (by ring)))) (by positivity))

lemma dgauss (a u : ℝ) : HasDerivAt (fun u => exp (-a * u ^ 2)) (-2 * a * u * exp (-a * u ^ 2)) u :=
  (((hasDerivAt_id' u).fun_pow 2).const_mul (-a)).exp.congr_deriv (by simp; ring)

lemma findiff {a η : ℝ} (ha : 0 < a) (hη : 0 < η) (u : ℝ) :
    |-2 * a * u * exp (-a * u ^ 2) - (exp (-a * (u + η) ^ 2) - exp (-a * u ^ 2)) / η| ≤ 2 * a * η := by
  obtain ⟨v, hv, e⟩ := exists_hasDerivAt_eq_slope (fun u => exp (-a * u ^ 2)) _ (lt_add_of_pos_right u hη) (by fun_prop) fun x _ => dgauss a x
  --> v : ℝ;  hv : v ∈ Set.Ioo u (u + η)
  --> e : -2 * a * v * rexp (-a * v ^ 2) = (rexp (-a * (u + η) ^ 2) - rexp (-a * u ^ 2)) / (u + η - u)
  obtain ⟨w, -, k⟩ := exists_hasDerivAt_eq_slope (fun u => -2 * a * u * exp (-a * u ^ 2)) (fun u => 2 * a * ((2 * a * u ^ 2 - 1) * exp (-a * u ^ 2))) hv.1 (by fun_prop)
    fun x _ => (((hasDerivAt_id' x).const_mul _).fun_mul (dgauss a x)).congr_deriv (by ring)
  --> w : ℝ
  --> k : 2 * a * ((2 * a * w ^ 2 - 1) * rexp (-a * w ^ 2)) = (-2 * a * v * rexp (-a * v ^ 2) - -2 * a * u * rexp (-a * u ^ 2)) / (v - u)
  rw [add_sub_cancel_left] at e
  --> e : -2 * a * v * rexp (-a * v ^ 2) = (rexp (-a * (u + η) ^ 2) - rexp (-a * u ^ 2)) / η
  rw [eq_div_iff (sub_pos.2 hv.1).ne'] at k
  --> k : … * (v - u) = -2 * a * v * rexp (-a * v ^ 2) - -2 * a * u * rexp (-a * u ^ 2)
  rw [← e, abs_sub_comm, ← k, abs_mul, abs_mul (2 * a), abs_of_pos (sub_pos.2 hv.1), abs_of_pos (by positivity : 0 < 2 * a)]
  --> ⊢ 2 * a * |(2 * a * w ^ 2 - 1) * rexp (-a * w ^ 2)| * (v - u) ≤ 2 * a * η
  refine mul_le_mul (mul_le_of_le_one_right (by positivity) ?_) (by linarith [hv.2]) (sub_pos.2 hv.1).le (by positivity)
  --> ⊢ |(2 * a * w ^ 2 - 1) * rexp (-a * w ^ 2)| ≤ 1
  have y0 : 0 ≤ a * w ^ 2 := by positivity
  have := quadratic_le_exp_of_nonneg y0
  --> this : 1 + a * w ^ 2 + (a * w ^ 2) ^ 2 / 2 ≤ rexp (a * w ^ 2)
  rw [neg_mul, exp_neg, ← div_eq_mul_inv, abs_div, abs_exp, div_le_one (exp_pos _), abs_le]
  --> ⊢ -rexp (a * w ^ 2) ≤ 2 * a * w ^ 2 - 1 ∧ 2 * a * w ^ 2 - 1 ≤ rexp (a * w ^ 2)
  constructor <;> nlinarith [sq_nonneg (a * w ^ 2 - 1), sq_nonneg (a * w ^ 2)]

def fac (f : ℕ) (x : ℝ) : ℝ :=
  ∑ j ∈ range 4, fk f j * ((if fder f = 0 then 1 else -2 * fa f * (x - fm f j)) * exp (-fa f * (x - fm f j) ^ 2))
def kern (d p : ℕ) (x : ℝ) : ℝ := nw d p * exp (-sqr (x - nm d p) / ns d p)
def ev (d : ℕ) (x : ℝ) (f : ℕ → ℝ) : ℝ := f (NN d) + ∑ p ∈ range (NN d), (f p - f (NN d)) * kern d p x

lemma fa_pos (H : Hull.Facts) {f : ℕ} (hf : f < nF) : 0 < fa f :=
  one_div_pos.1 ((H.1.2 _ (H.2.2.1 f hf).1).trans (H.2.2.1 f hf).2.1)

lemma fac_near (H : Hull.Facts) {f : ℕ} (hf : f < nF) (x : ℝ) : |fac f x - ev (fd f) x (fc f)| ≤ fe f := by
  have ha := fa_pos H hf
  --> ha : 0 < fa f
  obtain ⟨⟨hη, ho⟩, hn, hF, -⟩ := H
  --> hη : 0 < feta;  ho : ∀ d < 3, 0 < hs0 d;  hn : ∀ d < 3, ∀ p < NN d, 0 ≤ nw d p ∧ hs0 d < ns d p
  --> hF : ∀ f < nF, fd f < 3 ∧ hs0 (fd f) < 1 / fa f ∧ fc f (NN (fd f)) = 0
  obtain ⟨d3, s1, z⟩ := hF f hf
  --> d3 : fd f < 3;  s1 : hs0 (fd f) < 1 / fa f;  z : fc f (NN (fd f)) = 0
  have r := rkhs (ho _ d3) (NN (fd f) + 8)
    (fun j => if j < NN (fd f) then -(nw (fd f) j * fc f j) else xc f ((j - NN (fd f)) / 2) ((j - NN (fd f)) % 2))
    (fun j => if j < NN (fd f) then nm (fd f) j else fm f ((j - NN (fd f)) / 2) - (((j - NN (fd f)) % 2 : ℕ) : ℝ) * feta)
    (fun j => if j < NN (fd f) then ns (fd f) j else 1 / fa f) (fun j _ => by split_ifs with h; exacts [(hn _ d3 j h).2, s1]) x
  rw [fe, add_comm]
  --> ⊢ |fac f x - ev (fd f) x (fc f)| ≤ ∑ j ∈ range 4, |fk f j| * (2 * fa f * feta) + √(hnorm f / √(hs0 (fd f) + hs0 (fd f)))
  refine (abs_sub_le _ (∑ l ∈ range 4, ∑ o ∈ range 2, xc f l o * exp (-sqr (x - (fm f l - (o : ℝ) * feta)) / (1 / fa f))) _).trans (add_le_add ?_ ?_)
  --> ⊢ |fac f x - ∑ l ∈ range 4, ∑ o ∈ range 2, xc f l o * rexp (-sqr (x - (fm f l - ↑o * feta)) / (1 / fa f))| ≤ …
  · rw [fac, ← sum_sub_distrib]
    --> ⊢ |∑ x_1 ∈ range 4, (fk f x_1 * ((if fder f = 0 then 1 else -2 * fa f * (x - fm f x_1)) * rexp (-fa f * (x - fm f x_1) ^ 2)) - ∑ o ∈ range 2, xc f x_1 o * rexp (-sqr (x - (fm f x_1 - ↑o * feta)) / (1 / fa f)))| ≤ …
    refine (abs_sum_le_sum_abs _ _).trans (sum_le_sum fun l _ => ?_)
    --> l : ℕ;  x✝ : l ∈ range 4
    --> ⊢ |fk f l * ((if fder f = 0 then 1 else -2 * fa f * (x - fm f l)) * rexp (-fa f * (x - fm f l) ^ 2)) - ∑ o ∈ range 2, xc f l o * rexp (-sqr (x - (fm f l - ↑o * feta)) / (1 / fa f))| ≤ |fk f l| * (2 * fa f * feta)
    have e : ∀ u, -sqr u / (1 / fa f) = -fa f * u ^ 2 := fun u => by unfold sqr; /-> u : ℝ  ⊢ -(u * u) / (1 / fa f) = -fa f * u ^ 2 -/ field_simp
    simp only [e, xc, mul_assoc (fk f l), ← mul_sum, ← mul_sub, abs_mul]
    --> ⊢ |fk f l| * |… * rexp (-fa f * (x - fm f l) ^ 2) - ∑ i ∈ range 2, (if fder f = 0 then 1 - ↑i else (2 * ↑i - 1) / feta) * rexp (-fa f * (x - (fm f l - ↑i * feta)) ^ 2)| ≤ |fk f l| * (2 * fa f * feta)
    gcongr
    --> ⊢ … ≤ 2 * fa f * feta
    simp only [sum_range_succ, sum_range_zero, Nat.cast_zero, Nat.cast_one, zero_mul, sub_zero, one_mul, ← sub_add]
    --> ⊢ |… - (0 + (if fder f = 0 then 1 else (2 * 0 - 1) / feta) * rexp (-fa f * (x - fm f l + 0) ^ 2) + (if fder f = 0 then 1 - 1 else (2 * 1 - 1) / feta) * rexp (-fa f * (x - fm f l + feta) ^ 2))| ≤ 2 * fa f * feta
    split_ifs
    --> h✝ : fder f = 0
    --> ⊢ |1 * rexp (-fa f * (x - fm f l) ^ 2) - (0 + 1 * rexp (-fa f * (x - fm f l + 0) ^ 2) + (1 - 1) * …)| ≤ 2 * fa f * feta
    · simp; /-> ⊢ 0 ≤ 2 * fa f * feta -/ positivity
    --> h✝ : ¬fder f = 0
    --> ⊢ |-2 * fa f * (x - fm f l) * rexp (-fa f * (x - fm f l) ^ 2) - (0 + (2 * 0 - 1) / feta * rexp (-fa f * (x - fm f l + 0) ^ 2) + (2 * 1 - 1) / feta * …)| ≤ 2 * fa f * feta
    · exact le_trans (congrArg abs (by ring)).le (findiff ha hη (x - fm f l))
  --> ⊢ |∑ l ∈ range 4, ∑ o ∈ range 2, xc f l o * rexp (-sqr (x - (fm f l - ↑o * feta)) / (1 / fa f)) - ev (fd f) x (fc f)| ≤ …
  · refine le_trans (le_of_eq ?_) (r.trans (le_of_eq ?_))
    --> ⊢ … = |∑ j ∈ range (NN (fd f) + 8), (if j < NN (fd f) then -(nw (fd f) j * fc f j) else xc f ((j - NN (fd f)) / 2) ((j - NN (fd f)) % 2)) * rexp (-sqr (x - if j < NN (fd f) then nm (fd f) j else fm f ((j - NN (fd f)) / 2) - ↑((j - NN (fd f)) % 2) * feta) / if j < NN (fd f) then ns (fd f) j else 1 / fa f)|
    · congr 1
      --> ⊢ ∑ l ∈ range 4, ∑ o ∈ range 2, xc f l o * rexp (-sqr (x - (fm f l - ↑o * feta)) / (1 / fa f)) - ev (fd f) x (fc f) = ∑ j ∈ range (NN (fd f) + 8), (if j < NN (fd f) then -(nw (fd f) j * fc f j) else xc f ((j - NN (fd f)) / 2) ((j - NN (fd f)) % 2)) * rexp (-sqr (x - if j < NN (fd f) then nm (fd f) j else fm f ((j - NN (fd f)) / 2) - ↑((j - NN (fd f)) % 2) * feta) / if j < NN (fd f) then ns (fd f) j else 1 / fa f)
      rw [sum_range_add _ (NN (fd f)) 8, ← sum_range_div_mod 4 2, sub_eq_neg_add, ev, z, zero_add, ← sum_neg_distrib]
      congr 1
      --> ⊢ ∑ x_1 ∈ range (NN (fd f)), -((fc f x_1 - 0) * kern (fd f) x_1 x) = ∑ x_1 ∈ range (NN (fd f)), (if x_1 < NN (fd f) then -(nw (fd f) x_1 * fc f x_1) else xc f ((x_1 - NN (fd f)) / 2) ((x_1 - NN (fd f)) % 2)) * rexp (-sqr (x - if x_1 < NN (fd f) then nm (fd f) x_1 else fm f ((x_1 - NN (fd f)) / 2) - ↑((x_1 - NN (fd f)) % 2) * feta) / if x_1 < NN (fd f) then ns (fd f) x_1 else 1 / fa f)
      · exact sum_congr rfl fun p hp => by simp only [mem_range.1 hp, if_true, kern]; /-> p : ℕ;  hp : p ∈ range (NN (fd f))  ⊢ -((fc f p - 0) * (nw (fd f) p * rexp (-sqr (x - nm (fd f) p) / ns (fd f) p))) = -(nw (fd f) p * fc f p) * rexp (-sqr (x - nm (fd f) p) / ns (fd f) p) -/ ring
      · simp
    · simp only [hnorm]; congr 2
      refine sum_congr rfl fun i _ => congrArg _ (sum_congr rfl fun j _ => congrArg (· * _) ?_)
      --> i : ℕ;  x✝¹ : i ∈ range (NN (fd f) + 8);  j : ℕ;  x✝ : j ∈ range (NN (fd f) + 8)  ⊢ (long)
      by_cases h : i < NN (fd f) ∧ j < NN (fd f)
      --> h : i < NN (fd f) ∧ j < NN (fd f)  ⊢ (long)
      · simp only [h, and_self, if_true, hK]
      --> h : ¬(i < NN (fd f) ∧ j < NN (fd f))  ⊢ (long)
      · rw [if_neg h]

lemma plain_eq {f d : ℕ} (h : plain f d = 1) : f < nF ∧ fd f = d ∧ ∀ x, fac f x = exp (-fa f * sqr (x - (nX (fat f) d + fo f 0))) := by
  simp only [plain, ite_eq_left_iff, zero_ne_one, imp_false, not_not] at h
  --> h : f < nF ∧ fd f = d ∧ fder f = 0 ∧ fk f 0 = 1 ∧ fk f 1 = 0 ∧ fk f 2 = 0 ∧ fk f 3 = 0
  exact ⟨h.1, h.2.1, fun x => by simp [fac, sum_range_succ, h, fm, sqr_eq]⟩

lemma kern_nonneg (H : Hull.Facts) {d p : ℕ} (hd : d < 3) (hp : p ∈ range (NN d)) (x) : 0 ≤ kern d p x :=
  mul_nonneg (H.2.1 d hd p (mem_range.1 hp)).1 (exp_pos _).le

lemma kern_le (H : Hull.Facts) {d : ℕ} (hd : d < 3) (x : ℝ) : ∑ p ∈ range (NN d), kern d p x ≤ 1 := by
  obtain ⟨⟨-, H1⟩, -, -, -, hp, hs, -⟩ := H
  --> H1 : ∀ d < 3, 0 < hs0 d;  hp : ∀ d < 3, ∀ j < NN d + 6, hs0 d < fls d j
  --> hs : ∀ d < 3, fle d ≤ 1 ∧ √((∑ i ∈ range (NN d + 6), flc d i * ∑ j ∈ range (NN d + 6), hker (hs0 d) (flm d i) (fls d i) (flm d j) (fls d j) * flc d j) / √(hs0 d + hs0 d)) ≤ fle d
  have r := (le_abs_self _).trans ((rkhs (H1 d hd) _ (flc d) (flm d) (fls d) (hp d hd) x).trans (hs d hd).2)
  --> r : ∑ j ∈ range (NN d + 6), flc d j * rexp (-sqr (x - flm d j) / fls d j) ≤ fle d
  obtain ⟨e, he⟩ : ∃ e, e = exp (-fl0 * sqr x) := ⟨_, rfl⟩
  have a : ∑ j ∈ range (NN d), flc d j * exp (-sqr (x - flm d j) / fls d j) = ∑ p ∈ range (NN d), kern d p x :=
    sum_congr rfl fun p hp => by simp only [flc, flm, fls, mem_range.1 hp, if_true, kern]
  have b : ∀ k, flc d (NN d + k) * exp (-sqr (x - flm d (NN d + k)) / fls d (NN d + k)) = -((1 - fle d) * (flat k * e ^ (k + 1))) := fun k => by
    --> k : ℕ
    --> ⊢ flc d (NN d + k) * rexp (-sqr (x - flm d (NN d + k)) / fls d (NN d + k)) = -((1 - fle d) * (flat k * e ^ (k + 1)))
    simp only [flc, flm, fls, Nat.not_lt.2 (Nat.le_add_right _ k), if_false, Nat.add_sub_cancel_left, sub_zero, one_div, div_inv_eq_mul]
    --> ⊢ -((1 - fle d) * flat k) * rexp (-sqr x * ((↑k + 1) * fl0)) = -((1 - fle d) * (flat k * e ^ (k + 1)))
    rw [he, ← exp_nat_mul]; push_cast; /-> ⊢ … = -((1 - fle d) * (flat k * rexp ((↑k + 1) * (-fl0 * sqr x)))) -/ ring_nf
  have f1 : ∑ k ∈ range 6, flat k * e ^ (k + 1) ≤ 1 := by
    have : 0 ≤ (1 - e) ^ 6 := by positivity
    norm_num [sum_range_succ, flat]; /-> ⊢ 6 * e + -(15 * e ^ 2) + 20 * e ^ 3 + -(15 * e ^ 4) + 6 * e ^ 5 ≤ 1 + e ^ 6 -/ linarith
  rw [sum_range_add _ _ 6, a] at r
  --> r : ∑ p ∈ range (NN d), kern d p x + ∑ x_1 ∈ range 6, flc d (NN d + x_1) * rexp (-sqr (x - flm d (NN d + x_1)) / fls d (NN d + x_1)) ≤ fle d
  simp only [b, sum_neg_distrib, ← mul_sum] at r
  --> r : ∑ p ∈ range (NN d), kern d p x + -((1 - fle d) * ∑ i ∈ range 6, flat i * e ^ (i + 1)) ≤ fle d
  linarith [mul_le_mul_of_nonneg_left f1 (sub_nonneg.2 (hs d hd).1)]

def avg1 (H : Hull.Facts) (d : ℕ) (hd : d < 3) (x : ℝ) : Avg fun p : ℕ => p < NN d + 1 where
  E := ev d x
  add f g := by simp only [ev, sub_mul, add_mul, sum_add_distrib, sum_sub_distrib]; ring
  mul c f := by simp only [ev, ← mul_sub, mul_assoc, ← mul_sum, mul_add]
  const c := by simp [ev]
  mono f g h := by
    --> ⊢ ev d x f ≤ ev d x g
    simp only [ev, sub_mul, sum_sub_distrib, ← mul_sum]
    --> ⊢ f (NN d) + (∑ x_1 ∈ range (NN d), f x_1 * kern d x_1 x - f (NN d) * ∑ i ∈ range (NN d), kern d i x) ≤ g (NN d) + (∑ x_1 ∈ range (NN d), g x_1 * kern d x_1 x - g (NN d) * ∑ i ∈ range (NN d), kern d i x)
    have a := sum_le_sum fun p hp => mul_le_mul_of_nonneg_right (h p (Nat.lt_succ_of_lt (mem_range.1 hp))) (kern_nonneg H hd hp x)
    --> a : ∑ i ∈ range (NN d), f i * kern d i x ≤ ∑ i ∈ range (NN d), g i * kern d i x
    have b := mul_nonneg (sub_nonneg.2 (h _ (Nat.lt_succ_self _))) (sub_nonneg.2 (kern_le H hd x))
    --> b : 0 ≤ (g (NN d) - f (NN d)) * (1 - ∑ p ∈ range (NN d), kern d p x)
    linarith

def avg3 (H : Hull.Facts) (x : Space) := (avg1 H 0 (by omega) (x 0)).prod ((avg1 H 1 (by omega) (x 1)).prod (avg1 H 2 (by omega) (x 2)))

def tk (n : ℕ → ℕ) (C : ℕ → ℕ → ℕ → ℝ) (X Y Z : ℕ → ℝ) : ℝ :=
  ∑ c ∈ range (n 2), (∑ b ∈ range (n 1), (∑ a ∈ range (n 0), C a b c * X a) * Y b) * Z c
def box (n : ℕ → ℕ) : Finset (ℕ × ℕ × ℕ) := range (n 2) ×ˢ range (n 1) ×ˢ range (n 0)
lemma mem_box {n : ℕ → ℕ} {v} (h : v ∈ box n) : v.2.2 < n 0 ∧ v.2.1 < n 1 ∧ v.1 < n 2 := by
  simp only [box, mem_product, mem_range] at h; /-> h : v.1 < n 2 ∧ v.2.1 < n 1 ∧ v.2.2 < n 0 -/ tauto
lemma tk_box (n C X Y Z) : tk n C X Y Z = ∑ v ∈ box n, C v.2.2 v.2.1 v.1 * (X v.2.2 * Y v.2.1 * Z v.1) := by
  simp only [tk, box, sum_product, sum_mul, mul_assoc]
lemma tk_congr {n C} {X Y Z X' Y' Z' : ℕ → ℝ} (hx : ∀ a < n 0, X a = X' a) (hy : ∀ a < n 1, Y a = Y' a) (hz : ∀ a < n 2, Z a = Z' a) :
    tk n C X Y Z = tk n C X' Y' Z' := by
  rw [tk_box, tk_box]
  --> ⊢ ∑ v ∈ box n, C v.2.2 v.2.1 v.1 * (X v.2.2 * Y v.2.1 * Z v.1) = ∑ v ∈ box n, C v.2.2 v.2.1 v.1 * (X' v.2.2 * Y' v.2.1 * Z' v.1)
  exact sum_congr rfl fun v hv => by rw [hx _ (mem_box hv).1, hy _ (mem_box hv).2.1, hz _ (mem_box hv).2.2]

lemma avg_tk (H : Hull.Facts) (x : Space) (n C) (X Y Z : ℕ → ℕ → ℝ) :
    (avg3 H x).E (fun v => tk n C (X · v.1) (Y · v.2.1) (Z · v.2.2)) =
      tk n C (fun a => ev 0 (x 0) (X a)) (fun a => ev 1 (x 1) (Y a)) fun a => ev 2 (x 2) (Z a) := by
  simp only [avg3, Avg.prod_E, tk, Avg.sum, Avg.mul, Avg.mulr]; /-> ⊢ ∑ x_1 ∈ range (n 2), (∑ x_2 ∈ range (n 1), (∑ x_3 ∈ range (n 0), C x_3 x_2 x_1 * (avg1 H 0 avg3._proof_4 (x.ofLp 0)).E (X x_3)) * (avg1 H 1 avg3._proof_5 (x.ofLp 1)).E (Y x_2)) * (avg1 H 2 avg3._proof_6 (x.ofLp 2)).E (Z x_1) = ∑ x_1 ∈ range (n 2), (∑ x_2 ∈ range (n 1), (∑ x_3 ∈ range (n 0), C x_3 x_2 x_1 * ev 0 (x.ofLp 0) (X x_3)) * ev 1 (x.ofLp 1) (Y x_2)) * ev 2 (x.ofLp 2) (Z x_1) -/ rfl

end W
end
end

-- Module Tuck
def Tuck.Facts : Prop :=
  ((0 : ℝ) < (Numerics.«qeta»)) ∧
  (∀ «B» : ℕ, «B» < Numerics.«nT» → (∀ «d» : ℕ, «d» < (3 : ℕ) → (∀ «a» : ℕ, «a» < (Numerics.«tn» «B» «d») → (((Numerics.«ti» «B» «d» «a») < (Numerics.«nF»)) ∧ ((Numerics.«fd» (Numerics.«ti» «B» «d» «a»)) = «d»))))) ∧
  (∀ «p» : ℕ, «p» < ((Numerics.«NN» (0 : ℕ)) + (1 : ℕ)) → ((Numerics.«slab» «p») = (0 : ℕ))) ∧
  True
section
/-! The potential above its floor is at least the inverse of an explicit separable function. -/
noncomputable section
namespace W
open QM Finset Numerics Real

def tuck (B : ℕ) (x : Space) : ℝ :=
  tk (tn B) (tC B) (fun a => fac (ti B 0 a) (x 0)) (fun a => fac (ti B 1 a) (x 1)) fun a => fac (ti B 2 a) (x 2)
def tval (B : ℕ) (v : ℕ × ℕ × ℕ) : ℝ :=
  tk (tn B) (tC B) (fun a => fc (ti B 0 a) v.1) (fun a => fc (ti B 1 a) v.2.1) fun a => fc (ti B 2 a) v.2.2
def oV (d a p : ℕ) : ℝ := if oZ d p a = 1 then oU d p a else 0
def oval (k : ℕ) (v : ℕ × ℕ × ℕ) : ℝ := tk oN (oC k) (oV 0 · v.1) (oV 1 · v.2.1) (oV 2 · v.2.2)
def Om (k : ℕ) (x : Space) : ℝ := tk oN (oC k) (fun a => ev 0 (x 0) (oV 0 a)) (fun a => ev 1 (x 1) (oV 1 a)) fun a => ev 2 (x 2) (oV 2 a)

lemma near_mul {g a M e g' a' M' e' : ℝ} (h : |g - a| ≤ e ∧ |a| ≤ M) (k : |g' - a'| ≤ e' ∧ |a'| ≤ M') :
    |g * g' - a * a'| ≤ (M + e) * (M' + e') - M * M' ∧ |a * a'| ≤ M * M' := by
  have m : ∀ {x X y Y : ℝ}, |x| ≤ X → |y| ≤ Y → |x * y| ≤ X * Y := fun a b => by
    --> h : |g - a✝| ≤ e ∧ |a✝| ≤ M;  a : |x✝| ≤ X✝;  b : |y✝| ≤ Y✝  ⊢ |x✝ * y✝| ≤ X✝ * Y✝
    rw [abs_mul]; /-> ⊢ |x✝| * |y✝| ≤ X✝ * Y✝ -/ exact mul_le_mul a b (abs_nonneg _) ((abs_nonneg _).trans a)
  refine ⟨?_, m h.2 k.2⟩
  --> ⊢ |g * g' - a * a'| ≤ (M + e) * (M' + e') - M * M'
  have a1 := abs_le.1 (m h.1 k.1); have a2 := abs_le.1 (m h.1 k.2); have a3 := abs_le.1 (m h.2 k.1)
  --> a1 : -(e * e') ≤ (g - a) * (g' - a') ∧ (g - a) * (g' - a') ≤ e * e'
  --> a2 : -(e * M') ≤ (g - a) * a' ∧ (g - a) * a' ≤ e * M'
  --> a3 : -(M * e') ≤ a * (g' - a') ∧ a * (g' - a') ≤ M * e'
  rw [abs_le]; /-> ⊢ -((M + e) * (M' + e') - M * M') ≤ g * g' - a * a' ∧ g * g' - a * a' ≤ (M + e) * (M' + e') - M * M' -/ constructor <;> linarith [a1.1, a1.2, a2.1, a2.2, a3.1, a3.2]

lemma tuck_near (H : Hull.Facts) (T : Tuck.Facts) {B : ℕ} (hB : B < nT) (x : Space) : |tuck B x - (avg3 H x).E (tval B)| ≤ terr B := by
  have k : ∀ d (hd : d < 3), ∀ a < tn B d, ∀ u, |fac (ti B d a) u - ev d u (fc (ti B d a))| ≤ fe (ti B d a) ∧ |ev d u (fc (ti B d a))| ≤ fM (ti B d a) := by
    intro d hd a ha u
    --> d : ℕ;  hd : d < 3;  a : ℕ;  ha : a < tn B d;  u : ℝ
    obtain ⟨f1, f2⟩ := T.2.1 B hB d hd a ha
    --> f1 : ti B d a < nF;  f2 : fd (ti B d a) = d
    have a1 := fac_near H f1 u; have a2 := H.2.2.2.1 _ f1
    --> a1 : |fac (ti B d a) u - ev (fd (ti B d a)) u (fc (ti B d a))| ≤ fe (ti B d a)
    --> a2 : ∀ p < NN (fd (ti B d a)) + 1, |fc (ti B d a) p| ≤ fM (ti B d a)
    rw [f2] at a1 a2
    --> a1 : |fac (ti B d a) u - ev d u (fc (ti B d a))| ≤ fe (ti B d a)
    --> a2 : ∀ p < NN d + 1, |fc (ti B d a) p| ≤ fM (ti B d a)
    exact ⟨a1, abs_le.2 ⟨((avg1 H d hd u).const _).ge.trans ((avg1 H d hd u).mono _ _ fun p hp => (abs_le.1 (a2 p hp)).1),
      ((avg1 H d hd u).mono _ _ fun p hp => (abs_le.1 (a2 p hp)).2).trans ((avg1 H d hd u).const _).le⟩⟩
  unfold tval
  --> ⊢ |tuck B x - (avg3 H x).E fun v => tk (tn B) (tC B) (fun a => fc (ti B 0 a) v.1) (fun a => fc (ti B 1 a) v.2.1) fun a => fc (ti B 2 a) v.2.2| ≤ terr B
  rw [avg_tk H x _ _ (fun a => fc (ti B 0 a)) (fun a => fc (ti B 1 a)) (fun a => fc (ti B 2 a)), tuck, tk_box, tk_box, ← sum_sub_distrib]
  --> ⊢ |∑ x_1 ∈ box (tn B), (tC B x_1.2.2 x_1.2.1 x_1.1 * (fac (ti B 0 x_1.2.2) (x.ofLp 0) * fac (ti B 1 x_1.2.1) (x.ofLp 1) * fac (ti B 2 x_1.1) (x.ofLp 2)) - tC B x_1.2.2 x_1.2.1 x_1.1 * (ev 0 (x.ofLp 0) (fc (ti B 0 x_1.2.2)) * ev 1 (x.ofLp 1) (fc (ti B 1 x_1.2.1)) * ev 2 (x.ofLp 2) (fc (ti B 2 x_1.1))))| ≤ terr B
  refine (abs_sum_le_sum_abs _ _).trans ?_
  --> ⊢ ∑ i ∈ box (tn B), |tC B i.2.2 i.2.1 i.1 * (fac (ti B 0 i.2.2) (x.ofLp 0) * fac (ti B 1 i.2.1) (x.ofLp 1) * fac (ti B 2 i.1) (x.ofLp 2)) - tC B i.2.2 i.2.1 i.1 * (ev 0 (x.ofLp 0) (fc (ti B 0 i.2.2)) * ev 1 (x.ofLp 1) (fc (ti B 1 i.2.1)) * ev 2 (x.ofLp 2) (fc (ti B 2 i.1)))| ≤ terr B
  simp only [box, sum_product, terr]
  refine sum_le_sum fun c hc => sum_le_sum fun b hb => sum_le_sum fun a ha => ?_
  --> c : ℕ;  hc : c ∈ range (tn B 2);  b : ℕ;  hb : b ∈ range (tn B 1);  a : ℕ;  ha : a ∈ range (tn B 0)
  --> ⊢ |tC B a b c * (fac (ti B 0 a) (x.ofLp 0) * fac (ti B 1 b) (x.ofLp 1) * fac (ti B 2 c) (x.ofLp 2)) - tC B a b c * (ev 0 (x.ofLp 0) (fc (ti B 0 a)) * ev 1 (x.ofLp 1) (fc (ti B 1 b)) * ev 2 (x.ofLp 2) (fc (ti B 2 c)))| ≤ |tC B a b c| * terr3 (ti B 0 a) (ti B 1 b) (ti B 2 c)
  rw [← mul_sub, abs_mul]
  --> ⊢ |tC B a b c| * |… * fac (ti B 2 c) (x.ofLp 2) - … * ev 2 (x.ofLp 2) (fc (ti B 2 c))| ≤ …
  refine mul_le_mul_of_nonneg_left ((near_mul (near_mul (k 0 (by omega) a (mem_range.1 ha) _) (k 1 (by omega) b (mem_range.1 hb) _))
    (k 2 (by omega) c (mem_range.1 hc) _)).1.trans (le_of_eq (by unfold terr3; ring))) (abs_nonneg _)

def Dfun (k : ℕ) (s : ℝ) (V : ℕ → ℝ) : ℝ := qd k + ∑ m ∈ range nS, V (8 + m) + ∑ b ∈ range (rn 2), (V (tB k b) + V (tB k b + 1)) -
  qt k 0 * V 3 - qt k 1 * V 7 - s * qsq k (V 0) (V 1) (V 2) (V 4) (V 5) (V 6)

lemma nodes (T : Tuck.Facts) (v : ℕ × ℕ × ℕ) (hv : v.1 < NN 0 + 1 ∧ v.2.1 < NN 1 + 1 ∧ v.2.2 < NN 2 + 1) :
    (|tval 3 v| + terr 3 ≤ gmx 0 ∧ |tval 7 v| + terr 7 ≤ gmx 1) ∧
      ∀ k < nC, 0 < oval k v ∧ 1 ≤ Dfun k (1 + qeta) (tval · v) * oval k v := by
  have h := T.2.2.1 v.1 hv.1
  --> h : slab v.1 = 0
  have z01 : ∀ (c : Prop) [Decidable c], (if c then 0 else 1 : ℕ) = 0 ↔ c := by intro c _; simp
  have e : ∀ B q r, ∑ c ∈ range (tn B 2), (if c < tn B 2 then ∑ b ∈ range (tn B 1), (if c < tn B 2 then (if b < tn B 1 then
      ∑ a ∈ range (tn B 0), tC B a b c * fc (ti B 0 a) v.1 else 0) else 0) * fc (ti B 1 b) q else 0) * tZ r B c = tval B (v.1, q, r) := by
    intro B q r
    --> B q r : ℕ
    refine sum_congr rfl fun c hc => ?_
    --> c : ℕ;  hc : c ∈ range (tn B 2)
    --> ⊢ … = (∑ b ∈ range (tn B 1), (∑ a ∈ range (tn B 0), tC B a b c * (fun a => fc (ti B 0 a) (v.1, q, r).1) a) * (fun a => fc (ti B 1 a) (v.1, q, r).2.1) b) * (fun a => fc (ti B 2 a) (v.1, q, r).2.2) c
    simp only [mem_range.1 hc, if_true, tZ]; congr 1
    --> ⊢ ∑ x ∈ range (tn B 1), (if x < tn B 1 then ∑ a ∈ range (tn B 0), tC B a x c * fc (ti B 0 a) v.1 else 0) * fc (ti B 1 x) q = ∑ x ∈ range (tn B 1), (∑ x_1 ∈ range (tn B 0), tC B x_1 x c * fc (ti B 0 x_1) v.1) * fc (ti B 1 x) q
    exact sum_congr rfl fun b hb => by rw [if_pos (mem_range.1 hb)]
  simp only [slab, e] at h
  simp only [sum_eq_zero_iff, mem_range, Nat.add_eq_zero_iff, okp, z01] at h
  simp only [oval, tk, oV, mul_ite, mul_zero]
  exact h v.2.1 hv.2.1 v.2.2 hv.2.2

lemma tB_lt {k b : ℕ} (hk : k < nC) (hb : b < rn 2) : tB k b + 1 < nT := by
  unfold tB nT; /-> ⊢ 8 + nS + (k * rn 2 + b) * 2 + 1 < 8 + nS + nC * rn 2 * 2 -/ nlinarith

lemma g_bound (H : Hull.Facts) (T : Tuck.Facts) (x : Space) : |tuck 3 x| ≤ gmx 0 ∧ |tuck 7 x| ≤ gmx 1 := by
  have k : ∀ B < 8, ∀ g, (∀ v : ℕ × ℕ × ℕ, v.1 < NN 0 + 1 ∧ v.2.1 < NN 1 + 1 ∧ v.2.2 < NN 2 + 1 → |tval B v| + terr B ≤ g) → |tuck B x| ≤ g := by
    intro B hB g h
    --> B : ℕ;  hB : B < 8;  g : ℝ
    --> h : ∀ (v : ℕ × ℕ × ℕ), v.1 < NN 0 + 1 ∧ v.2.1 < NN 1 + 1 ∧ v.2.2 < NN 2 + 1 → |tval B v| + terr B ≤ g
    have a := abs_le.1 (tuck_near H T (B := B) (by unfold nT; omega) x)
    --> a : -terr B ≤ tuck B x - (avg3 H x).E (tval B) ∧ tuck B x - (avg3 H x).E (tval B) ≤ terr B
    have b := (avg3 H x).mono (tval B) (fun _ => g - terr B) fun v hv => by linarith [h v hv, le_abs_self (tval B v)]
    --> b : (avg3 H x).E (tval B) ≤ (avg3 H x).E fun x => g - terr B
    have c := (avg3 H x).mono (fun _ => terr B - g) (tval B) fun v hv => by linarith [h v hv, neg_abs_le (tval B v)]
    --> c : ((avg3 H x).E fun x => terr B - g) ≤ (avg3 H x).E (tval B)
    rw [Avg.const] at b c
    --> b : (avg3 H x).E (tval B) ≤ g - terr B;  c : terr B - g ≤ (avg3 H x).E (tval B)
    exact abs_le.2 ⟨by linarith [a.1], by linarith [a.2]⟩
  exact ⟨k 3 (by omega) _ fun v hv => (nodes T v hv).1.1, k 7 (by omega) _ fun v hv => (nodes T v hv).1.2⟩

def Derr (k : ℕ) : ℝ := ∑ m ∈ range nS, terr (8 + m) + ∑ b ∈ range (rn 2), (terr (tB k b) + terr (tB k b + 1)) + |qt k 0| * terr 3 + |qt k 1| * terr 7 +
  (1 + 1 / qeta) * ∑ j ∈ range 3, ∑ d ∈ range 3, (|qa k j 1| * terr d + |qa k j 2| * terr (d + 4)) ^ 2

lemma pointwise (H : Hull.Facts) (T : Tuck.Facts) {k : ℕ} (hk : k < nC) (x : Space) (f u : ℝ) :
    2 * (f * u) ≤ Om k x * (f * f) + (Dfun k 1 (tuck · x) + Derr k) * u ^ 2 := by
  have hη : 0 < qeta := T.1
  have m := (avg3 H x).mono (fun _ => 2 * (f * u)) (fun v => oval k v * (f * f) + Dfun k (1 + qeta) (tval · v) * u ^ 2) fun v hv => by
    --> v : ℕ × ℕ × ℕ;  hv : v.1 < NN 0 + 1 ∧ v.2.1 < NN 1 + 1 ∧ v.2.2 < NN 2 + 1
    --> ⊢ 2 * (f * u) ≤ oval k v * (f * f) + (Dfun k (1 + qeta) fun x => tval x v) * u ^ 2
    obtain ⟨a, b⟩ := (nodes T v hv).2 k hk
    --> a : 0 < oval k v;  b : 1 ≤ (Dfun k (1 + qeta) fun x => tval x v) * oval k v
    refine le_of_mul_le_mul_left ?_ a
    --> ⊢ oval k v * (2 * (f * u)) ≤ oval k v * (oval k v * (f * f) + (Dfun k (1 + qeta) fun x => tval x v) * u ^ 2)
    nlinarith [sq_nonneg (oval k v * f - u), mul_le_mul_of_nonneg_right b (sq_nonneg u)]
  --> m : ((avg3 H x).E fun x => 2 * (f * u)) ≤ (avg3 H x).E fun v => oval k v * (f * f) + (Dfun k (1 + qeta) fun x => tval x v) * u ^ 2
  rw [Avg.const, Avg.add, Avg.mulr, Avg.mulr, show (avg3 H x).E (oval k) = Om k x from avg_tk H x _ _ _ _ _] at m
  --> m : 2 * (f * u) ≤ Om k x * (f * f) + ((avg3 H x).E fun v => Dfun k (1 + qeta) fun x => tval x v) * u ^ 2
  refine m.trans (add_le_add le_rfl (mul_le_mul_of_nonneg_right ?_ (sq_nonneg u)))
  --> ⊢ ((avg3 H x).E fun v => Dfun k (1 + qeta) fun x => tval x v) ≤ (Dfun k 1 fun x_1 => tuck x_1 x) + Derr k
  have n := fun B hB => tuck_near H T (B := B) hB x
  --> n : ∀ B < nT, |tuck B x - (avg3 H x).E (tval B)| ≤ terr B
  clear m
  generalize avg3 H x = E at *
  --> E : Avg fun i => i.1 < NN 0 + 1 ∧ i.2.1 < NN 1 + 1 ∧ i.2.2 < NN 2 + 1
  --> n : ∀ B < nT, |tuck B x - E.E (tval B)| ≤ terr B
  --> ⊢ (E.E fun v => Dfun k (1 + qeta) fun x => tval x v) ≤ (Dfun k 1 fun x_1 => tuck x_1 x) + Derr k
  have lo : ∀ B < nT, E.E (tval B) ≤ tuck B x + terr B := fun B hB => by linarith [(abs_le.1 (n B hB)).1]
  have sc : ∀ c : ℝ, ∀ B < 8, |c * (tuck B x - E.E (tval B))| ≤ |c| * terr B := fun c B hB => by
    --> c : ℝ;  B : ℕ;  hB : B < 8  ⊢ |c * (tuck B x - E.E (tval B))| ≤ |c| * terr B
    rw [abs_mul]; /-> ⊢ |c| * |tuck B x - E.E (tval B)| ≤ |c| * terr B -/ exact mul_le_mul_of_nonneg_left (n B (by unfold nT; omega)) (abs_nonneg _)
  have sq1 : ∀ c a b : ℝ, ∀ d < 3, sqr (c + (a * tuck d x + b * tuck (d + 4) x)) ≤
      (1 + qeta) * E.E (fun v => sqr (c + (a * tval d v + b * tval (d + 4) v))) + (1 + 1 / qeta) * (|a| * terr d + |b| * terr (d + 4)) ^ 2 := by
    intro c a b d hd
    --> c a b : ℝ;  d : ℕ;  hd : d < 3
    have j := E.sq fun v => c + (a * tval d v + b * tval (d + 4) v)
    --> j : (E.E fun v => c + (a * tval d v + b * tval (d + 4) v)) ^ 2 ≤ E.E fun i => (c + (a * tval d i + b * tval (d + 4) i)) ^ 2
    rw [E.add, E.const, E.add, E.mul, E.mul] at j
    --> j : (c + (a * E.E (tval d) + b * E.E (tval (d + 4)))) ^ 2 ≤ …
    have e := abs_le.1 ((abs_add_le _ _).trans (add_le_add (sc a d (by omega)) (sc b (d + 4) (by omega))))
    --> e : -(|a| * terr d + |b| * terr (d + 4)) ≤ a * (tuck d x - E.E (tval d)) + b * (tuck (d + 4) x - E.E (tval (d + 4))) ∧ a * (tuck d x - E.E (tval d)) + b * (tuck (d + 4) x - E.E (tval (d + 4))) ≤ |a| * terr d + |b| * terr (d + 4)
    simp only [sqr_eq]
    --> ⊢ … ^ 2 ≤ ((1 + qeta) * E.E fun v => … ^ 2) + …
    refine le_trans ?_ (add_le_add (mul_le_mul_of_nonneg_left j (by positivity)) (mul_le_mul_of_nonneg_left (sq_le_sq' e.1 e.2) (by positivity)))
    --> ⊢ … ≤ (1 + qeta) * (c + (a * E.E (tval d) + b * E.E (tval (d + 4)))) ^ 2 + (1 + 1 / qeta) * (a * (tuck d x - E.E (tval d)) + b * (tuck (d + 4) x - E.E (tval (d + 4)))) ^ 2
    have y : ∀ X Y : ℝ, (X + Y) ^ 2 ≤ (1 + qeta) * X ^ 2 + (1 + 1 / qeta) * Y ^ 2 := fun X Y => by
      --> X Y : ℝ  ⊢ (X + Y) ^ 2 ≤ (1 + qeta) * X ^ 2 + (1 + 1 / qeta) * Y ^ 2
      rw [← sub_nonneg]; refine le_of_le_of_eq (b := (qeta * X - Y) ^ 2 / qeta) (by positivity) ?_
      --> ⊢ (qeta * X - Y) ^ 2 / qeta = (1 + qeta) * X ^ 2 + (1 + 1 / qeta) * Y ^ 2 - (X + Y) ^ 2
      field_simp; /-> ⊢ (qeta * X - Y) ^ 2 = qeta * X ^ 2 * (1 + qeta) + Y ^ 2 * (qeta + 1) - qeta * (X + Y) ^ 2 -/ ring
    exact le_trans (le_of_eq (by ring)) (y _ _)
  have s3 : qsq k (tuck 0 x) (tuck 1 x) (tuck 2 x) (tuck 4 x) (tuck 5 x) (tuck 6 x) ≤
      (1 + qeta) * E.E (fun v => qsq k (tval 0 v) (tval 1 v) (tval 2 v) (tval 4 v) (tval 5 v) (tval 6 v)) +
      (1 + 1 / qeta) * ∑ j ∈ range 3, ∑ d ∈ range 3, (|qa k j 1| * terr d + |qa k j 2| * terr (d + 4)) ^ 2 := by
    simp only [qsq, E.sum, E.add]
    --> ⊢ ∑ j ∈ range 3, (sqr (qa k j 1 * tuck 0 x + qa k j 2 * tuck 4 x) + sqr (qa k j 1 * tuck 1 x + qa k j 2 * tuck 5 x) + sqr (qa k j 0 + (qa k j 1 * tuck 2 x + qa k j 2 * tuck 6 x))) ≤ (1 + qeta) * ∑ x ∈ range 3, (((E.E fun i => sqr (qa k x 1 * tval 0 i + qa k x 2 * tval 4 i)) + E.E fun i => sqr (qa k x 1 * tval 1 i + qa k x 2 * tval 5 i)) + E.E fun i => sqr (qa k x 0 + (qa k x 1 * tval 2 i + qa k x 2 * tval 6 i))) + …
    rw [mul_sum, mul_sum, ← sum_add_distrib]
    --> ⊢ … ≤ ∑ x ∈ range 3, ((1 + qeta) * … + (1 + 1 / qeta) * ∑ d ∈ range 3, (|qa k x 1| * terr d + |qa k x 2| * terr (d + 4)) ^ 2)
    refine sum_le_sum fun j _ => ?_
    --> j : ℕ;  x✝ : j ∈ range 3
    --> ⊢ … + … ≤ (1 + qeta) * (((E.E fun i => sqr (qa k j 1 * tval 0 i + qa k j 2 * tval 4 i)) + E.E fun i => sqr (qa k j 1 * tval 1 i + qa k j 2 * tval 5 i)) + E.E fun i => sqr (qa k j 0 + (qa k j 1 * tval 2 i + qa k j 2 * tval 6 i))) + (1 + 1 / qeta) * ∑ d ∈ range 3, (|qa k j 1| * terr d + |qa k j 2| * terr (d + 4)) ^ 2
    have a0 := sq1 0 (qa k j 1) (qa k j 2) 0 (by omega)
    --> a0 : sqr (0 + (qa k j 1 * tuck 0 x + qa k j 2 * tuck (0 + 4) x)) ≤ ((1 + qeta) * E.E fun v => sqr (0 + (qa k j 1 * tval 0 v + qa k j 2 * tval (0 + 4) v))) + (1 + 1 / qeta) * (|qa k j 1| * terr 0 + |qa k j 2| * terr (0 + 4)) ^ 2
    have a1 := sq1 0 (qa k j 1) (qa k j 2) 1 (by omega)
    --> a1 : sqr (0 + (qa k j 1 * tuck 1 x + qa k j 2 * tuck (1 + 4) x)) ≤ ((1 + qeta) * E.E fun v => sqr (0 + (qa k j 1 * tval 1 v + qa k j 2 * tval (1 + 4) v))) + (1 + 1 / qeta) * (|qa k j 1| * terr 1 + |qa k j 2| * terr (1 + 4)) ^ 2
    have a2 := sq1 (qa k j 0) (qa k j 1) (qa k j 2) 2 (by omega)
    --> a2 : sqr (qa k j 0 + (qa k j 1 * tuck 2 x + qa k j 2 * tuck (2 + 4) x)) ≤ ((1 + qeta) * E.E fun v => sqr (qa k j 0 + (qa k j 1 * tval 2 v + qa k j 2 * tval (2 + 4) v))) + (1 + 1 / qeta) * (|qa k j 1| * terr 2 + |qa k j 2| * terr (2 + 4)) ^ 2
    simp only [zero_add, Nat.reduceAdd, sum_range_succ, sum_range_zero] at a0 a1 a2 ⊢
    --> a2 : sqr (qa k j 0 + (qa k j 1 * tuck 2 x + qa k j 2 * tuck 6 x)) ≤ ((1 + qeta) * E.E fun v => sqr (qa k j 0 + (qa k j 1 * tval 2 v + qa k j 2 * tval 6 v))) + (1 + 1 / qeta) * (|qa k j 1| * terr 2 + |qa k j 2| * terr 6) ^ 2
    --> a0 : sqr (qa k j 1 * tuck 0 x + qa k j 2 * tuck 4 x) ≤ ((1 + qeta) * E.E fun v => sqr (qa k j 1 * tval 0 v + qa k j 2 * tval 4 v)) + (1 + 1 / qeta) * (|qa k j 1| * terr 0 + |qa k j 2| * terr 4) ^ 2
    --> a1 : sqr (qa k j 1 * tuck 1 x + qa k j 2 * tuck 5 x) ≤ ((1 + qeta) * E.E fun v => sqr (qa k j 1 * tval 1 v + qa k j 2 * tval 5 v)) + (1 + 1 / qeta) * (|qa k j 1| * terr 1 + |qa k j 2| * terr 5) ^ 2
    --> ⊢ … ≤ … + (1 + 1 / qeta) * ((|qa k j 1| * terr 0 + |qa k j 2| * terr 4) ^ 2 + (|qa k j 1| * terr 1 + |qa k j 2| * terr 5) ^ 2 + (|qa k j 1| * terr 2 + |qa k j 2| * terr 6) ^ 2)
    linarith
  have s1 := sum_le_sum (s := range nS) fun m hm => lo (8 + m) (by have := mem_range.1 hm; unfold nT; /-> m : ℕ;  hm : m ∈ range nS;  this : m < nS  ⊢ 8 + m < 8 + nS + nC * rn 2 * 2 -/ omega)
  --> s1 : ∑ i ∈ range nS, E.E (tval (8 + i)) ≤ ∑ i ∈ range nS, (tuck (8 + i) x + terr (8 + i))
  have s2 := sum_le_sum (s := range (rn 2)) fun b hb => add_le_add (lo (tB k b) (Nat.lt_of_succ_lt (tB_lt hk (mem_range.1 hb)))) (lo _ (tB_lt hk (mem_range.1 hb)))
  --> s2 : ∑ i ∈ range (rn 2), (E.E (tval (tB k i)) + E.E (tval (tB k i + 1))) ≤ ∑ i ∈ range (rn 2), (tuck (tB k i) x + terr (tB k i) + (tuck (tB k i + 1) x + terr (tB k i + 1)))
  have t0 := (abs_le.1 (sc (qt k 0) 3 (by omega))).2
  --> t0 : qt k 0 * (tuck 3 x - E.E (tval 3)) ≤ |qt k 0| * terr 3
  have t1 := (abs_le.1 (sc (qt k 1) 7 (by omega))).2
  --> t1 : qt k 1 * (tuck 7 x - E.E (tval 7)) ≤ |qt k 1| * terr 7
  simp only [Dfun, E.sub, E.add, E.const, E.sum, E.mul, Derr]
  simp only [sum_add_distrib] at s1 s2 ⊢
  --> s1 : ∑ i ∈ range nS, E.E (tval (8 + i)) ≤ ∑ x_1 ∈ range nS, tuck (8 + x_1) x + ∑ x ∈ range nS, terr (8 + x)
  --> s2 : ∑ x ∈ range (rn 2), E.E (tval (tB k x)) + ∑ x ∈ range (rn 2), E.E (tval (tB k x + 1)) ≤ ∑ x_1 ∈ range (rn 2), tuck (tB k x_1) x + ∑ x ∈ range (rn 2), terr (tB k x) + (∑ x_1 ∈ range (rn 2), tuck (tB k x_1 + 1) x + ∑ x ∈ range (rn 2), terr (tB k x + 1))
  --> ⊢ (long)
  linarith

end W
end
end

-- Module Ons
def Ons.Facts : Prop :=
  (∀ «b» : ℕ, «b» < (Numerics.«rn» (2 : ℕ)) → ((0 : ℝ) < (Numerics.«bh» «b»))) ∧
  (∀ «k» : ℕ, «k» < (Numerics.«nC») → (∀ «b» : ℕ, «b» < (Numerics.«rn» (2 : ℕ)) → (∀ «d» : ℕ, «d» < (3 : ℕ) → (((Numerics.«tn» ((Numerics.«tB» «k» «b») + (1 : ℕ)) «d») = (Numerics.«tn» … (the rest restates the numerics in Lean)
section
/-! Onsager's inequality on a lattice of Gaussians. -/
noncomputable section
namespace W
open QM Finset Numerics Real

lemma geomZ {c : ℝ} (hc : 0 < c) : HasSum (fun n : ℤ => exp (-c * |(n : ℝ)|)) ((1 + exp (-c)) / (1 - exp (-c))) := …  -- left out, as it's proved elsewhere

lemma theta_le {k : ℝ} (hk : 0 < k) (u : ℝ) (n : ℕ) : ∑ a ∈ range n, exp (-k * (a - u) ^ 2) ≤ theta k := by
  have sm : Summable fun n : ℤ => exp (-k * (n - u) ^ 2) := by
    refine ((geomZ hk).summable.mul_left (exp (k * (|u| + 1)))).of_nonneg_of_le (fun _ => (exp_pos _).le) fun n => ?_
    --> n : ℤ  ⊢ rexp (-k * (↑n - u) ^ 2) ≤ rexp (k * (|u| + 1)) * rexp (-k * |↑n|)
    rw [← exp_add, exp_le_exp]
    --> ⊢ -k * (↑n - u) ^ 2 ≤ k * (|u| + 1) + -k * |↑n|
    have : |(n : ℝ)| ≤ |u| + 1 + (n - u) ^ 2 := by
      nlinarith [abs_sub_abs_le_abs_sub (n : ℝ) u, sq_abs (n - u), sq_nonneg (|n - u| - 1), abs_nonneg (n - u)]
    nlinarith
  have l1 := sm.sum_le_tsum ((range n).map Nat.castEmbedding) fun _ _ => (exp_pos _).le
  --> l1 : ∑ i ∈ map Nat.castEmbedding (range n), rexp (-k * (↑i - u) ^ 2) ≤ ∑' (i : ℤ), rexp (-k * (↑i - u) ^ 2)
  simp only [sum_map, Nat.castEmbedding_apply, Int.cast_natCast] at l1
  --> l1 : ∑ x ∈ range n, rexp (-k * (↑x - u) ^ 2) ≤ ∑' (i : ℤ), rexp (-k * (↑i - u) ^ 2)
  refine l1.trans ?_
  --> ⊢ ∑' (i : ℤ), rexp (-k * (↑i - u) ^ 2) ≤ theta k
  have ha : 0 < π / k := by positivity
  have P := Complex.tsum_exp_neg_quadratic (a := ((π / k : ℝ) : ℂ)) (by rwa [Complex.ofReal_re]) (Complex.I * u)
  --> P : ∑' (n : ℤ), Complex.exp (-↑π * ↑(π / k) * ↑n ^ 2 + 2 * ↑π * (Complex.I * ↑u) * ↑n) = 1 / ↑(π / k) ^ (1 / 2) * ∑' (n : ℤ), Complex.exp (-↑π / ↑(π / k) * (↑n + Complex.I * (Complex.I * ↑u)) ^ 2)
  have e : ∀ n : ℤ, Complex.exp (-π / ((π / k : ℝ) : ℂ) * (n + Complex.I * (Complex.I * u)) ^ 2) = (exp (-k * (n - u) ^ 2) : ℝ) := fun n => by
    --> l1 : ∑ x ∈ range n✝, rexp (-k * (↑x - u) ^ 2) ≤ ∑' (i : ℤ), rexp (-k * (↑i - u) ^ 2);  n : ℤ
    --> ⊢ Complex.exp (-↑π / ↑(π / k) * (↑n + Complex.I * (Complex.I * ↑u)) ^ 2) = ↑(rexp (-k * (↑n - u) ^ 2))
    have : (π : ℂ) ≠ 0 := by exact_mod_cast pi_ne_zero
    rw [← mul_assoc, Complex.I_mul_I]; push_cast; congr 1; field_simp; /-> ⊢ -(↑k * (↑n + -↑u) ^ 2) = -(↑k * (↑n - ↑u) ^ 2) -/ ring
  simp only [e, ← Complex.ofReal_tsum] at P
  --> P : … = 1 / ↑(π / k) ^ (1 / 2) * ↑(∑' (a : ℤ), rexp (-k * (↑a - u) ^ 2))
  have b := tsum_of_norm_bounded (f := fun n : ℤ => Complex.exp (-π * ((π / k : ℝ) : ℂ) * n ^ 2 + 2 * π * (Complex.I * u) * n))
    (geomZ (mul_pos pi_pos ha)) fun n => by
      --> l1 : ∑ x ∈ range n✝, rexp (-k * (↑x - u) ^ 2) ≤ ∑' (i : ℤ), rexp (-k * (↑i - u) ^ 2);  n : ℤ
      --> ⊢ ‖Complex.exp (-↑π * ↑(π / k) * ↑n ^ 2 + 2 * ↑π * (Complex.I * ↑u) * ↑n)‖ ≤ rexp (-(π * (π / k)) * |↑n|)
      have : -π * ((π / k : ℝ) : ℂ) * n ^ 2 + 2 * π * (Complex.I * u) * n = ((-(π * (π / k)) * (n : ℝ) ^ 2 : ℝ) : ℂ) + (2 * π * u * n : ℝ) * Complex.I := by
        push_cast; /-> ⊢ -↑π * (↑π / ↑k) * ↑n ^ 2 + 2 * ↑π * (Complex.I * ↑u) * ↑n = -(↑π * (↑π / ↑k)) * ↑n ^ 2 + 2 * ↑π * ↑u * ↑n * Complex.I -/ ring
      rw [this, Complex.exp_add, norm_mul, Complex.norm_exp_ofReal_mul_I, Complex.norm_exp_ofReal, mul_one, exp_le_exp]
      --> ⊢ -(π * (π / k)) * ↑n ^ 2 ≤ -(π * (π / k)) * |↑n|
      refine mul_le_mul_of_nonpos_left ?_ (by linarith [mul_pos pi_pos ha])
      --> ⊢ |↑n| ≤ ↑n ^ 2
      have := Int.natAbs_le_self_sq n
      --> this : ↑n.natAbs ≤ n ^ 2
      rw [Int.natCast_natAbs] at this; /-> this : |n| ≤ n ^ 2 -/ exact_mod_cast this
  --> b : ‖∑' (i : ℤ), Complex.exp (-↑π * ↑(π / k) * ↑i ^ 2 + 2 * ↑π * (Complex.I * ↑u) * ↑i)‖ ≤ (1 + rexp (-(π * (π / k)))) / (1 - rexp (-(π * (π / k))))
  have r : ‖((π / k : ℝ) : ℂ) ^ (1 / 2 : ℂ)‖ = √(π / k) := by
    rw [Complex.norm_cpow_eq_rpow_re_of_pos ha, sqrt_eq_rpow]; /-> ⊢ (π / k) ^ (1 / 2).re = (π / k) ^ (1 / 2) -/ norm_num
  rw [P, norm_mul, norm_div, norm_one, r, Complex.norm_real, one_div_mul_eq_div, div_le_iff₀' (by positivity)] at b
  --> b : ‖∑' (a : ℤ), rexp (-k * (↑a - u) ^ 2)‖ ≤ √(π / k) * ((1 + rexp (-(π * (π / k)))) / (1 - rexp (-(π * (π / k)))))
  exact (le_abs_self _).trans b

lemma band1 {t h : ℝ} (ht : 0 < t) (hh : 0 < h) (z x y : ℝ) (n : ℕ) :
    ∑ a ∈ range n, exp (-(2 * t) * sqr (x - (z + a * h))) * exp (-(2 * t) * sqr (y - (z + a * h))) ≤ theta (4 * t * h ^ 2) * exp (-t * sqr (x - y)) := by
  refine le_trans (le_of_eq ?_) (mul_le_mul_of_nonneg_right (theta_le (by positivity) (((x + y) / 2 - z) / h) n) (exp_pos _).le)
  --> ⊢ … = (∑ a ∈ range n, rexp (-(4 * t * h ^ 2) * (↑a - ((x + y) / 2 - z) / h) ^ 2)) * rexp (-t * sqr (x - y))
  rw [sum_mul]
  --> ⊢ … = ∑ i ∈ range n, rexp (-(4 * t * h ^ 2) * (↑i - ((x + y) / 2 - z) / h) ^ 2) * rexp (-t * sqr (x - y))
  exact sum_congr rfl fun a _ => by simp only [← exp_add, sqr]; congr 1; field_simp; /-> a : ℕ;  x✝ : a ∈ range n  ⊢ 2 ^ 3 * (-(x - (z + ↑a * h)) ^ 2 + -(y - (z + ↑a * h)) ^ 2) = -(4 * (2 * ↑a * h - (x + y - 2 * z)) ^ 2) + -(2 ^ 2 * (x - y) ^ 2) -/ ring

lemma site_le {N : ℕ} (g : Fin N → ℝ) {c n : ℝ} (h : n < 0 ∨ n = 0 ∧ c = 0) :
    ∑ i, (c * g i + n * g i ^ 2) - ocst c n ≤ ∑ i, ∑ j ∈ Iio i, -2 * n * (g i * g j) := by
  rcases h with h | ⟨rfl, rfl⟩
  --> h : n < 0
  · have := mul_le_mul_of_nonneg_left ((posKernel_rank_one (id : ℝ → ℝ)).onsager g (range 1) (fun _ => 1) fun _ => c / (-2 * n)) (show 0 ≤ -2 * n by linarith)
    --> this : -2 * n * (∑ i, (∑ a ∈ range 1, 1 * (id (g i) * id (c / (-2 * n))) - id (g i) * id (g i) / 2) - (∑ a ∈ range 1, ∑ b ∈ range 1, 1 * (id (c / (-2 * n)) * id (c / (-2 * n))) * 1) / 2) ≤ -2 * n * ∑ i, ∑ j < i, id (g i) * id (g j)
    simp only [sum_range_one, id, mul_sub _ (∑ _ : Fin N, _), mul_sum] at this
    --> this : ∑ i, -2 * n * (1 * (g i * (c / (-2 * n))) - g i * g i / 2) - -2 * n * (1 * (c / (-2 * n) * (c / (-2 * n))) * 1 / 2) ≤ ∑ x, ∑ i < x, -2 * n * (g x * g i)
    refine le_trans (le_of_eq ?_) this
    --> ⊢ … = ∑ i, -2 * n * (1 * (g i * (c / (-2 * n))) - g i * g i / 2) - -2 * n * (1 * (c / (-2 * n) * (c / (-2 * n))) * 1 / 2)
    have := h.ne
    --> this : n ≠ 0
    rw [ocst, if_pos h]; congr 1
    --> ⊢ ∑ i, (c * g i + n * g i ^ 2) = ∑ i, -2 * n * (1 * (g i * (c / (-2 * n))) - g i * g i / 2)
    · exact sum_congr rfl fun i _ => by field_simp; /-> i : Fin N;  x✝ : i ∈ univ  ⊢ g i * (c + g i * n) = -(g i * (-c - g i * n)) -/ ring
    --> ⊢ c * c / (-4 * n) = -2 * n * (1 * (c / (-2 * n) * (c / (-2 * n))) * 1 / 2)
    · field_simp; /-> ⊢ -(c ^ 2 * 2 ^ 2) = -(c ^ 2 * 4) -/ ring
  --> ⊢ ∑ i, (0 * g i + 0 * g i ^ 2) - ocst 0 0 ≤ ∑ i, ∑ j < i, -2 * 0 * (g i * g j)
  · simp [ocst]

lemma band (R : Rad.Facts) (O : Ons.Facts) {k t : ℕ} (hk : k < nC) (ht : t < rn 2) {N : ℕ} (x : Config N) :
    ∑ i, (tuck (tB k t) (x i) + tuck (tB k t + 1) (x i)) - oconst (tB k t) ≤ ∑ i, ∑ j ∈ Iio i, rc 2 t * exp (-ra 2 t * ‖x i - x j‖ ^ 2) := by
  have hh := O.1 t ht; have hs := O.2.1 k hk t ht; have hc := O.2.2.1 k hk t ht
  --> hh : 0 < bh t
  --> hs : ∀ d < 3, tn (tB k t + 1) d = tn (tB k t) d ∧ ∀ a < tn (tB k t) d, site (ti (tB k t) d a) d (2 * ra 2 t) (fo (ti (tB k t) d 0) 0 + ↑a * bh t) = 1 ∧ site (ti (tB k t + 1) d a) d (4 * ra 2 t) (fo (ti (tB k t) d 0) 0 + ↑a * bh t) = 1
  --> hc : ∀ a < tn (tB k t) 0, ∀ b < tn (tB k t) 1, ∀ c < tn (tB k t) 2, -2 * tC (tB k t + 1) a b c ≤ bmax t ∧ (tC (tB k t + 1) a b c < 0 ∨ tC (tB k t + 1) a b c = 0 ∧ tC (tB k t) a b c = 0)
  obtain ⟨c0, a0⟩ := R.2.1 2 (by omega) t ht
  --> c0 : 0 ≤ rc 2 t;  a0 : 0 < ra 2 t
  generalize tB k t = B at *
  --> B : ℕ
  --> hs : ∀ d < 3, tn (B + 1) d = tn B d ∧ ∀ a < tn B d, site (ti B d a) d (2 * ra 2 t) (fo (ti B d 0) 0 + ↑a * bh t) = 1 ∧ site (ti (B + 1) d a) d (4 * ra 2 t) (fo (ti B d 0) 0 + ↑a * bh t) = 1
  --> hc : ∀ a < tn B 0, ∀ b < tn B 1, ∀ c < tn B 2, -2 * tC (B + 1) a b c ≤ bmax t ∧ (tC (B + 1) a b c < 0 ∨ tC (B + 1) a b c = 0 ∧ tC B a b c = 0)
  --> ⊢ ∑ i, (tuck B (x i) + tuck (B + 1) (x i)) - oconst B ≤ ∑ i, ∑ j < i, rc 2 t * rexp (-ra 2 t * ‖x i - x j‖ ^ 2)
  obtain ⟨g, hg⟩ : ∃ g : ℕ → ℕ → ℝ → ℝ, ∀ d a u, g d a u = exp (-(2 * ra 2 t) * sqr (u - (nX 0 d + fo (ti B d 0) 0 + a * bh t))) := ⟨_, fun _ _ _ => rfl⟩
  have f : ∀ d < 3, ∀ u, ∀ a < tn B d, fac (ti B d a) u = g d a u ∧ fac (ti (B + 1) d a) u = g d a u ^ 2 := by
    intro d hd u a ha
    --> d : ℕ;  hd : d < 3;  u : ℝ;  a : ℕ;  ha : a < tn B d
    obtain ⟨p, q⟩ := (hs d hd).2 a ha
    --> p : site (ti B d a) d (2 * ra 2 t) (fo (ti B d 0) 0 + ↑a * bh t) = 1
    --> q : site (ti (B + 1) d a) d (4 * ra 2 t) (fo (ti B d 0) 0 + ↑a * bh t) = 1
    simp only [site, ite_eq_left_iff, zero_ne_one, imp_false, not_not] at p q
    --> p : plain (ti B d a) d = 1 ∧ fa (ti B d a) = 2 * ra 2 t ∧ fat (ti B d a) = 0 ∧ fo (ti B d a) 0 = fo (ti B d 0) 0 + ↑a * bh t
    --> q : plain (ti (B + 1) d a) d = 1 ∧ fa (ti (B + 1) d a) = 4 * ra 2 t ∧ fat (ti (B + 1) d a) = 0 ∧ fo (ti (B + 1) d a) 0 = fo (ti B d 0) 0 + ↑a * bh t
    rw [(plain_eq p.1).2.2, (plain_eq q.1).2.2, p.2.1, p.2.2.1, p.2.2.2, q.2.1, q.2.2.1, q.2.2.2, hg, add_assoc, ← exp_nat_mul]
    --> ⊢ rexp (-(2 * ra 2 t) * sqr (u - (nX 0 d + (fo (ti B d 0) 0 + ↑a * bh t)))) = rexp (-(2 * ra 2 t) * sqr (u - (nX 0 d + (fo (ti B d 0) 0 + ↑a * bh t)))) ∧ rexp (-(4 * ra 2 t) * sqr (u - (nX 0 d + (fo (ti B d 0) 0 + ↑a * bh t)))) = rexp (↑2 * (-(2 * ra 2 t) * sqr (u - (nX 0 d + (fo (ti B d 0) 0 + ↑a * bh t)))))
    exact ⟨rfl, by congr 1; push_cast; /-> ⊢ -(4 * ra 2 t) * … = 2 * … -/ ring⟩
  let w (v : ℕ × ℕ × ℕ) (y : Space) := g 0 v.2.2 (y 0) * g 1 v.2.1 (y 1) * g 2 v.1 (y 2)
  have e : ∀ y, tuck B y + tuck (B + 1) y = ∑ v ∈ box (tn B), (tC B v.2.2 v.2.1 v.1 * w v y + tC (B + 1) v.2.2 v.2.1 v.1 * w v y ^ 2) := fun y => by
    --> y : Space
    --> ⊢ tuck B y + tuck (B + 1) y = ∑ v ∈ box (tn B), (tC B v.2.2 v.2.1 v.1 * w v y + tC (B + 1) v.2.2 v.2.1 v.1 * w v y ^ 2)
    have : box (tn (B + 1)) = box (tn B) := by simp only [box, (hs 0 (by omega)).1, (hs 1 (by omega)).1, (hs 2 (by omega)).1]
    rw [tuck, tuck, tk_box, tk_box, this, ← sum_add_distrib]
    --> ⊢ ∑ x ∈ box (tn B), (tC B x.2.2 x.2.1 x.1 * (fac (ti B 0 x.2.2) (y.ofLp 0) * fac (ti B 1 x.2.1) (y.ofLp 1) * fac (ti B 2 x.1) (y.ofLp 2)) + tC (B + 1) x.2.2 x.2.1 x.1 * (fac (ti (B + 1) 0 x.2.2) (y.ofLp 0) * fac (ti (B + 1) 1 x.2.1) (y.ofLp 1) * fac (ti (B + 1) 2 x.1) (y.ofLp 2))) = …
    refine sum_congr rfl fun v hv => ?_
    --> v : ℕ × ℕ × ℕ;  hv : v ∈ box (tn B)
    --> ⊢ tC B v.2.2 v.2.1 v.1 * (fac (ti B 0 v.2.2) (y.ofLp 0) * fac (ti B 1 v.2.1) (y.ofLp 1) * fac (ti B 2 v.1) (y.ofLp 2)) + tC (B + 1) v.2.2 v.2.1 v.1 * (fac (ti (B + 1) 0 v.2.2) (y.ofLp 0) * fac (ti (B + 1) 1 v.2.1) (y.ofLp 1) * fac (ti (B + 1) 2 v.1) (y.ofLp 2)) = tC B v.2.2 v.2.1 v.1 * w v y + …
    obtain ⟨a, b, c⟩ := mem_box hv
    --> a : v.2.2 < tn B 0;  b : v.2.1 < tn B 1;  c : v.1 < tn B 2
    simp only [f 0 (by omega) _ _ a, f 1 (by omega) _ _ b, f 2 (by omega) _ _ c, w]; /-> ⊢ tC B v.2.2 v.2.1 v.1 * (g 0 v.2.2 (y.ofLp 0) * g 1 v.2.1 (y.ofLp 1) * g 2 v.1 (y.ofLp 2)) + tC (B + 1) v.2.2 v.2.1 v.1 * (g 0 v.2.2 (y.ofLp 0) ^ 2 * g 1 v.2.1 (y.ofLp 1) ^ 2 * g 2 v.1 (y.ofLp 2) ^ 2) = tC B v.2.2 v.2.1 v.1 * (g 0 v.2.2 (y.ofLp 0) * g 1 v.2.1 (y.ofLp 1) * g 2 v.1 (y.ofLp 2)) + tC (B + 1) v.2.2 v.2.1 v.1 * (g 0 v.2.2 (y.ofLp 0) * g 1 v.2.1 (y.ofLp 1) * g 2 v.1 (y.ofLp 2)) ^ 2 -/ ring
  have o : oconst B = ∑ v ∈ box (tn B), ocst (tC B v.2.2 v.2.1 v.1) (tC (B + 1) v.2.2 v.2.1 v.1) := by simp only [oconst, box, sum_product]
  have hc' := fun v (hv : v ∈ box (tn B)) => hc _ (mem_box hv).1 _ (mem_box hv).2.1 _ (mem_box hv).2.2
  --> hc' : ∀ v ∈ box (tn B), -2 * tC (B + 1) v.2.2 v.2.1 v.1 ≤ bmax t ∧ (tC (B + 1) v.2.2 v.2.1 v.1 < 0 ∨ tC (B + 1) v.2.2 v.2.1 v.1 = 0 ∧ tC B v.2.2 v.2.1 v.1 = 0)
  simp only [e, o]; rw [sum_comm, ← sum_sub_distrib]
  --> ⊢ ∑ x_1 ∈ box (tn B), (∑ x_2, (tC B x_1.2.2 x_1.2.1 x_1.1 * w x_1 (x x_2) + tC (B + 1) x_1.2.2 x_1.2.1 x_1.1 * w x_1 (x x_2) ^ 2) - ocst (tC B x_1.2.2 x_1.2.1 x_1.1) (tC (B + 1) x_1.2.2 x_1.2.1 x_1.1)) ≤ …
  refine (sum_le_sum fun v hv => site_le (fun i => w v (x i)) (hc' v hv).2).trans ?_
  --> ⊢ ∑ i ∈ box (tn B), ∑ i_1, ∑ j < i_1, -2 * tC (B + 1) i.2.2 i.2.1 i.1 * (w i (x i_1) * w i (x j)) ≤ …
  rw [sum_comm]; refine sum_le_sum fun i _ => ?_
  --> i : Fin N;  x✝ : i ∈ univ
  --> ⊢ ∑ x_1 ∈ box (tn B), ∑ j < i, -2 * tC (B + 1) x_1.2.2 x_1.2.1 x_1.1 * (w x_1 (x i) * w x_1 (x j)) ≤ …
  rw [sum_comm]; refine sum_le_sum fun j _ => ?_
  --> j : Fin N;  x✝ : j ∈ Iio i  ⊢ ∑ x_1 ∈ box (tn B), … ≤ …
  have gp : ∀ d a u, 0 < g d a u := fun d a u => hg d a u ▸ exp_pos _
  have wp : ∀ v y, 0 < w v y := fun v y => mul_pos (mul_pos (gp _ _ _) (gp _ _ _)) (gp _ _ _)
  refine (sum_le_sum fun v hv => mul_le_mul_of_nonneg_right (hc' v hv).1 (mul_pos (wp _ _) (wp _ _)).le).trans ?_
  --> ⊢ ∑ i_1 ∈ box (tn B), bmax t * (w i_1 (x i) * w i_1 (x j)) ≤ rc 2 t * rexp (-ra 2 t * ‖x i - x j‖ ^ 2)
  have tp : 0 < theta (4 * ra 2 t * bh t ^ 2) := lt_of_lt_of_le (by simp) (theta_le (by positivity) 0 1)
  have b : ∀ d u v, ∑ a ∈ range (tn B d), g d a u * g d a v ≤ theta (4 * ra 2 t * bh t ^ 2) * exp (-ra 2 t * sqr (u - v)) := fun d u v => by
    --> d : ℕ;  u v : ℝ
    --> ⊢ ∑ a ∈ range (tn B d), g d a u * g d a v ≤ theta (4 * ra 2 t * bh t ^ 2) * rexp (-ra 2 t * sqr (u - v))
    simp only [hg]; /-> ⊢ ∑ x ∈ range (tn B d), rexp (-(2 * ra 2 t) * sqr (u - (nX 0 d + fo (ti B d 0) 0 + ↑x * bh t))) * rexp (-(2 * ra 2 t) * sqr (v - (nX 0 d + fo (ti B d 0) 0 + ↑x * bh t))) ≤ … -/ exact band1 a0 hh _ _ _ _
  have bp : ∀ d u v, 0 ≤ ∑ a ∈ range (tn B d), g d a u * g d a v := fun d u v => sum_nonneg fun _ _ => (mul_pos (gp _ _ _) (gp _ _ _)).le
  have := mul_le_mul (mul_le_mul (b 0 (x i 0) (x j 0)) (b 1 (x i 1) (x j 1)) (bp _ _ _) (by positivity)) (b 2 (x i 2) (x j 2)) (bp _ _ _) (by positivity)
  rw [← mul_sum, bmax]
  --> ⊢ rc 2 t / theta (4 * ra 2 t * bh t ^ 2) ^ 3 * ∑ i_1 ∈ box (tn B), w i_1 (x i) * w i_1 (x j) ≤ …
  refine (mul_le_mul_of_nonneg_left (le_trans (le_of_eq ?_) this) (by positivity)).trans (le_of_eq ?_)
  --> ⊢ … = ((∑ a ∈ range (tn B 0), g 0 a ((x i).ofLp 0) * g 0 a ((x j).ofLp 0)) * ∑ a ∈ range (tn B 1), g 1 a ((x i).ofLp 1) * g 1 a ((x j).ofLp 1)) * ∑ a ∈ range (tn B 2), g 2 a ((x i).ofLp 2) * g 2 a ((x j).ofLp 2)
  · simp only [box, sum_product]
    --> ⊢ ∑ x_1 ∈ range (tn B 2), ∑ x_2 ∈ range (tn B 1), ∑ y ∈ range (tn B 0), w (x_1, x_2, y) (x i) * w (x_1, x_2, y) (x j) = ((∑ x_1 ∈ range (tn B 0), g 0 x_1 ((x i).ofLp 0) * g 0 x_1 ((x j).ofLp 0)) * ∑ x_1 ∈ range (tn B 1), g 1 x_1 ((x i).ofLp 1) * g 1 x_1 ((x j).ofLp 1)) * ∑ x_1 ∈ range (tn B 2), g 2 x_1 ((x i).ofLp 2) * g 2 x_1 ((x j).ofLp 2)
    rw [mul_sum]; refine sum_congr rfl fun c _ => ?_
    --> c : ℕ;  x✝ : c ∈ range (tn B 2)
    --> ⊢ ∑ x_1 ∈ range (tn B 1), ∑ y ∈ range (tn B 0), w (c, x_1, y) (x i) * w (c, x_1, y) (x j) = … * (g 2 c ((x i).ofLp 2) * g 2 c ((x j).ofLp 2))
    rw [mul_sum, sum_mul]; refine sum_congr rfl fun b _ => ?_
    --> b : ℕ;  x✝ : b ∈ range (tn B 1)
    --> ⊢ ∑ y ∈ range (tn B 0), w (c, b, y) (x i) * w (c, b, y) (x j) = … * (g 1 b ((x i).ofLp 1) * g 1 b ((x j).ofLp 1)) * …
    rw [sum_mul, sum_mul]; /-> ⊢ … = ∑ i_1 ∈ range (tn B 0), g 0 i_1 ((x i).ofLp 0) * g 0 i_1 ((x j).ofLp 0) * … * … -/ exact sum_congr rfl fun a _ => by simp only [w]; /-> a : ℕ;  x✝ : a ∈ range (tn B 0)  ⊢ g 0 a ((x i).ofLp 0) * g 1 b ((x i).ofLp 1) * g 2 c ((x i).ofLp 2) * (g 0 a ((x j).ofLp 0) * g 1 b ((x j).ofLp 1) * g 2 c ((x j).ofLp 2)) = g 0 a ((x i).ofLp 0) * g 0 a ((x j).ofLp 0) * … * … -/ ring
  --> ⊢ … * (theta (4 * ra 2 t * bh t ^ 2) * rexp (-ra 2 t * sqr ((x i).ofLp 0 - (x j).ofLp 0)) * (theta (4 * ra 2 t * bh t ^ 2) * rexp (-ra 2 t * sqr ((x i).ofLp 1 - (x j).ofLp 1))) * (theta (4 * ra 2 t * bh t ^ 2) * rexp (-ra 2 t * sqr ((x i).ofLp 2 - (x j).ofLp 2)))) = …
  · simp only [nsq, dist2, mul_add, exp_add]
    --> ⊢ … = rc 2 t * (rexp (-ra 2 t * sqr ((x i).ofLp 0 - (x j).ofLp 0)) * rexp (-ra 2 t * sqr ((x i).ofLp 1 - (x j).ofLp 1)) * rexp (-ra 2 t * sqr ((x i).ofLp 2 - (x j).ofLp 2)))
    generalize theta _ = θ at *; field_simp

end W
end
end

-- Module Omg
def Omg.Facts : Prop :=
  (∀ «i» : ℕ, «i» < (Numerics.«nD») → (∀ «j» : ℕ, «j» < (Numerics.«nD») → (((Numerics.«isp» (0 : ℕ) (Numerics.«mpx» «i» «j») (Numerics.«nQ» + «i») (Numerics.«nQ» + «j»)) = (1 : ℕ)) ∧ (((Numerics.«isp» (1 : ℕ) (Numerics.«yzy» (Numerics.«mpyz» «i» «j»)) (Numerics.«nQ» + «i») (Numerics.«nQ» + «j»)) = (1 : ℕ)) ∧ ((Numerics.«isp» (2 : ℕ) (Numerics.«yzz» (Numerics.«mpyz» «i» «j»)) (Numerics.«nQ» + «i») (Numerics.«nQ» + «j»)) = (1 : ℕ)))))) ∧
  True
section
/-! Integrals of the separable functions. -/
noncomputable section
namespace W
open QM Finset Numerics Real

lemma tri1_eq {a b c : ℝ} (h : 0 < a + b + c) (X Y Z : ℝ) :
    Integrable (fun x => exp (-c * sqr (x - Z)) * (exp (-a * sqr (x - X)) * exp (-b * sqr (x - Y)))) ∧
    ∫ x, exp (-c * sqr (x - Z)) * (exp (-a * sqr (x - X)) * exp (-b * sqr (x - Y))) = tri1 a X b Y c Z := by
  have e : ∀ x, exp (-c * sqr (x - Z)) * (exp (-a * sqr (x - X)) * exp (-b * sqr (x - Y))) =
      exp (sqr (a * X + b * Y + c * Z) / (a + b + c) - (a * X * X + b * Y * Y + c * Z * Z)) *
        exp (-(a + b + c) * (x - (a * X + b * Y + c * Z) / (a + b + c)) ^ 2) := fun x => by
    --> x : ℝ
    --> ⊢ … = rexp (sqr (a * X + b * Y + c * Z) / (a + b + c) - (a * X * X + b * Y * Y + c * Z * Z)) * rexp (-(a + b + c) * (x - (a * X + b * Y + c * Z) / (a + b + c)) ^ 2)
    simp only [← exp_add, sqr]; congr 1; field_simp; /-> ⊢ (-(c * (x - Z) ^ 2) + (-(a * (x - X) ^ 2) + -(b * (x - Y) ^ 2))) * (a + b + c) = (a * X + b * Y + c * Z) ^ 2 - (a + b + c) * (a * X ^ 2 + b * Y ^ 2 + c * Z ^ 2) + -(x * (a + b + c) - (a * X + b * Y + c * Z)) ^ 2 -/ ring
  simp only [e]
  --> ⊢ Integrable (fun x => rexp (sqr (a * X + b * Y + c * Z) / (a + b + c) - (a * X * X + b * Y * Y + c * Z * Z)) * rexp (-(a + b + c) * (x - (a * X + b * Y + c * Z) / (a + b + c)) ^ 2)) volume ∧ ∫ (x : ℝ), rexp (sqr (a * X + b * Y + c * Z) / (a + b + c) - (a * X * X + b * Y * Y + c * Z * Z)) * rexp (-(a + b + c) * (x - (a * X + b * Y + c * Z) / (a + b + c)) ^ 2) = tri1 a X b Y c Z
  refine ⟨((integrable_exp_neg_mul_sq h).comp_sub_right _).const_mul _, ?_⟩
  --> ⊢ ∫ (x : ℝ), rexp (sqr (a * X + b * Y + c * Z) / (a + b + c) - (a * X * X + b * Y * Y + c * Z * Z)) * rexp (-(a + b + c) * (x - (a * X + b * Y + c * Z) / (a + b + c)) ^ 2) = tri1 a X b Y c Z
  rw [integral_const_mul, integral_sub_right_eq_self (fun y => exp (-(a + b + c) * y ^ 2)), integral_gaussian, tri1]

def ee (d i j : ℕ) (x : ℝ) : ℝ := exp (-ga i * sqr (x - gc i d)) * exp (-ga j * sqr (x - gc j d))

lemma mJ_eq (H : Hull.Facts) {d m i j : ℕ} (hd : d < 3) (h : isp d m i j = 1) (a : ℕ) : ∫ x, ev d x (oV d a) * ee d i j x = mJ m a := by
  have s : ∀ {i j}, same d i j = 1 → ga i = ga j ∧ gc i d = gc j d := fun h => by
    --> h : same d i✝ j✝ = 1  ⊢ ga i✝ = ga j✝ ∧ gc i✝ d = gc j✝ d
    simp only [same, ite_eq_left_iff, zero_ne_one, imp_false, not_not] at h
    --> h : ga i✝ = ga j✝ ∧ goff i✝ d = goff j✝ d ∧ (gat i✝ = gat j✝ ∨ nX (gat i✝) d = nX (gat j✝) d)
    exact ⟨h.1, by rcases h.2.2 with k | k <;> rw [gc, gc, k, h.2.1]⟩
  simp only [isp, ite_eq_left_iff, zero_ne_one, imp_false, not_not] at h
  --> h : md m = d ∧ (same d (ma m) i = 1 ∧ same d (mb m) j = 1 ∨ same d (ma m) j = 1 ∧ same d (mb m) i = 1)
  have e : ee d i j = ee d (ma m) (mb m) := by
    funext x; rcases h.2 with ⟨p, q⟩ | ⟨p, q⟩ <;> simp only [ee, s p, s q]; /-> x : ℝ;  p : same d (ma m) j = 1;  q : same d (mb m) i = 1  ⊢ rexp (-ga i * sqr (x - gc i d)) * rexp (-ga j * sqr (x - gc j d)) = rexp (-ga j * sqr (x - gc j d)) * rexp (-ga i * sqr (x - gc i d)) -/ ring
  have g := add_pos (ga_pos (ma m)) (ga_pos (mb m))
  --> g : 0 < ga (ma m) + ga (mb m)
  have t0 := tri1_eq (a := ga (ma m)) (b := ga (mb m)) (c := 0) (by linarith) (gc (ma m) d) (gc (mb m) d) 0
  --> t0 : Integrable (fun x => rexp (-0 * sqr (x - 0)) * (rexp (-ga (ma m) * sqr (x - gc (ma m) d)) * rexp (-ga (mb m) * sqr (x - gc (mb m) d)))) volume ∧ ∫ (x : ℝ), rexp (-0 * sqr (x - 0)) * (rexp (-ga (ma m) * sqr (x - gc (ma m) d)) * rexp (-ga (mb m) * sqr (x - gc (mb m) d))) = tri1 (ga (ma m)) (gc (ma m) d) (ga (mb m)) (gc (mb m) d) 0 0
  have t := fun p (hp : p ∈ range (NN d)) => tri1_eq (add_pos g (one_div_pos.2 ((H.1.2 d hd).trans (H.2.1 d hd p (mem_range.1 hp)).2)))
    (gc (ma m) d) (gc (mb m) d) (nm d p)
  --> t : ∀ p ∈ range (NN d), Integrable (fun x => rexp (-(1 / ns d p) * sqr (x - nm d p)) * (rexp (-ga (ma m) * sqr (x - gc (ma m) d)) * rexp (-ga (mb m) * sqr (x - gc (mb m) d)))) volume ∧ ∫ (x : ℝ), rexp (-(1 / ns d p) * sqr (x - nm d p)) * (rexp (-ga (ma m) * sqr (x - gc (ma m) d)) * rexp (-ga (mb m) * sqr (x - gc (mb m) d))) = tri1 (ga (ma m)) (gc (ma m) d) (ga (mb m)) (gc (mb m) d) (1 / ns d p) (nm d p)
  have k : ∀ x, ev d x (oV d a) * ee d i j x = oVn d a (NN d) * (exp (-0 * sqr (x - 0)) * ee d (ma m) (mb m) x) +
      ∑ p ∈ range (NN d), oW d a p * (exp (-(1 / ns d p) * sqr (x - nm d p)) * ee d (ma m) (mb m) x) := fun x => by
    --> x : ℝ
    --> ⊢ ev d x (oV d a) * ee d i j x = oVn d a (NN d) * (rexp (-0 * sqr (x - 0)) * ee d (ma m) (mb m) x) + ∑ p ∈ range (NN d), oW d a p * (rexp (-(1 / ns d p) * sqr (x - nm d p)) * ee d (ma m) (mb m) x)
    rw [ev, e, add_mul, sum_mul]; congr 1
    --> ⊢ oV d a (NN d) * ee d (ma m) (mb m) x = oVn d a (NN d) * (rexp (-0 * sqr (x - 0)) * ee d (ma m) (mb m) x)
    · simp [oV, oVn]
    --> ⊢ ∑ i ∈ range (NN d), (oV d a i - oV d a (NN d)) * kern d i x * ee d (ma m) (mb m) x = …
    · exact sum_congr rfl fun p _ => by rw [kern, oW, show oVn = oV from rfl]; /-> p : ℕ;  x✝ : p ∈ range (NN d)  ⊢ (oV d a p - oV d a (NN d)) * (nw d p * rexp (-sqr (x - nm d p) / ns d p)) * ee d (ma m) (mb m) x = (oV d a p - oV d a (NN d)) * nw d p * … -/ ring_nf
  simp only [k]; simp only [ee]
  --> ⊢ ∫ (x : ℝ), oVn d a (NN d) * (rexp (-0 * sqr (x - 0)) * (rexp (-ga (ma m) * sqr (x - gc (ma m) d)) * rexp (-ga (mb m) * sqr (x - gc (mb m) d)))) + ∑ p ∈ range (NN d), oW d a p * (rexp (-(1 / ns d p) * sqr (x - nm d p)) * (rexp (-ga (ma m) * sqr (x - gc (ma m) d)) * rexp (-ga (mb m) * sqr (x - gc (mb m) d)))) = mJ m a
  rw [integral_add (t0.1.const_mul _) (integrable_finsetSum _ fun p hp => (t p hp).1.const_mul _), integral_finsetSum _ fun p hp => (t p hp).1.const_mul _,
    integral_const_mul, t0.2]
  --> ⊢ oVn d a (NN d) * tri1 (ga (ma m)) (gc (ma m) d) (ga (mb m)) (gc (mb m) d) 0 0 + ∑ i ∈ range (NN d), ∫ (a_1 : ℝ), oW d a i * (rexp (-(1 / ns d i) * sqr (a_1 - nm d i)) * (rexp (-ga (ma m) * sqr (a_1 - gc (ma m) d)) * rexp (-ga (mb m) * sqr (a_1 - gc (mb m) d)))) = mJ m a
  simp only [mJ, mO, mT, h.1]; congr 1
  --> ⊢ … = ∑ x ∈ range (NN d), if oWz d a x = 0 then 0 else oW d a x * tri1 (ga (ma m)) (gc (ma m) d) (ga (mb m)) (gc (mb m) d) (1 / ns d x) (nm d x)
  refine sum_congr rfl fun p hp => ?_
  --> p : ℕ;  hp : p ∈ range (NN d)
  --> ⊢ ∫ (a_1 : ℝ), oW d a p * (rexp (-(1 / ns d p) * sqr (a_1 - nm d p)) * …) = if oWz d a p = 0 then 0 else oW d a p * tri1 (ga (ma m)) (gc (ma m) d) (ga (mb m)) (gc (mb m) d) (1 / ns d p) (nm d p)
  rw [integral_const_mul, (t p hp).2, oWz]
  --> ⊢ … = if (if oW d a p = 0 then 0 else 1) = 0 then 0 else oW d a p * tri1 (ga (ma m)) (gc (ma m) d) (ga (mb m)) (gc (mb m) d) (1 / ns d p) (nm d p)
  by_cases z : oW d a p = 0 <;> simp [z]

lemma ev_t (H : Hull.Facts) {d : ℕ} (hd : d < 3) (f : ℕ → ℝ) (k : Fin 3) : Tempered fun x : Space => ev d (x k) f := by
  refine (Tempered.const _).add (Tempered.sum _ fun p hp => (Tempered.const _).mul ((Tempered.const _).mul (Tempered.exp (by unfold sqr; fun_prop) 0 fun x => ?_)))
  --> p : ℕ;  hp : p ∈ range (NN d);  x : Space  ⊢ -sqr (x.ofLp k - nm d p) / ns d p ≤ 0
  exact div_nonpos_of_nonpos_of_nonneg (neg_nonpos.2 (mul_self_nonneg _)) ((H.1.2 d hd).trans (H.2.1 d hd p (mem_range.1 hp)).2).le

lemma Om_t (H : Hull.Facts) (k : ℕ) : Tempered (Om k) := by
  unfold Om; simp only [tk_box]
  --> ⊢ Tempered fun x => ∑ v ∈ box oN, oC k v.2.2 v.2.1 v.1 * (ev 0 (x.ofLp 0) (oV 0 v.2.2) * ev 1 (x.ofLp 1) (oV 1 v.2.1) * ev 2 (x.ofLp 2) (oV 2 v.1))
  exact Tempered.sum _ fun v _ => (Tempered.const _).mul (((ev_t H (by omega) _ _).mul (ev_t H (by omega) _ _)).mul (ev_t H (by omega) _ _))

lemma OM_eq (H : Hull.Facts) (O : Omg.Facts) (k : ℕ) {i j : ℕ} (hi : i < nD) (hj : j < nD) :
    ∫ x, Om k x * (gf (nQ + i) x * gf (nQ + j) x) = OM k i j := by
  obtain ⟨h0, h1, h2⟩ := O.1 i hi j hj
  --> h0 : isp 0 (mpx i j) (nQ + i) (nQ + j) = 1;  h1 : isp 1 (yzy (mpyz i j)) (nQ + i) (nQ + j) = 1
  --> h2 : isp 2 (yzz (mpyz i j)) (nQ + i) (nQ + j) = 1
  simp only [Om, tk_box, sum_mul]
  --> ⊢ ∫ (x : Space), ∑ i_1 ∈ box oN, oC k i_1.2.2 i_1.2.1 i_1.1 * (ev 0 (x.ofLp 0) (oV 0 i_1.2.2) * ev 1 (x.ofLp 1) (oV 1 i_1.2.1) * ev 2 (x.ofLp 2) (oV 2 i_1.1)) * (gf (nQ + i) x * gf (nQ + j) x) = OM k i j
  rw [integral_finsetSum _ fun v _ => (Trial.tempered_mul (by fun_prop)
    ((Tempered.const _).mul (((ev_t H (by omega) _ _).mul (ev_t H (by omega) _ _)).mul (ev_t H (by omega) _ _)))).integrable]
  --> ⊢ ∑ i_1 ∈ box oN, ∫ (a : Space), oC k i_1.2.2 i_1.2.1 i_1.1 * (ev 0 (a.ofLp 0) (oV 0 i_1.2.2) * ev 1 (a.ofLp 1) (oV 1 i_1.2.1) * ev 2 (a.ofLp 2) (oV 2 i_1.1)) * (gf (nQ + i) a * gf (nQ + j) a) = OM k i j
  trans ∑ v ∈ box oN, oC k v.2.2 v.2.1 v.1 * (mJ (mpx i j) v.2.2 * mJ (yzy (mpyz i j)) v.2.1 * mJ (yzz (mpyz i j)) v.1)
  --> ⊢ … = ∑ v ∈ box oN, oC k v.2.2 v.2.1 v.1 * (mJ (mpx i j) v.2.2 * mJ (yzy (mpyz i j)) v.2.1 * mJ (yzz (mpyz i j)) v.1)
  · refine sum_congr rfl fun v _ => ?_
    --> v : ℕ × ℕ × ℕ;  x✝ : v ∈ box oN
    --> ⊢ ∫ (a : Space), oC k v.2.2 v.2.1 v.1 * (ev 0 (a.ofLp 0) (oV 0 v.2.2) * ev 1 (a.ofLp 1) (oV 1 v.2.1) * ev 2 (a.ofLp 2) (oV 2 v.1)) * (gf (nQ + i) a * gf (nQ + j) a) = …
    have := HermiteGaussian.integral_prod_coord ![fun x => ev 0 x (oV 0 v.2.2) * ee 0 (nQ + i) (nQ + j) x, fun x => ev 1 x (oV 1 v.2.1) * ee 1 (nQ + i) (nQ + j) x,
      fun x => ev 2 x (oV 2 v.1) * ee 2 (nQ + i) (nQ + j) x]
    --> this : ∫ (x : Space), ∏ k, ![fun x => ev 0 x (oV 0 v.2.2) * ee 0 (nQ + i) (nQ + j) x, fun x => ev 1 x (oV 1 v.2.1) * ee 1 (nQ + i) (nQ + j) x, fun x => ev 2 x (oV 2 v.1) * ee 2 (nQ + i) (nQ + j) x] k (x.ofLp k) = ∏ k, ∫ (x : ℝ), ![fun x => ev 0 x (oV 0 v.2.2) * ee 0 (nQ + i) (nQ + j) x, fun x => ev 1 x (oV 1 v.2.1) * ee 1 (nQ + i) (nQ + j) x, fun x => ev 2 x (oV 2 v.1) * ee 2 (nQ + i) (nQ + j) x] k x
    simp only [Fin.prod_univ_three, Matrix.cons_val, mJ_eq H (by omega) h0, mJ_eq H (by omega) h1, mJ_eq H (by omega) h2] at this
    --> this : ∫ (x : Space), ev 0 (x.ofLp 0) (oV 0 v.2.2) * ee 0 (nQ + i) (nQ + j) (x.ofLp 0) * (ev 1 (x.ofLp 1) (oV 1 v.2.1) * ee 1 (nQ + i) (nQ + j) (x.ofLp 1)) * (ev 2 (x.ofLp 2) (oV 2 v.1) * ee 2 (nQ + i) (nQ + j) (x.ofLp 2)) = mJ (mpx i j) v.2.2 * mJ (yzy (mpyz i j)) v.2.1 * mJ (yzz (mpyz i j)) v.1
    rw [← this, ← integral_const_mul]; congr 1; funext x
    --> x : Space
    --> ⊢ oC k v.2.2 v.2.1 v.1 * (ev 0 (x.ofLp 0) (oV 0 v.2.2) * ev 1 (x.ofLp 1) (oV 1 v.2.1) * ev 2 (x.ofLp 2) (oV 2 v.1)) * (gf (nQ + i) x * gf (nQ + j) x) = oC k v.2.2 v.2.1 v.1 * (ev 0 (x.ofLp 0) (oV 0 v.2.2) * ee 0 (nQ + i) (nQ + j) (x.ofLp 0) * (ev 1 (x.ofLp 1) (oV 1 v.2.1) * ee 1 (nQ + i) (nQ + j) (x.ofLp 1)) * (ev 2 (x.ofLp 2) (oV 2 v.1) * ee 2 (nQ + i) (nQ + j) (x.ofLp 2)))
    simp only [gf_sep, ee]; ring
  --> ⊢ ∑ v ∈ box oN, oC k v.2.2 v.2.1 v.1 * (mJ (mpx i j) v.2.2 * mJ (yzy (mpyz i j)) v.2.1 * mJ (yzz (mpyz i j)) v.1) = OM k i j
  · simp only [OM, S2, S1, box, sum_product_right, sum_mul]
    --> ⊢ ∑ x ∈ range (oN 0), ∑ x_1 ∈ range (oN 1), ∑ x_2 ∈ range (oN 2), oC k x x_1 x_2 * (mJ (mpx i j) x * mJ (yzy (mpyz i j)) x_1 * mJ (yzz (mpyz i j)) x_2) = ∑ x ∈ range (oN 0), ∑ x_1 ∈ range (oN 1), ∑ i_1 ∈ range (oN 2), oC k x x_1 i_1 * mJ (yzz (mpyz i j)) i_1 * mJ (yzy (mpyz i j)) x_1 * mJ (mpx i j) x
    exact sum_congr rfl fun _ _ => sum_congr rfl fun _ _ => sum_congr rfl fun _ _ => by ring

end W
end
end

-- Module Cert
def Cert.Facts : Prop :=
  (((0 : ℝ) < Numerics.«hs») ∧ ((Numerics.«nL») ≤ (Numerics.«gN»))) ∧
  (∀ «A» : ℕ, «A» < (12 : ℕ) → (∀ «t» : ℕ, «t» < (Numerics.«rn» (1 : ℕ)) → (((Numerics.«nI» «A» «t») < (Numerics.«gN»)) ∧ (((Numerics.«ga» (Numerics.«nI» «A» «t»)) = (Numerics.«ra» (1 : ℕ) «t»)) ∧ … (the rest restates the numerics in Lean)
section
/-! Lower bounds on the energy in each certificate's potential. -/
noncomputable section
namespace W
open QM Finset Numerics Real

structure All : Prop where
  kd : Kd.Facts
  base : Base.Facts
  rad : Rad.Facts
  pair : Pair.Facts
  ca : CoreA.Facts
  cb : CoreB.Facts
  hull : Hull.Facts
  tuck : Tuck.Facts
  ons : Ons.Facts
  omg : Omg.Facts
  cert : Cert.Facts

lemma tuck_t (F : All) {B : ℕ} (hB : B < nT) : Tempered (tuck B) := by
  have k : ∀ d < 3, ∀ a < tn B d, ∀ k : Fin 3, Tempered fun x : Space => fac (ti B d a) (x k) := by
    intro d hd a ha k
    --> d : ℕ;  hd : d < 3;  a : ℕ;  ha : a < tn B d;  k : Fin 3
    have p := fa_pos F.hull (F.tuck.2.1 B hB d hd a ha).1
    --> p : 0 < fa (ti B d a)
    exact Tempered.sum _ fun j _ => (Tempered.const _).mul (Tempered.mul (by fun_prop)
      (Tempered.exp (by fun_prop) 0 fun x => mul_nonpos_of_nonpos_of_nonneg (by linarith) (sq_nonneg _)))
  unfold tuck; simp only [tk_box]
  --> ⊢ Tempered fun x => ∑ v ∈ box (tn B), tC B v.2.2 v.2.1 v.1 * (fac (ti B 0 v.2.2) (x.ofLp 0) * fac (ti B 1 v.2.1) (x.ofLp 1) * fac (ti B 2 v.1) (x.ofLp 2))
  exact Tempered.sum _ fun v hv => (Tempered.const _).mul (((k 0 (by omega) _ (mem_box hv).1 _).mul (k 1 (by omega) _ (mem_box hv).2.1 _)).mul
    (k 2 (by omega) _ (mem_box hv).2.2 _))

def Far (y : Space) : ℝ := ∑ a ∈ range 12, nZ a * gsum 0 (‖y - nR a‖ ^ 2)
def Bands (k : ℕ) (y : Space) : ℝ := ∑ b ∈ range (rn 2), (tuck (tB k b) y + tuck (tB k b + 1) y)
def Upot (k : ℕ) (s : ℝ) (y : Space) : ℝ := s * (qt k 0 * tuck 3 y + qt k 1 * tuck 7 y) +
  qsq k (tuck 0 y) (tuck 1 y) (tuck 2 y) (tuck 4 y) (tuck 5 y) (tuck 6 y)
def Vk (k : ℕ) (y : Space) : ℝ := Vn y + Far y + Bands k y - Upot k 1 y

lemma Upot_t (F : All) (k s) : Tempered (Upot k s) := by
  have t : ∀ B < 8, Tempered (tuck B) := fun B hB => tuck_t F (by unfold nT; /-> B : ℕ;  hB : B < 8  ⊢ B < 8 + nS + nC * rn 2 * 2 -/ omega)
  have := t 0 (by omega); have := t 1 (by omega); have := t 2 (by omega); have := t 3 (by omega)
  --> this✝² : Tempered (tuck 0);  this✝¹ : Tempered (tuck 1);  this✝ : Tempered (tuck 2)
  --> this : Tempered (tuck 3)
  have := t 4 (by omega); have := t 5 (by omega); have := t 6 (by omega); have := t 7 (by omega)
  --> this✝² : Tempered (tuck 4);  this✝¹ : Tempered (tuck 5);  this✝ : Tempered (tuck 6)
  --> this : Tempered (tuck 7)
  clear t; unfold Upot qsq sqr
  --> ⊢ Tempered fun y => s * (qt k 0 * tuck 3 y + qt k 1 * tuck 7 y) + ∑ j ∈ range 3, ((qa k j 1 * tuck 0 y + qa k j 2 * tuck 4 y) * (qa k j 1 * tuck 0 y + qa k j 2 * tuck 4 y) + (qa k j 1 * tuck 1 y + qa k j 2 * tuck 5 y) * (qa k j 1 * tuck 1 y + qa k j 2 * tuck 5 y) + (qa k j 0 + (qa k j 1 * tuck 2 y + qa k j 2 * tuck 6 y)) * (qa k j 0 + (qa k j 1 * tuck 2 y + qa k j 2 * tuck 6 y)))
  generalize tuck 0 = a0, tuck 1 = a1, tuck 2 = a2, tuck 3 = a3, tuck 4 = a4, tuck 5 = a5, tuck 6 = a6, tuck 7 = a7 at *
  --> a0 a1 a2 a3 a4 a5 a6 a7 : Space → ℝ;  this✝⁶ : Tempered a0;  this✝⁵ : Tempered a1
  --> this✝⁴ : Tempered a2;  this✝³ : Tempered a3;  this✝² : Tempered a4;  this✝¹ : Tempered a5
  --> this✝ : Tempered a6;  this : Tempered a7
  --> ⊢ Tempered fun y => s * (qt k 0 * a3 y + qt k 1 * a7 y) + ∑ j ∈ range 3, ((qa k j 1 * a0 y + qa k j 2 * a4 y) * (qa k j 1 * a0 y + qa k j 2 * a4 y) + (qa k j 1 * a1 y + qa k j 2 * a5 y) * (qa k j 1 * a1 y + qa k j 2 * a5 y) + (qa k j 0 + (qa k j 1 * a2 y + qa k j 2 * a6 y)) * (qa k j 0 + (qa k j 1 * a2 y + qa k j 2 * a6 y)))
  fun_prop

lemma Vk_w (F : All) {k : ℕ} (hk : k < nC) : Weight (Vk k) := by
  refine ((Vn_w.add (Tempered.weight ?_)).add (Tempered.weight ?_)).sub (Upot_t F k 1).weight
  --> ⊢ Tempered Far
  · exact Tempered.sum _ fun a _ => (Tempered.const _).mul (Tempered.sum _ fun t ht => (Tempered.const _).mul
      (G_trial (F.rad.2.1 0 (by omega) t (mem_range.1 ht)).2).tempered)
  --> ⊢ Tempered (Bands k)
  · exact Tempered.sum _ fun b hb => (tuck_t F (Nat.lt_of_succ_lt (tB_lt hk (mem_range.1 hb)))).add (tuck_t F (tB_lt hk (mem_range.1 hb)))

lemma nZ_nonneg (a) : 0 ≤ nZ a := by unfold nZ; split_ifs <;> norm_num
lemma nZ_sum : ∑ a ∈ range 12, nZ a = 34 := by norm_num [sum_range_succ, nZ]

lemma singles (F : All) (y : Space) :
    ∑ m ∈ range nS, tuck (8 + m) y + ∑ a ∈ range 12, nZ a * gsum 1 (‖y - nR a‖ ^ 2) ≤ hs * Lam y := by
  obtain ⟨⟨-, hl⟩, hn, hS, hc, -⟩ := F.cert
  --> hl : nL ≤ gN
  --> hn : ∀ A < 12, ∀ t < rn 1, nI A t < gN ∧ ga (nI A t) = ra 1 t ∧ gat (nI A t) = A ∧ ∀ d < 3, goff (nI A t) d = 0
  --> hS : ∀ m < nS, sI m < gN ∧ ∀ d < 3, tn (8 + m) d = 1 ∧ plain (ti (8 + m) d 0) d = 1 ∧ fa (ti (8 + m) d 0) = ga (sI m) ∧ fat (ti (8 + m) d 0) = gat (sI m) ∧ fo (ti (8 + m) d 0) 0 = goff (sI m) d
  --> hc : ∀ i < gN, ((∑ m ∈ range nS, if sI m = i then tC (8 + m) 0 0 0 else 0) + ∑ A ∈ range 12, ∑ t ∈ range (rn 1), if nI A t = i then nZ A * rc 1 t else 0) ≤ ∑ t ∈ range nL, if t = i then hs * lc t else 0
  have ind : ∀ (n : ℕ) (I : ℕ → ℕ) (c : ℕ → ℝ), (∀ m < n, I m < gN) →
      ∑ i ∈ range gN, (∑ m ∈ range n, if I m = i then c m else 0) * gf i y = ∑ m ∈ range n, c m * gf (I m) y := fun n I c h => by
    --> n : ℕ;  I : ℕ → ℕ;  c : ℕ → ℝ;  h : ∀ m < n, I m < gN
    --> ⊢ ∑ i ∈ range gN, (∑ m ∈ range n, if I m = i then c m else 0) * gf i y = ∑ m ∈ range n, c m * gf (I m) y
    simp only [sum_mul]; rw [sum_comm]; /-> ⊢ ∑ y_1 ∈ range n, ∑ x ∈ range gN, (if I y_1 = x then c y_1 else 0) * gf x y = ∑ m ∈ range n, c m * gf (I m) y -/ exact sum_congr rfl fun m hm => by simp [h m (mem_range.1 hm)]
  have := sum_le_sum (s := range gN) fun i hi => mul_le_mul_of_nonneg_right (hc i (mem_range.1 hi)) (gf_pos i y).le
  --> this : ∑ i ∈ range gN, ((∑ m ∈ range nS, if sI m = i then tC (8 + m) 0 0 0 else 0) + ∑ A ∈ range 12, ∑ t ∈ range (rn 1), if nI A t = i then nZ A * rc 1 t else 0) * gf i y ≤ ∑ i ∈ range gN, (∑ t ∈ range nL, if t = i then hs * lc t else 0) * gf i y
  simp only [add_mul, sum_add_distrib] at this
  --> this : ∑ x ∈ range gN, (∑ m ∈ range nS, if sI m = x then tC (8 + m) 0 0 0 else 0) * gf x y + ∑ x ∈ range gN, (∑ A ∈ range 12, ∑ t ∈ range (rn 1), if nI A t = x then nZ A * rc 1 t else 0) * gf x y ≤ …
  rw [ind _ _ _ fun m hm => (hS m hm).1, ind nL (fun t => t) _ fun m hm => hm.trans_le hl] at this
  --> this : ∑ m ∈ range nS, tC (8 + m) 0 0 0 * gf (sI m) y + … ≤ ∑ m ∈ range nL, hs * lc m * gf m y
  refine le_trans (add_le_add (sum_congr rfl fun m hm => ?_).le (le_of_eq ?_)) (this.trans (le_of_eq (by simp only [Lam, lin, mul_sum, mul_assoc])))
  --> m : ℕ;  hm : m ∈ range nS  ⊢ tuck (8 + m) y = tC (8 + m) 0 0 0 * gf (sI m) y
  · have k := (hS m (mem_range.1 hm)).2
    --> k : ∀ d < 3, tn (8 + m) d = 1 ∧ plain (ti (8 + m) d 0) d = 1 ∧ fa (ti (8 + m) d 0) = ga (sI m) ∧ fat (ti (8 + m) d 0) = gat (sI m) ∧ fo (ti (8 + m) d 0) 0 = goff (sI m) d
    have f : ∀ d < 3, ∀ u, fac (ti (8 + m) d 0) u = exp (-ga (sI m) * sqr (u - gc (sI m) d)) := fun d hd u => by
      --> d : ℕ;  hd : d < 3;  u : ℝ  ⊢ fac (ti (8 + m) d 0) u = rexp (-ga (sI m) * sqr (u - gc (sI m) d))
      obtain ⟨-, p, a, b, c⟩ := k d hd
      --> p : plain (ti (8 + m) d 0) d = 1;  a : fa (ti (8 + m) d 0) = ga (sI m)
      --> b : fat (ti (8 + m) d 0) = gat (sI m);  c : fo (ti (8 + m) d 0) 0 = goff (sI m) d
      rw [(plain_eq p).2.2, a, b, c, gc]
    simp only [tuck, tk, (k 0 (by omega)).1, (k 1 (by omega)).1, (k 2 (by omega)).1, sum_range_one, f 0 (by omega), f 1 (by omega), f 2 (by omega), gf_sep]
    --> ⊢ tC (8 + m) 0 0 0 * rexp (-ga (sI m) * sqr (y.ofLp 0 - gc (sI m) 0)) * rexp (-ga (sI m) * sqr (y.ofLp 1 - gc (sI m) 1)) * rexp (-ga (sI m) * sqr (y.ofLp 2 - gc (sI m) 2)) = tC (8 + m) 0 0 0 * (rexp (-ga (sI m) * sqr (y.ofLp 0 - gc (sI m) 0)) * rexp (-ga (sI m) * sqr (y.ofLp 1 - gc (sI m) 1)) * rexp (-ga (sI m) * sqr (y.ofLp 2 - gc (sI m) 2)))
    ring
  --> ⊢ … = ∑ x ∈ range gN, (∑ A ∈ range 12, ∑ t ∈ range (rn 1), if nI A t = x then nZ A * rc 1 t else 0) * gf x y
  · simp only [sum_mul (range 12)]; rw [sum_comm]
    --> ⊢ … = ∑ y_1 ∈ range 12, ∑ x ∈ range gN, (∑ t ∈ range (rn 1), if nI y_1 t = x then nZ y_1 * rc 1 t else 0) * gf x y
    refine sum_congr rfl fun a ha => ?_
    --> a : ℕ;  ha : a ∈ range 12
    --> ⊢ nZ a * gsum 1 (‖y - nR a‖ ^ 2) = ∑ x ∈ range gN, (∑ t ∈ range (rn 1), if nI a t = x then nZ a * rc 1 t else 0) * gf x y
    have k := hn a (mem_range.1 ha)
    --> k : ∀ t < rn 1, nI a t < gN ∧ ga (nI a t) = ra 1 t ∧ gat (nI a t) = a ∧ ∀ d < 3, goff (nI a t) d = 0
    rw [ind _ _ _ fun t ht => (k t ht).1, gsum, mul_sum]
    --> ⊢ ∑ i ∈ range (rn 1), nZ a * (rc 1 i * rexp (-ra 1 i * ‖y - nR a‖ ^ 2)) = ∑ m ∈ range (rn 1), nZ a * rc 1 m * gf (nI a m) y
    refine sum_congr rfl fun t ht => ?_
    --> t : ℕ;  ht : t ∈ range (rn 1)
    --> ⊢ nZ a * (rc 1 t * rexp (-ra 1 t * ‖y - nR a‖ ^ 2)) = nZ a * rc 1 t * gf (nI a t) y
    obtain ⟨-, p, q, r⟩ := k t (mem_range.1 ht)
    --> p : ga (nI a t) = ra 1 t;  q : gat (nI a t) = a;  r : ∀ d < 3, goff (nI a t) d = 0
    simp only [gf, G, gC, gc, p, q, r 0 (by omega), r 1 (by omega), r 2 (by omega), add_zero, nR, mul_assoc]

lemma one_body (F : All) {k : ℕ} (hk : k < nC) {u : Space → ℝ} (hu : Test u) :
    qmu k * ∫ y, u y ^ 2 ≤ form₁ (Vk k) u u + quad nD (fun a b => Mm k a b - Uc a b) fun a => ov u (nQ + a) := by
  obtain ⟨⟨h0, -⟩, -, -, -, hO, hP, -⟩ := F.cert
  --> h0 : 0 < hs
  --> hO : ∀ k < nC, psd nD fun i j => OM k i j - if i = j then gV (nQ + i) / 1000000000000000000000000 else 0
  --> hP : ∀ k < nC, psd nD fun i j => OM k i j + if i < j then 0 else wt i j * ∑ b ∈ range nD, OB k i b * OM k j b
  have vw := Vk_w F hk
  --> vw : Weight (Vk k)
  have ot := Om_t F.hull k
  --> ot : Tempered (Om k)
  obtain ⟨d, hd⟩ := solv (hO k hk) (fun i => by have : 0 < gV (nQ + i) := vol_pos (ga_pos _); positivity) fun a => ov u (nQ + a)
  --> d : ℕ → ℝ;  hd : ∀ i < nD, vm nD d (OM k) i = ov u (nQ + i)
  have tf : Trial (lin nD d df) := lin_trial df_trial
  have pt : ∀ y, 2 * (lin nD d df y * u y) ≤ Om k y * (lin nD d df y * lin nD d df y) + (Vk k y * u y ^ 2 + hs * (Lam y * u y ^ 2) +
      reps 0 * ∑ a ∈ range 12, nZ a * (1 / ‖y - nR a‖ ^ 2 * u y ^ 2) + (qd k + qerr k + 34 * reps 1) * u y ^ 2) := fun y => by
    --> y : Space
    --> ⊢ 2 * (lin nD d df y * u y) ≤ Om k y * (lin nD d df y * lin nD d df y) + (Vk k y * u y ^ 2 + hs * (Lam y * u y ^ 2) + reps 0 * ∑ a ∈ range 12, nZ a * (1 / ‖y - nR a‖ ^ 2 * u y ^ 2) + (qd k + qerr k + 34 * reps 1) * u y ^ 2)
    refine (pointwise F.hull F.tuck hk y _ _).trans (add_le_add le_rfl ?_)
    --> ⊢ ((Dfun k 1 fun x => tuck x y) + Derr k) * u y ^ 2 ≤ … + …
    simp only [← mul_assoc, ← sum_mul, ← add_mul]
    --> ⊢ … ≤ (Vk k y + hs * Lam y + reps 0 * ∑ i ∈ range 12, nZ i * (1 / ‖y - nR i‖ ^ 2) + (qd k + qerr k + 34 * reps 1)) * u y ^ 2
    refine mul_le_mul_of_nonneg_right ?_ (sq_nonneg _)
    --> ⊢ (Dfun k 1 fun x => tuck x y) + Derr k ≤ … + (qd k + qerr k + 34 * reps 1)
    have r := sum_le_sum (s := range 12) fun a _ => mul_le_mul_of_nonneg_left (rad_up F.rad (norm_nonneg (y - nR a))) (nZ_nonneg a)
    --> r : ∑ i ∈ range 12, nZ i * (1 / ‖y - nR i‖) ≤ ∑ i ∈ range 12, nZ i * rUp ‖y - nR i‖
    simp only [rUp, mul_add, sum_add_distrib, ← sum_mul, nZ_sum, mul_left_comm _ (reps 0), ← mul_sum] at r
    --> r : … ≤ ∑ x ∈ range 12, nZ x * gsum 0 (‖y - nR x‖ ^ 2) + ∑ x ∈ range 12, nZ x * gsum 1 (‖y - nR x‖ ^ 2) + reps 0 * ∑ i ∈ range 12, nZ i * (1 / ‖y - nR i‖ ^ 2) + 34 * reps 1
    have s := singles F y
    --> s : ∑ m ∈ range nS, tuck (8 + m) y + ∑ a ∈ range 12, nZ a * gsum 1 (‖y - nR a‖ ^ 2) ≤ hs * Lam y
    simp only [Dfun, Vk, Vn, Far, Bands, Upot, show Derr k = qerr k from rfl]; linarith
  have I := integral_mono (μ := volume) (by fun_prop) (by fun_prop) pt
  --> I : ∫ (x : Space), 2 * (lin nD d df x * u x) ≤ ∫ (x : Space), Om k x * (lin nD d df x * lin nD d df x) + (Vk k x * u x ^ 2 + hs * (Lam x * u x ^ 2) + reps 0 * ∑ a ∈ range 12, nZ a * (1 / ‖x - nR a‖ ^ 2 * u x ^ 2) + (qd k + qerr k + 34 * reps 1) * u x ^ 2)
  simp (disch := fun_prop) only [integral_add, integral_finsetSum, integral_const_mul] at I
  --> I : 2 * ∫ (a : Space), lin nD d df a * u a ≤ (∫ (a : Space), Om k a * (lin nD d df a * lin nD d df a)) + ((((∫ (a : Space), Vk k a * u a ^ 2) + hs * ∫ (a : Space), Lam a * u a ^ 2) + reps 0 * ∑ x ∈ range 12, nZ x * ∫ (a : Space), 1 / ‖a - nR x‖ ^ 2 * u a ^ 2) + (qd k + qerr k + 34 * reps 1) * ∫ (a : Space), u a ^ 2)
  rw [lin_quad df_trial ot.weight, lin_int df_trial hu.weight, quad_congr (A := fun i j => ∫ x, Om k x * (df i x * df j x)) fun i hi j hj => OM_eq F.hull F.omg k hi hj] at I
  --> I : 2 * ∑ i ∈ range nD, d i * ∫ (x : Space), df i x * u x ≤ quad nD (OM k) d + …
  have q : ∑ i ∈ range nD, d i * ∫ x, df i x * u x = quad nD (OM k) d := by
    rw [quad_vm]; /-> ⊢ ∑ i ∈ range nD, d i * ∫ (x : Space), df i x * u x = ∑ j ∈ range nD, vm nD d (OM k) j * d j -/ exact sum_congr rfl fun i hi => by rw [hd i (mem_range.1 hi), mul_comm]; /-> i : ℕ;  hi : i ∈ range nD  ⊢ (∫ (x : Space), df i x * u x) * d i = ov u (nQ + i) * d i -/ rfl
  have hy := mul_le_mul_of_nonneg_left (sum_le_sum (s := range 12) fun a _ => mul_le_mul_of_nonneg_left (hardy hu (nR a)) (nZ_nonneg a)) (reps_pos F.rad).le
  --> hy : reps 0 * ∑ i ∈ range 12, nZ i * ∫ (x : Space), 1 / ‖x - nR i‖ ^ 2 * u x ^ 2 ≤ reps 0 * ∑ i ∈ range 12, nZ i * (4 * ∫ (x : Space), gradSq u x)
  rw [← sum_mul, nZ_sum] at hy
  --> hy : … ≤ reps 0 * (34 * (4 * ∫ (x : Space), gradSq u x))
  have B := mul_le_mul_of_nonneg_left (base F.kd F.base hu.trial) h0.le
  --> B : hs * ∑ k ∈ range nY, bw k * (∑ a ∈ range nD, ov u (nQ + a) * bX k a) ^ 2 ≤ hs * ((Kin u u - ∫ (x : Space), Lam x * u x ^ 2) + 2 * keps 0 * ∫ (x : Space), u x ^ 2)
  have P := quad_nonneg (hP k hk) d
  --> P : 0 ≤ quad nD (fun i j => OM k i j + if i < j then 0 else wt i j * ∑ b ∈ range nD, OB k i b * OM k j b) d
  rw [quad_add, quad_tri (fun i j => by
    --> P : 0 ≤ quad nD (OM k) d + quad nD (fun i j => …) d;  i j : ℕ
    --> ⊢ ∑ b ∈ range nD, OB k i b * OM k j b = ∑ b ∈ range nD, OB k j b * OM k i b
    simp only [OB, sum_mul]; rw [sum_comm]
    --> ⊢ ∑ y ∈ range nD, ∑ x ∈ range nD, OM k i y * Bk k x y * OM k j x = ∑ b ∈ range nD, ∑ i_1 ∈ range nD, OM k j i_1 * Bk k b i_1 * OM k i b
    exact sum_congr rfl fun a _ => sum_congr rfl fun b _ => by simp only [Bk]; ring), quad_rows] at P
  --> P : 0 ≤ quad nD (OM k) d + ∑ k_1 ∈ range nD, vm nD d (OB k) k_1 * vm nD d (OM k) k_1
  have sy : ∀ (A : ℕ → ℕ → ℝ) x, quad nD A x = quad nD (fun a b => 1 / 2 * (A a b + A b a)) x := fun A x => by
    --> A : ℕ → ℕ → ℝ;  x : ℕ → ℝ  ⊢ quad nD A x = quad nD (fun a b => 1 / 2 * (A a b + A b a)) x
    rw [quad_mul, quad_add, quad_transpose (A := A)]; /-> ⊢ quad nD A x = 1 / 2 * (quad nD A x + quad nD A x) -/ ring
  have e : ∑ b ∈ range nD, vm nD d (OB k) b * vm nD d (OM k) b = quad nD (fun a b => hs * Braw a b + (Mm k a b - Uc a b)) fun a => ov u (nQ + a) := by
    rw [sy, quad_vm]; refine sum_congr rfl fun b hb => ?_
    --> b : ℕ;  hb : b ∈ range nD
    --> ⊢ vm nD d (OB k) b * vm nD d (OM k) b = vm nD (fun a => ov u (nQ + a)) (fun a b => 1 / 2 * (hs * Braw a b + (Mm k a b - Uc a b) + (hs * Braw b a + (Mm k b a - Uc b a)))) b * ov u (nQ + b)
    rw [hd b (mem_range.1 hb)]; congr 1
    --> ⊢ vm nD d (OB k) b = …
    exact (vm_mul b).trans (sum_congr rfl fun a ha => by rw [hd a (mem_range.1 ha), Bk])
  have br : quad nD Braw (fun a => ov u (nQ + a)) = ∑ k ∈ range nY, bw k * (∑ a ∈ range nD, ov u (nQ + a) * bX k a) ^ 2 := by
    unfold Braw; rw [quad_sum]; /-> ⊢ (∑ a ∈ range nY, quad nD (fun a_1 b => bw a * (bXt a_1 a * bXt b a)) fun a => ov u (nQ + a)) = … -/ exact sum_congr rfl fun k _ => by rw [quad_mul, quad_outer, sq]; simp only [bXt, mul_comm]
  rw [e, quad_add, quad_mul, br] at P
  --> P : 0 ≤ quad nD (OM k) d + (hs * ∑ k ∈ range nY, bw k * (∑ a ∈ range nD, ov u (nQ + a) * bX k a) ^ 2 + quad nD (fun a b => Mm k a b - Uc a b) fun a => ov u (nQ + a))
  rw [q] at I; rw [Kin_eq hu.trial] at B
  --> I : 2 * quad nD (OM k) d ≤ …
  --> B : … ≤ hs * (((∫ (x : Space), gradSq u x) / 2 - ∫ (x : Space), Lam x * u x ^ 2) + 2 * keps 0 * ∫ (x : Space), u x ^ 2)
  rw [form₁_self vw hu.trial, qmu]
  --> ⊢ -(qd k + qerr k + 34 * reps 1 + 2 * hs * keps 0) * ∫ (y : Space), u y ^ 2 ≤ ((∫ (x : Space), gradSq u x) / 2 + ∫ (x : Space), Vk k x * u x ^ 2) + …
  have hsd : hs = 1 - 272 * reps 0 := rfl
  have := congrArg (· * ∫ x, gradSq u x) hsd
  --> this : hs * ∫ (x : Space), gradSq u x = (1 - 272 * reps 0) * ∫ (x : Space), gradSq u x
  linarith

lemma repulsion (F : All) {k : ℕ} (hk : k < nC) (x : Config 34) (hx : ∀ i j, i ≠ j → x i ≠ x j) :
    ∑ i, Vk k (x i) + ∑ A ∈ range 5, ∑ i, ∑ j ∈ Iio i, 1 / Ker A (x i) (x j) + qcst k + ∑ i, Upot k 1 (x i) ≤ (molecule 34 17 nuclei).potential x := by
  have a := sum_le_sum (s := univ) fun (i : Fin 34) _ => sum_le_sum (s := Iio i) fun j hj =>
    (add_le_add le_rfl (share F.rad F.pair (x i) (x j))).trans (rad_lo F.rad (norm_sub_pos_iff.2 (hx i j (mem_Iio.1 hj).ne')))
  --> a : ∑ i, ∑ i_1 < i, (gsum 0 (‖x i - x i_1‖ ^ 2) + gsum 2 (‖x i - x i_1‖ ^ 2) + ∑ A ∈ range 5, 1 / Ker A (x i) (x i_1)) ≤ ∑ i, ∑ i_1 < i, (1 / ‖x i - x i_1‖ + reps 2)
  have n : ∑ i : Fin 34, ∑ j ∈ Iio i, reps 2 = 561 * reps 2 := by
    simp only [sum_const, Fin.card_Iio, nsmul_eq_mul, ← sum_mul, ← Nat.cast_sum]
    --> ⊢ ↑(∑ x, ↑x) * reps 2 = 561 * reps 2
    rw [show ∑ i : Fin 34, (i : ℕ) = 561 by decide]; /-> ⊢ ↑561 * reps 2 = 561 * reps 2 -/ norm_num
  have sw : ∀ (n : ℕ) (f : ℕ → Fin 34 → Fin 34 → ℝ), ∑ A ∈ range n, ∑ i, ∑ j ∈ Iio i, f A i j = ∑ i, ∑ j ∈ Iio i, ∑ A ∈ range n, f A i j :=
    fun n f => sum_comm.trans (sum_congr rfl fun _ _ => sum_comm)
  have b := sum_le_sum (s := range (rn 2)) fun t ht => band F.rad F.ons hk (mem_range.1 ht) x
  --> b : ∑ i ∈ range (rn 2), (∑ i_1, (tuck (tB k i) (x i_1) + tuck (tB k i + 1) (x i_1)) - oconst (tB k i)) ≤ ∑ i ∈ range (rn 2), ∑ i_1, ∑ j < i_1, rc 2 i * rexp (-ra 2 i * ‖x i_1 - x j‖ ^ 2)
  rw [sw, sum_sub_distrib, sum_comm] at b
  --> b : ∑ y, ∑ x_1 ∈ range (rn 2), (tuck (tB k x_1) (x y) + tuck (tB k x_1 + 1) (x y)) - ∑ x ∈ range (rn 2), oconst (tB k x) ≤ ∑ i, ∑ j < i, ∑ A ∈ range (rn 2), rc 2 A * rexp (-ra 2 A * ‖x i - x j‖ ^ 2)
  change ∑ i, Bands k (x i) - _ ≤ ∑ i, ∑ j ∈ Iio i, gsum 2 (‖x i - x j‖ ^ 2) at b
  --> b : ∑ i, Bands k (x i) - ∑ x ∈ range (rn 2), oconst (tB k x) ≤ ∑ i, ∑ j < i, gsum 2 (‖x i - x j‖ ^ 2)
  have pk : PosKernel fun x y : Space => gsum 0 (‖x - y‖ ^ 2) := by
    unfold gsum
    --> ⊢ PosKernel fun x y => ∑ t ∈ range (rn 0), rc 0 t * rexp (-ra 0 t * ‖x - y‖ ^ 2)
    refine PosKernel.sum fun t ht => ?_
    --> t : ℕ;  ht : t ∈ range (rn 0)  ⊢ PosKernel fun x y => rc 0 t * rexp (-ra 0 t * ‖x - y‖ ^ 2)
    obtain ⟨p, q⟩ := F.rad.2.1 0 (by omega) t (mem_range.1 ht)
    --> p : 0 ≤ rc 0 t;  q : 0 < ra 0 t
    exact (posKernel_gaussian q.le).const_mul p
  have c := pk.onsager x (range 12) nZ nR
  --> c : ∑ i, (∑ a ∈ range 12, nZ a * gsum 0 (‖x i - nR a‖ ^ 2) - gsum 0 (‖x i - x i‖ ^ 2) / 2) - (∑ a ∈ range 12, ∑ b ∈ range 12, nZ a * gsum 0 (‖nR a - nR b‖ ^ 2) * nZ b) / 2 ≤ ∑ i, ∑ j < i, gsum 0 (‖x i - x j‖ ^ 2)
  have fc : farC = 17 * gsum 0 0 + (∑ a ∈ range 12, ∑ b ∈ range 12, nZ a * gsum 0 (‖nR a - nR b‖ ^ 2) * nZ b) / 2 := by simp only [nsq]; /-> ⊢ farC = 17 * gsum 0 0 + (∑ x ∈ range 12, ∑ x_1 ∈ range 12, nZ x * gsum 0 (dist2 ((nR x).ofLp 0) ((nR x).ofLp 1) ((nR x).ofLp 2) ((nR x_1).ofLp 0) ((nR x_1).ofLp 1) ((nR x_1).ofLp 2)) * nZ x_1) / 2 -/ rfl
  simp only [sub_self, norm_zero, ne_eq, OfNat.ofNat_ne_zero, not_false_eq_true, zero_pow, sum_sub_distrib, sum_const, card_univ, Fintype.card_fin, nsmul_eq_mul, Nat.cast_ofNat] at c
  --> c : ∑ x_1, ∑ a ∈ range 12, nZ a * gsum 0 (‖x x_1 - nR a‖ ^ 2) - 34 * (gsum 0 0 / 2) - … ≤ …
  simp only [sum_add_distrib, n] at a
  --> a : ∑ x_1, ∑ x_2 < x_1, gsum 0 (‖x x_1 - x x_2‖ ^ 2) + ∑ x_1, ∑ x_2 < x_1, gsum 2 (‖x x_1 - x x_2‖ ^ 2) + ∑ x_1, ∑ x_2 < x_1, ∑ A ∈ range 5, 1 / Ker A (x x_1) (x x_2) ≤ ∑ x_1, ∑ x_2 < x_1, 1 / ‖x x_1 - x x_2‖ + 561 * reps 2
  have v : (molecule 34 17 nuclei).potential x = ∑ i, ∑ j ∈ Iio i, 1 / ‖x i - x j‖ + ∑ i, Vn (x i) + Enn := by
    simp only [molecule, coulomb, Enn_eq, sub_eq_add_neg (∑ _ ∈ _, _ : ℝ), Vn_eq, sum_add_distrib]
  rw [v, sw]; simp only [Vk, sum_add_distrib, sum_sub_distrib, qcst, Far]
  --> ⊢ ∑ x_1, Vn (x x_1) + ∑ x_1, ∑ a ∈ range 12, nZ a * gsum 0 (‖x x_1 - nR a‖ ^ 2) + ∑ x_1, Bands k (x x_1) - ∑ x_1, Upot k 1 (x x_1) + ∑ i, ∑ j < i, ∑ A ∈ range 5, 1 / Ker A (x i) (x j) + (Enn - farC - 561 * reps 2 - ∑ b ∈ range (rn 2), oconst (tB k b)) + ∑ x_1, Upot k 1 (x x_1) ≤ ∑ i, ∑ j < i, 1 / ‖x i - x j‖ + ∑ x_1, Vn (x x_1) + Enn
  linarith

lemma cert (F : All) {k : ℕ} (hk : k < nC) {ψ : Config 34 → ℝ} (hψ : Test ψ) (hP : Pauli 17 ψ) (h1 : ∫ x, ψ x ^ 2 = 1) :
    Ek k + ∫ x, (∑ i, Upot k 1 (x i)) * ψ x ^ 2 ≤ (molecule 34 17 nuclei).energy ψ := by
  have vw := Vk_w F hk
  --> vw : Weight (Vk k)
  have ut := Upot_t F k 1
  --> ut : Tempered (Upot k 1)
  have mw := (regular_molecule 34 17 nuclei).weight
  --> mw : Weight (molecule 34 17 nuclei).potential
  have l := fun s => lift_spin (up := 17) (t := range nD) (M := fun a b => Mm k a b - Uc a b) (f := df) (e := qmu k) s (by omega) hψ vw (fun a _ => (df_trial a).rapid)
    fun u hu => (one_body F hk hu).trans (add_le_add le_rfl (sum_congr rfl fun a _ => sum_congr rfl fun b _ => by simp only [ov, df]; ring).le)
  --> l : ∀ (s : ℕ), (↑(spinCount 34 17 s) * qmu k * ∫ (x : Config 34), ψ x ^ 2) - ∑ a ∈ range nD, ∑ b ∈ range nD, (Mm k a b - Uc a b) * spinRdm₁ 17 ψ s (df a) (df b) ≤ ∑ i with spin 17 i = s, ((∫ (x : Config 34), gradSqOf i ψ x) / 2 + ∫ (x : Config 34), Vk k (x i) * ψ x ^ 2)
  have o := fun s => (sum_spinRdm₁_mem (n := nD) (M := Mm k) (f := df) s hP hψ.rapid (fun a _ => (df_trial a).rapid) (psd_gram _ _ _)).2
  --> o : ∀ (s : ℕ), ∑ a ∈ range nD, ∑ b ∈ range nD, Mm k a b * spinRdm₁ 17 ψ s (df a) (df b) ≤ (∑ a ∈ range nD, ∑ b ∈ range nD, Mm k a b * ∫ (y : Space), df a y * df b y) * ∫ (x : Config 34), ψ x ^ 2
  have gs : ∀ a b, ∫ y, df a y * df b y = gS (nQ + a) (nQ + b) := fun a b => gS_eq _ _
  simp only [gs, h1, mul_one] at o
  --> o : ∀ (s : ℕ), … ≤ ∑ x ∈ range nD, ∑ x_1 ∈ range nD, Mm k x x_1 * gS (nQ + x) (nQ + x_1)
  have L := add_spins (l 0) (l 1)
  --> L : (↑(spinCount 34 17 0) * qmu k * ∫ (x : Config 34), ψ x ^ 2) - ∑ a ∈ range nD, ∑ b ∈ range nD, (Mm k a b - Uc a b) * spinRdm₁ 17 ψ 0 (df a) (df b) + ((↑(spinCount 34 17 1) * qmu k * ∫ (x : Config 34), ψ x ^ 2) - ∑ a ∈ range nD, ∑ b ∈ range nD, (Mm k a b - Uc a b) * spinRdm₁ 17 ψ 1 (df a) (df b)) ≤ ∑ i, ((∫ (x : Config 34), gradSqOf i ψ x) / 2 + ∫ (x : Config 34), Vk k (x i) * ψ x ^ 2)
  simp only [sub_mul, sum_sub_distrib, h1, show spinCount 34 17 0 = 17 from rfl, show spinCount 34 17 1 = 17 from rfl, Nat.cast_ofNat, sum_add_distrib] at L
  have c0 := coreA F.rad F.pair F.ca (A := 0) (by omega) hP hψ h1
  --> c0 : 0 ≤ pairs ψ (0 + 0) + trM ψ (cAH 0) + cAC
  have c1 := sum_nonneg (s := range 4) fun A hA => coreB F.rad F.pair F.cb (mem_range.1 hA) hP hψ h1
  --> c1 : 0 ≤ ∑ i ∈ range 4, (pairs ψ (1 + i) + trM ψ (cBH i) + cBC)
  have tu : trM ψ (cAH 0) + ∑ A ∈ range 4, trM ψ (cBH A) = ∑ a ∈ range nD, ∑ b ∈ range nD, Uc a b * spinRdm₁ 17 ψ 0 (df a) (df b) +
      ∑ a ∈ range nD, ∑ b ∈ range nD, Uc a b * spinRdm₁ 17 ψ 1 (df a) (df b) := by
    rw [← trM_sum]; simp only [trM, ← sum_add_distrib]
    --> ⊢ ∑ x ∈ range nD, ∑ x_1 ∈ range nD, (cAH 0 x x_1 * rho ψ (df x) (df x_1) + (∑ k ∈ range 4, cBH k x x_1) * rho ψ (df x) (df x_1)) = ∑ x ∈ range nD, ∑ x_1 ∈ range nD, (Uc x x_1 * spinRdm₁ 17 ψ 0 (df x) (df x_1) + Uc x x_1 * spinRdm₁ 17 ψ 1 (df x) (df x_1))
    exact sum_congr rfl fun a _ => sum_congr rfl fun b _ => by rw [rho, sum_range_succ _ 1, sum_range_one, Uc]; /-> a : ℕ;  x✝¹ : a ∈ range nD;  b : ℕ;  x✝ : b ∈ range nD  ⊢ cAH 0 a b * (spinRdm₁ 17 ψ 0 (df a) (df b) + spinRdm₁ 17 ψ 1 (df a) (df b)) + (∑ k ∈ range 4, cBH k a b) * (spinRdm₁ 17 ψ 0 (df a) (df b) + spinRdm₁ 17 ψ 1 (df a) (df b)) = (cAH 0 a b + ∑ A ∈ range 4, cBH A a b) * spinRdm₁ 17 ψ 0 (df a) (df b) + (cAH 0 a b + ∑ A ∈ range 4, cBH A a b) * spinRdm₁ 17 ψ 1 (df a) (df b) -/ ring
  simp only [sum_add_distrib, sum_const, card_range, nsmul_eq_mul, Nat.cast_ofNat] at c1
  --> c1 : 0 ≤ ∑ x ∈ range 4, pairs ψ (1 + x) + ∑ x ∈ range 4, trM ψ (cBH x) + 4 * cBC
  have i1 : ∀ i, Integrable fun x : Config 34 => Vk k (x i) * ψ x ^ 2 := fun i => by generalize Vk k = v at *; /-> i : Fin 34;  v : Space → ℝ;  vw : Weight v;  l : ∀ (s : ℕ), … ≤ ∑ i with spin 17 i = s, (… + ∫ (x : Config 34), v (x i) * ψ x ^ 2)  ⊢ Integrable (fun x => v (x i) * ψ x ^ 2) volume -/ fun_prop
  have i2 : ∀ A i j, Integrable fun x : Config 34 => 1 / Ker A (x i) (x j) * ψ x ^ 2 := fun A i j =>
    ((Ker_slow F.rad F.pair A i j).weight.mul_rapid (by fun_prop)).integrable
  have i3 : Integrable fun x : Config 34 => (∑ i, Upot k 1 (x i)) * ψ x ^ 2 := by generalize Upot k 1 = v at *; /-> v : Space → ℝ;  ut : Tempered v  ⊢ Integrable (fun x => (∑ i, v (x i)) * ψ x ^ 2) volume -/ fun_prop
  have j1 := integrable_finsetSum univ fun i _ => i1 i
  --> j1 : Integrable (fun a => ∑ i, Vk k (a i) * ψ a ^ 2) volume
  have j2 := fun A i => integrable_finsetSum (Iio i) fun j _ => i2 A i j
  --> j2 : ∀ (A : ℕ) (i : Fin 34), Integrable (fun a => ∑ i_1 < i, 1 / Ker A (a i) (a i_1) * ψ a ^ 2) volume
  have j3 := fun A => integrable_finsetSum univ fun i _ => j2 A i
  --> j3 : ∀ (A : ℕ), Integrable (fun a => ∑ i, ∑ i_1 < i, 1 / Ker A (a i) (a i_1) * ψ a ^ 2) volume
  have j4 := integrable_finsetSum (range 5) fun A _ => j3 A
  --> j4 : Integrable (fun a => ∑ i ∈ range 5, ∑ i_1, ∑ i_2 < i_1, 1 / Ker i (a i_1) (a i_2) * ψ a ^ 2) volume
  have j5 : Integrable fun x => qcst k * ψ x ^ 2 := by fun_prop
  have I := integral_mono_ae (g := fun x => (molecule 34 17 nuclei).potential x * ψ x ^ 2) (((j1.fun_add j4).fun_add j5).fun_add i3) (mw.mul_rapid (by fun_prop)).integrable
    (ae_distinct.mono fun x hx => by
      --> x : Config 34;  hx : ∀ (i j : Fin 34), i ≠ j → x i ≠ x j
      --> ⊢ (fun i => ∑ i_1, Vk k (i i_1) * ψ i ^ 2 + ∑ i_1 ∈ range 5, ∑ i_2, ∑ i_3 < i_2, 1 / Ker i_1 (i i_2) (i i_3) * ψ i ^ 2 + qcst k * ψ i ^ 2 + (∑ i_1, Upot k 1 (i i_1)) * ψ i ^ 2) x ≤ (fun x => (molecule 34 17 nuclei).potential x * ψ x ^ 2) x
      have := mul_le_mul_of_nonneg_right (repulsion F hk x hx) (sq_nonneg (ψ x))
      --> this : (∑ i, Vk k (x i) + ∑ A ∈ range 5, ∑ i, ∑ j < i, 1 / Ker A (x i) (x j) + qcst k + ∑ i, Upot k 1 (x i)) * ψ x ^ 2 ≤ (molecule 34 17 nuclei).potential x * ψ x ^ 2
      simpa only [add_mul, sum_mul] using this)
  --> I : ∫ (x : Fin 34 → Space), ∑ i, Vk k (x i) * ψ x ^ 2 + ∑ i ∈ range 5, ∑ i_1, ∑ i_2 < i_1, 1 / Ker i (x i_1) (x i_2) * ψ x ^ 2 + qcst k * ψ x ^ 2 + (∑ i, Upot k 1 (x i)) * ψ x ^ 2 ∂volume ≤ ∫ (x : Fin 34 → Space), (molecule 34 17 nuclei).potential x * ψ x ^ 2 ∂volume
  rw [integral_add ((j1.fun_add j4).fun_add j5) i3, integral_add (j1.fun_add j4) j5, integral_add j1 j4, integral_finsetSum _ fun i _ => i1 i,
    integral_finsetSum _ fun A _ => j3 A, integral_const_mul, h1] at I
  --> I : ∑ i, ∫ (a : Config 34), Vk k (a i) * ψ a ^ 2 ∂volume + ∑ i ∈ range 5, ∫ (a : Config 34), ∑ i_1, ∑ i_2 < i_1, 1 / Ker i (a i_1) (a i_2) * ψ a ^ 2 ∂volume + qcst k * 1 + ∫ (a : Config 34), (∑ i, Upot k 1 (a i)) * ψ a ^ 2 ∂volume ≤ …
  have pa : ∀ A, ∫ x : Config 34, ∑ i, ∑ j ∈ Iio i, 1 / Ker A (x i) (x j) * ψ x ^ 2 = pairs ψ A := fun A => by
    --> A : ℕ  ⊢ ∫ (x : Config 34), ∑ i, ∑ j < i, 1 / Ker A (x i) (x j) * ψ x ^ 2 = pairs ψ A
    rw [integral_finsetSum _ fun i _ => j2 A i]; /-> ⊢ ∑ i, ∫ (a : Config 34), ∑ i_1 < i, 1 / Ker A (a i) (a i_1) * ψ a ^ 2 ∂volume = pairs ψ A -/ exact sum_congr rfl fun i _ => integral_finsetSum _ fun j _ => i2 A i j
  simp only [pa] at I
  --> I : … + ∑ x ∈ range 5, pairs ψ x + qcst k * 1 + … ≤ …
  rw [sum_range_add _ 1 4, sum_range_one] at I
  --> I : … + (pairs ψ 0 + ∑ x ∈ range 4, pairs ψ (1 + x)) + qcst k * 1 + … ≤ …
  have hm : ∀ i, (molecule 34 17 nuclei).mass i = 1 := fun _ => rfl
  rw [energy_eq mw hψ.trial, Ek]; simp only [hm, mul_one]
  --> ⊢ 34 * qmu k - 2 * ∑ a ∈ range nD, ∑ b ∈ range nD, Mm k a b * gS (nQ + a) (nQ + b) + qcst k - cAC - 4 * cBC + … ≤ ∑ x, (∫ (x_1 : Config 34), gradSqOf x ψ x_1) / 2 + ∫ (x : Fin 34 → Space), (molecule 34 17 nuclei).potential x * ψ x ^ 2
  rw [Nat.add_zero] at c0
  --> c0 : 0 ≤ pairs ψ 0 + trM ψ (cAH 0) + cAC
  linarith [o 0, o 1]

end W
end
end

-- Module Spl
section
/-! Quadratic splines. -/
noncomputable section
namespace W
open QM Finset Numerics Real

def Sp (n : ℕ) (c : ℕ → ℝ) (x : ℝ) : ℝ := (c 0 + c 1) / 2 + (c 1 - c 0) * x +
  ∑ j ∈ range n, (c (j + 2) - 2 * c (j + 1) + c j) * ((max (x - j) 0 ^ 2 - max (x - (j + 1)) 0 ^ 2) / 2)
def Sd (n : ℕ) (c : ℕ → ℝ) (x : ℝ) : ℝ := c 1 - c 0 +
  ∑ j ∈ range n, (c (j + 2) - 2 * c (j + 1) + c j) * (max (x - j) 0 - max (x - (j + 1)) 0)

lemma dramp (a x : ℝ) : HasDerivAt (fun x => max (x - a) 0 ^ 2) (2 * max (x - a) 0) x := …  -- left out, as it's proved elsewhere

lemma dSp (n : ℕ) {c : ℕ → ℝ → ℝ} {c' : ℕ → ℝ} {X : ℝ → ℝ} {X' t : ℝ} (hc : ∀ j, HasDerivAt (c j) (c' j) t) (hX : HasDerivAt X X' t) :
    HasDerivAt (fun t => Sp n (fun j => c j t) (X t)) (Sp n c' (X t) + Sd n (fun j => c j t) (X t) * X') t := by
  refine (((((hc 0).fun_add (hc 1)).div_const 2).fun_add (((hc 1).fun_sub (hc 0)).fun_mul hX)).fun_add (HasDerivAt.fun_sum (u := range n) fun j _ =>
    (((hc (j + 2)).fun_sub ((hc (j + 1)).const_mul 2)).fun_add (hc j)).fun_mul
      ((((dramp j _).comp t hX).fun_sub ((dramp (j + 1) _).comp t hX)).div_const 2))).congr_deriv ?_
  --> ⊢ (c' 0 + c' 1) / 2 + ((c' 1 - c' 0) * X t + (c 1 t - c 0 t) * X') + ∑ i ∈ range n, ((c' (i + 2) - 2 * c' (i + 1) + c' i) * ((((fun x => max (x - ↑i) 0 ^ 2) ∘ X) t - ((fun x => max (x - (↑i + 1)) 0 ^ 2) ∘ X) t) / 2) + (c (i + 2) t - 2 * c (i + 1) t + c i t) * ((2 * max (X t - ↑i) 0 * X' - 2 * max (X t - (↑i + 1)) 0 * X') / 2)) = Sp n c' (X t) + Sd n (fun j => c j t) (X t) * X'
  rw [Sp, Sd, add_mul, sum_mul, add_add_add_comm, ← sum_add_distrib]; congr 1
  --> ⊢ … = (c' 0 + c' 1) / 2 + (c' 1 - c' 0) * X t + (c 1 t - c 0 t) * X'
  · ring
  --> ⊢ … = ∑ x ∈ range n, ((c' (x + 2) - 2 * c' (x + 1) + c' x) * ((max (X t - ↑x) 0 ^ 2 - max (X t - (↑x + 1)) 0 ^ 2) / 2) + (c (x + 2) t - 2 * c (x + 1) t + c x t) * (max (X t - ↑x) 0 - max (X t - (↑x + 1)) 0) * X')
  · exact sum_congr rfl fun j _ => by simp only [Function.comp]; ring

def Sp2 (n m : ℕ) (c : ℕ → ℕ → ℝ) (x y : ℝ) : ℝ := Sp n (fun i => Sp m (c i) y) x
def Sx (n m : ℕ) (c : ℕ → ℕ → ℝ) (x y : ℝ) : ℝ := Sd n (fun i => Sp m (c i) y) x
def Sy (n m : ℕ) (c : ℕ → ℕ → ℝ) (x y : ℝ) : ℝ := Sp n (fun i => Sd m (c i) y) x

section
variable {E : Type*} [NormedAddCommGroup E] [NormedSpace ℝ E] {X Y : E → ℝ}
lemma Sp_t (n : ℕ) {c : ℕ → E → ℝ} (hc : ∀ j, Tempered (c j)) (hX : Tempered X) : Tempered fun z => Sp n (fun j => c j z) (X z) := by
  unfold Sp; /-> ⊢ Tempered fun z => ((fun j => c j z) 0 + (fun j => c j z) 1) / 2 + ((fun j => c j z) 1 - (fun j => c j z) 0) * X z + ∑ j ∈ range n, ((fun j => c j z) (j + 2) - 2 * (fun j => c j z) (j + 1) + (fun j => c j z) j) * ((max (X z - ↑j) 0 ^ 2 - max (X z - (↑j + 1)) 0 ^ 2) / 2) -/ fun_prop
lemma Sp_d (n : ℕ) {c : ℕ → E → ℝ} (hc : ∀ j, Differentiable ℝ (c j)) (hX : Differentiable ℝ X) : Differentiable ℝ fun z => Sp n (fun j => c j z) (X z) := by
  have r : ∀ a : ℝ, Differentiable ℝ fun z => max (X z - a) 0 ^ 2 := fun a => Differentiable.comp (fun x => (dramp a x).differentiableAt) hX
  unfold Sp
  --> ⊢ Differentiable ℝ fun z => ((fun j => c j z) 0 + (fun j => c j z) 1) / 2 + ((fun j => c j z) 1 - (fun j => c j z) 0) * X z + ∑ j ∈ range n, ((fun j => c j z) (j + 2) - 2 * (fun j => c j z) (j + 1) + (fun j => c j z) j) * ((max (X z - ↑j) 0 ^ 2 - max (X z - (↑j + 1)) 0 ^ 2) / 2)
  refine Differentiable.fun_add (by fun_prop) (Differentiable.fun_sum fun j _ => Differentiable.fun_mul (by fun_prop) ?_)
  --> j : ℕ;  x✝ : j ∈ range n
  --> ⊢ Differentiable ℝ fun z => (max (X z - ↑j) 0 ^ 2 - max (X z - (↑j + 1)) 0 ^ 2) / 2
  exact ((r _).fun_sub (r _)).mul_const _
lemma Sp2_t (n m c) (hX : Tempered X) (hY : Tempered Y) : Tempered fun z => Sp2 n m c (X z) (Y z) :=
  Sp_t n (fun i => Sp_t m (fun j => .const (c i j)) hY) hX
lemma Sp2_d (n m c) (hX : Differentiable ℝ X) (hY : Differentiable ℝ Y) : Differentiable ℝ fun z => Sp2 n m c (X z) (Y z) :=
  Sp_d n (fun i => Sp_d m (fun j => differentiable_const (c i j)) hY) hX
lemma Sp2_pd (n m c) (hX : Differentiable ℝ X) (hY : Differentiable ℝ Y) (v z : E) :
    pd v (fun z => Sp2 n m c (X z) (Y z)) z = Sx n m c (X z) (Y z) * pd v X z + Sy n m c (X z) (Y z) * pd v Y z := by
  have l : ∀ {f : E → ℝ}, Differentiable ℝ f → HasDerivAt (fun t : ℝ => f (z + t • v)) (pd v f z) 0 := fun h => (h z).hasFDerivAt.hasLineDerivAt v
  refine pd_of_line (Sp2_d n m c hX hY z) ((dSp n (fun i => dSp m (fun j => hasDerivAt_const _ (c i j)) (l hY)) (l hX)).congr_deriv ?_)
  --> ⊢ Sp n (fun i => Sp m (fun j => 0) (Y (z + 0 • v)) + Sd m (fun j => c i j) (Y (z + 0 • v)) * pd v Y z) (X (z + 0 • v)) + Sd n (fun j => Sp m (fun j_1 => c j j_1) (Y (z + 0 • v))) (X (z + 0 • v)) * pd v X z = …
  have z0 : ∀ y, Sp m (fun _ => 0) y = 0 := fun y => by simp [Sp]
  --> z0 : ∀ (y : ℝ), Sp m (fun x => 0) y = 0
  have sm : ∀ (f : ℕ → ℝ) a x, Sp n (fun j => f j * a) x = Sp n f x * a := fun f a x => by
    --> f : ℕ → ℝ;  a x : ℝ  ⊢ Sp n (fun j => f j * a) x = Sp n f x * a
    rw [Sp, Sp, add_mul, sum_mul]; congr 1
    --> ⊢ (f 0 * a + f 1 * a) / 2 + (f 1 * a - f 0 * a) * x = ((f 0 + f 1) / 2 + (f 1 - f 0) * x) * a
    · ring
    --> ⊢ ∑ j ∈ range n, (f (j + 2) * a - 2 * (f (j + 1) * a) + f j * a) * ((max (x - ↑j) 0 ^ 2 - max (x - (↑j + 1)) 0 ^ 2) / 2) = ∑ i ∈ range n, (f (i + 2) - 2 * f (i + 1) + f i) * ((max (x - ↑i) 0 ^ 2 - max (x - (↑i + 1)) 0 ^ 2) / 2) * a
    · exact sum_congr rfl fun _ _ => by ring
  simp only [zero_smul, add_zero, z0, zero_add, sm, Sx, Sy]; /-> ⊢ Sp n (fun j => Sd m (fun j_1 => c j j_1) (Y z)) (X z) * pd v Y z + Sd n (fun j => Sp m (fun j_1 => c j j_1) (Y z)) (X z) * pd v X z = Sd n (fun i => Sp m (c i) (Y z)) (X z) * pd v X z + Sp n (fun i => Sd m (c i) (Y z)) (X z) * pd v Y z -/ ring
end

def Loc (n : ℕ) (x : ℝ) (p : ℕ) (A : Avg fun u : ℕ => u < 4) : Prop := ∀ c : ℕ → ℝ,
  A.E (fun u => ct0 u (c p) (c (p + 1)) (c (p + 2))) = Sp n c x ∧ A.E (fun u => ct1 u (c p) (c (p + 1)) (c (p + 2))) = Sd n c x ∧
    A.E (fun u => ct2 u (c p) (c (p + 1)) (c (p + 2))) = (x - p) * Sp n c x

lemma loc {n : ℕ} (hn : 0 < n) {x : ℝ} (h0 : 0 ≤ x) (h1 : x ≤ n) : ∃ p < n, ∃ A, Loc n x p A := by
  obtain ⟨p, hp, l, l0, l1, e⟩ := cell n hn h0 h1
  --> p : ℕ;  hp : p < n;  l : ℝ;  l0 : 0 ≤ l;  l1 : l ≤ 1;  e : x = ↑p + l
  have l2 : 0 ≤ 1 - l := by linarith
  refine ⟨p, hp, ⟨fun f => (1 - l) ^ 3 * f 0 + 3 * (1 - l) ^ 2 * l * f 1 + 3 * (1 - l) * l ^ 2 * f 2 + l ^ 3 * f 3,
    fun _ _ => by ring, fun _ _ => by ring, fun _ => by ring, fun f g h => by gcongr <;> exact h _ (by omega)⟩, fun c => ?_⟩
  --> c : ℕ → ℝ  ⊢ (long)
  have a : ∀ q : ℕ, (q : ℝ) ≤ x → Sp q c x = (c q + c (q + 1)) / 2 + (c (q + 1) - c q) * (x - q) ∧ Sd q c x = c (q + 1) - c q := by
    intro q; induction q with
    --> ⊢ ↑0 ≤ x → Sp 0 c x = (c 0 + c (0 + 1)) / 2 + (c (0 + 1) - c 0) * (x - ↑0) ∧ Sd 0 c x = c (0 + 1) - c 0
    | zero => intro _; /-> a✝ : ↑0 ≤ x -/ simp [Sp, Sd]
    | succ q ih =>
      --> q : ℕ
      --> ih : ↑q ≤ x → Sp q c x = (c q + c (q + 1)) / 2 + (c (q + 1) - c q) * (x - ↑q) ∧ Sd q c x = c (q + 1) - c q
      --> ⊢ ↑(q + 1) ≤ x → Sp (q + 1) c x = (c (q + 1) + c (q + 1 + 1)) / 2 + (c (q + 1 + 1) - c (q + 1)) * (x - ↑(q + 1)) ∧ Sd (q + 1) c x = c (q + 1 + 1) - c (q + 1)
      intro h; push_cast at h ⊢
      --> h : ↑q + 1 ≤ x
      --> ⊢ Sp (q + 1) c x = (c (q + 1) + c (q + 1 + 1)) / 2 + (c (q + 1 + 1) - c (q + 1)) * (x - (↑q + 1)) ∧ …
      obtain ⟨i1, i2⟩ := ih (by linarith)
      --> i1 : Sp q c x = (c q + c (q + 1)) / 2 + (c (q + 1) - c q) * (x - ↑q);  i2 : Sd q c x = c (q + 1) - c q
      unfold Sp at i1 ⊢; unfold Sd at i2 ⊢
      --> i1 : (c 0 + c 1) / 2 + (c 1 - c 0) * x + ∑ j ∈ range q, (c (j + 2) - 2 * c (j + 1) + c j) * ((max (x - ↑j) 0 ^ 2 - max (x - (↑j + 1)) 0 ^ 2) / 2) = …
      --> i2 : c 1 - c 0 + ∑ j ∈ range q, (c (j + 2) - 2 * c (j + 1) + c j) * (max (x - ↑j) 0 - max (x - (↑j + 1)) 0) = c (q + 1) - c q
      --> ⊢ (c 0 + c 1) / 2 + (c 1 - c 0) * x + ∑ j ∈ range (q + 1), (c (j + 2) - 2 * c (j + 1) + c j) * ((max (x - ↑j) 0 ^ 2 - max (x - (↑j + 1)) 0 ^ 2) / 2) = … ∧ c 1 - c 0 + ∑ j ∈ range (q + 1), (c (j + 2) - 2 * c (j + 1) + c j) * (max (x - ↑j) 0 - max (x - (↑j + 1)) 0) = c (q + 1 + 1) - c (q + 1)
      rw [sum_range_succ, sum_range_succ, ← add_assoc, ← add_assoc (c 1 - c 0), i1, i2, max_eq_left (by linarith), max_eq_left (by linarith)]
      --> ⊢ (c q + c (q + 1)) / 2 + (c (q + 1) - c q) * (x - ↑q) + (c (q + 2) - 2 * c (q + 1) + c q) * (((x - ↑q) ^ 2 - (x - (↑q + 1)) ^ 2) / 2) = … ∧ c (q + 1) - c q + (c (q + 2) - 2 * c (q + 1) + c q) * (x - ↑q - (x - (↑q + 1))) = c (q + 1 + 1) - c (q + 1)
      constructor <;> ring
  have b : Sp n c x = Sp (p + 1) c x ∧ Sd n c x = Sd (p + 1) c x := by
    constructor <;> refine congrArg (_ + ·) (sum_subset (range_subset_range.2 hp) fun j _ hj => ?_).symm <;>
    · have : (p : ℝ) + 1 ≤ j := by exact_mod_cast not_lt.1 (mt mem_range.2 hj)
      rw [max_eq_right (by linarith), max_eq_right (by linarith)]; ring
  obtain ⟨i1, i2⟩ := a p (by linarith)
  --> i1 : Sp p c x = (c p + c (p + 1)) / 2 + (c (p + 1) - c p) * (x - ↑p);  i2 : Sd p c x = c (p + 1) - c p
  --> ⊢ (long)
  dsimp only
  rw [b.1, b.2]; unfold Sp at i1 ⊢; unfold Sd at i2 ⊢
  --> i1 : (c 0 + c 1) / 2 + (c 1 - c 0) * x + ∑ j ∈ range p, (c (j + 2) - 2 * c (j + 1) + c j) * ((max (x - ↑j) 0 ^ 2 - max (x - (↑j + 1)) 0 ^ 2) / 2) = …
  --> i2 : c 1 - c 0 + ∑ j ∈ range p, (c (j + 2) - 2 * c (j + 1) + c j) * (max (x - ↑j) 0 - max (x - (↑j + 1)) 0) = c (p + 1) - c p
  --> ⊢ (long)
  rw [sum_range_succ, sum_range_succ, ← add_assoc (_ + _ * x), ← add_assoc (c 1 - c 0), i1, i2, max_eq_left (by linarith), max_eq_right (by linarith), e]
  refine ⟨?_, ?_, ?_⟩ <;> norm_num [ct0, ct1, ct2] <;> ring

lemma ct_avg {P : ℕ → Prop} (B : Avg P) (u : ℕ) (a b c : ℕ → ℝ) :
    B.E (fun v => ct0 u (a v) (b v) (c v)) = ct0 u (B.E a) (B.E b) (B.E c) ∧ B.E (fun v => ct1 u (a v) (b v) (c v)) = ct1 u (B.E a) (B.E b) (B.E c) ∧
      B.E (fun v => ct2 u (a v) (b v) (c v)) = ct2 u (B.E a) (B.E b) (B.E c) := by
  simp only [ct0, ct1, ct2]
  split_ifs <;> simp only [B.div, B.sub, B.add, B.mul, B.const, and_self]

def cc (f g : ℕ → ℝ → ℝ → ℝ → ℝ) (c : ℕ → ℕ → ℝ) (p q : ℕ) (w : ℕ × ℕ) : ℝ :=
  f w.1 (g w.2 (c p q) (c p (q + 1)) (c p (q + 2))) (g w.2 (c (p + 1) q) (c (p + 1) (q + 1)) (c (p + 1) (q + 2))) (g w.2 (c (p + 2) q) (c (p + 2) (q + 1)) (c (p + 2) (q + 2)))

lemma loc2 {n m : ℕ} (hn : 0 < n) (hm : 0 < m) {x y : ℝ} (hx : 0 ≤ x ∧ x ≤ n) (hy : 0 ≤ y ∧ y ≤ m) :
    ∃ p < n, ∃ q < m, ∃ A : Avg fun w : ℕ × ℕ => w.1 < 4 ∧ w.2 < 4, ∀ c, A.E (cc ct0 ct0 c p q) = Sp2 n m c x y ∧
      A.E (cc ct1 ct0 c p q) = Sx n m c x y ∧ A.E (cc ct0 ct1 c p q) = Sy n m c x y ∧
      A.E (cc ct2 ct0 c p q) = (x - p) * Sp2 n m c x y ∧ A.E (cc ct0 ct2 c p q) = (y - q) * Sp2 n m c x y := by
  obtain ⟨p, hp, A, a⟩ := loc hn hx.1 hx.2
  --> p : ℕ;  hp : p < n;  A : Avg fun u => u < 4;  a : Loc n x p A
  obtain ⟨q, hq, B, b⟩ := loc hm hy.1 hy.2
  --> q : ℕ;  hq : q < m;  B : Avg fun u => u < 4;  b : Loc m y q B
  refine ⟨p, hp, q, hq, A.prod B, fun c => ?_⟩
  --> c : ℕ → ℕ → ℝ
  --> ⊢ (A.prod B).E (cc ct0 ct0 c p q) = Sp2 n m c x y ∧ (A.prod B).E (cc ct1 ct0 c p q) = Sx n m c x y ∧ (A.prod B).E (cc ct0 ct1 c p q) = Sy n m c x y ∧ (A.prod B).E (cc ct2 ct0 c p q) = (x - ↑p) * Sp2 n m c x y ∧ (A.prod B).E (cc ct0 ct2 c p q) = (y - ↑q) * Sp2 n m c x y
  have b := fun i => b (c i)
  --> b : ∀ (i : ℕ), (B.E fun u => ct0 u (c i q) (c i (q + 1)) (c i (q + 2))) = Sp m (c i) y ∧ (B.E fun u => ct1 u (c i q) (c i (q + 1)) (c i (q + 2))) = Sd m (c i) y ∧ (B.E fun u => ct2 u (c i q) (c i (q + 1)) (c i (q + 2))) = (y - ↑q) * Sp m (c i) y
  simp only [Avg.prod_E, cc, ct_avg, b]
  refine ⟨(a fun i => Sp m (c i) y).1, (a fun i => Sp m (c i) y).2.1, (a fun i => Sd m (c i) y).1, (a fun i => Sp m (c i) y).2.2, ?_⟩
  --> ⊢ (A.E fun i => ct0 i ((y - ↑q) * Sp m (c p) y) ((y - ↑q) * Sp m (c (p + 1)) y) ((y - ↑q) * Sp m (c (p + 2)) y)) = (y - ↑q) * Sp2 n m c x y
  rw [Sp2, ← (a fun i => Sp m (c i) y).1, ← A.mul]; congr 1; funext u
  --> u : ℕ
  --> ⊢ ct0 u ((y - ↑q) * Sp m (c p) y) ((y - ↑q) * Sp m (c (p + 1)) y) ((y - ↑q) * Sp m (c (p + 2)) y) = (y - ↑q) * ct0 u (Sp m (c p) y) (Sp m (c (p + 1)) y) (Sp m (c (p + 2)) y)
  simp only [ct0]; split_ifs <;> ring

lemma pos3 {a b c d e f : ℝ} (h1 : 0 < f) (h2 : 0 < d * f - e * e) (h3 : 0 < (a * f - c * c) * (d * f - e * e) - sqr (b * f - c * e)) (x y z : ℝ) :
    0 ≤ a * x ^ 2 + 2 * b * x * y + 2 * c * x * z + d * y ^ 2 + 2 * e * y * z + f * z ^ 2 := by
  refine nonneg_of_mul_nonneg_right (a := f * (d * f - e * e)) ?_ (by positivity)
  --> ⊢ 0 ≤ f * (d * f - e * e) * (a * x ^ 2 + 2 * b * x * y + 2 * c * x * z + d * y ^ 2 + 2 * e * y * z + f * z ^ 2)
  refine le_of_le_of_eq (b := (d * f - e * e) * (c * x + e * y + f * z) ^ 2 + ((b * f - c * e) * x + (d * f - e * e) * y) ^ 2 +
    ((a * f - c * c) * (d * f - e * e) - sqr (b * f - c * e)) * x ^ 2) (by positivity) (by unfold sqr; /-> ⊢ (d * f - e * e) * (c * x + e * y + f * z) ^ 2 + ((b * f - c * e) * x + (d * f - e * e) * y) ^ 2 + ((a * f - c * c) * (d * f - e * e) - (b * f - c * e) * (b * f - c * e)) * x ^ 2 = … -/ ring)

end W
end
end

-- Module Cavity
section
/-! The cavity raises the energy, and by at most the mean of an explicit function. -/
noncomputable section
namespace Cav
open QM Finset
variable {N up : ℕ} {nuc : List (ℝ × Space)} {ω l w : ℝ}

def sn (z : Config N) (y : Space) : Config (N + 1) := Fin.snoc (α := fun _ => Space) z y
@[simp] lemma sn_last (z : Config N) (y : Space) : sn z y (Fin.last N) = y := by simp [sn]
@[simp] lemma sn_cast (z : Config N) (y : Space) (i : Fin N) : sn z y i.castSucc = z i := by simp [sn]
@[simp] lemma sn_init (z : Config N) (y : Space) : Fin.init (sn z y) = z := by simp [sn]

lemma fub1 {Ψ : Config (N + 1) → ℝ} (h : Integrable Ψ) : ∫ x, Ψ x = ∫ z, ∫ y, Ψ (sn z y) := by
  simpa [sn, Fin.insertNth_last'] using integral_insertNth h (Fin.last N)

lemma fub2 {Ψ : Config (N + 1) → ℝ} (hψ : Integrable Ψ) : ∫ x, Ψ x = ∫ y, ∫ z, Ψ (sn z y) := by
  have h := (volume_preserving_piFinSuccAbove (fun _ => Space) (Fin.last N)).symm
  have : ∫ x, Ψ x = ∫ y : Space, ∫ z : Config N, Ψ ((Fin.last N).insertNth y z) := by
    rw [← h.integral_comp']
    exact integral_prod _ (h.integrable_comp_of_integrable hψ)
  simpa [sn, Fin.insertNth_last'] using this

lemma line {E : Type*} [NormedAddCommGroup E] [NormedSpace ℝ E] {f : E → ℝ} {x : E}
    (h : DifferentiableAt ℝ f x) (v : E) : HasDerivAt (fun t : ℝ => f (x + t • v)) (pd v f x) 0 :=
  h.hasFDerivAt.hasLineDerivAt v

lemma smooth_sn (y : Space) : ContDiff ℝ (⊤ : ℕ∞) fun z : Config N => sn z y := by
  rw [contDiff_pi]; intro i
  refine Fin.lastCases ?_ (fun j => ?_) i <;> simp only [sn_last, sn_cast] <;> fun_prop

lemma pd_cast {Ψ : Config (N + 1) → ℝ} (h : Differentiable ℝ Ψ) (z : Config N) (y : Space) (i : Fin N) (k : Fin 3) :
    pd (unitOf i.castSucc k) Ψ (sn z y) = pd (unitOf i k) (fun z => Ψ (sn z y)) z := by
  symm
  --> ⊢ pd (unitOf i k) (fun z => Ψ (sn z y)) z = pd (unitOf i.castSucc k) Ψ (sn z y)
  apply pd_of_line (f := fun z => Ψ (sn z y)) ((h.comp ((smooth_sn y).differentiable (by simp))) z)
  --> ⊢ HasDerivAt (fun t => Ψ (sn (z + t • unitOf i k) y)) (pd (unitOf i.castSucc k) Ψ (sn z y)) 0
  have e : ∀ t : ℝ, sn (z + t • unitOf i k) y = sn z y + t • unitOf i.castSucc k := by
    intro t; funext j
    --> t : ℝ;  j : Fin (N + 1)  ⊢ sn (z + t • unitOf i k) y j = (sn z y + t • unitOf i.castSucc k) j
    refine Fin.lastCases ?_ (fun j => ?_) j
    --> ⊢ sn (z + t • unitOf i k) y (Fin.last N) = (sn z y + t • unitOf i.castSucc k) (Fin.last N)
    · simp [unitOf, (Fin.castSucc_lt_last i).ne']
    --> j : Fin N  ⊢ sn (z + t • unitOf i k) y j.castSucc = (sn z y + t • unitOf i.castSucc k) j.castSucc
    · simp [unitOf, Pi.single_apply]
  simp only [e]; /-> ⊢ HasDerivAt (fun t => Ψ (sn z y + t • unitOf i.castSucc k)) (pd (unitOf i.castSucc k) Ψ (sn z y)) 0 -/ exact line (h _) _

lemma pd_last {Ψ : Config (N + 1) → ℝ} (h : Differentiable ℝ Ψ) (z : Config N) (y : Space) (k : Fin 3)
    (h' : Differentiable ℝ fun y => Ψ (sn z y)) :
    pd (unitOf (Fin.last N) k) Ψ (sn z y) = pd (unit k) (fun y => Ψ (sn z y)) y := by
  symm
  --> ⊢ pd (unit k) (fun y => Ψ (sn z y)) y = pd (unitOf (Fin.last N) k) Ψ (sn z y)
  apply pd_of_line (h' y)
  --> ⊢ HasDerivAt (fun t => Ψ (sn z (y + t • unit k))) (pd (unitOf (Fin.last N) k) Ψ (sn z y)) 0
  have e : ∀ t : ℝ, sn z (y + t • unit k) = sn z y + t • unitOf (Fin.last N) k := by
    intro t; funext j
    --> t : ℝ;  j : Fin (N + 1)  ⊢ sn z (y + t • unit k) j = (sn z y + t • unitOf (Fin.last N) k) j
    refine Fin.lastCases ?_ (fun j => ?_) j <;> simp [unitOf]
  simp only [e]; /-> ⊢ HasDerivAt (fun t => Ψ (sn z y + t • unitOf (Fin.last N) k)) (pd (unitOf (Fin.last N) k) Ψ (sn z y)) 0 -/ exact line (h _) _

def osc (ω : ℝ) (c : Fin 3 → ℝ) (k : Fin 3) (x : Config (N + 1)) : ℝ :=
  ω * x (Fin.last N) k - c k * ∑ i : Fin N, x i.castSucc k
@[fun_prop] lemma osc_t (ω c k) : Tempered (osc (N := N) ω c k) := by unfold osc; /-> ⊢ Tempered fun x => ω * (x (Fin.last N)).ofLp k - c k * ∑ i, (x i.castSucc).ofLp k -/ fun_prop
@[fun_prop] lemma osc_d (ω c k) : Differentiable ℝ (osc (N := N) ω c k) := by unfold osc; /-> ⊢ Differentiable ℝ fun x => ω * (x (Fin.last N)).ofLp k - c k * ∑ i, (x i.castSucc).ofLp k -/ fun_prop

lemma wInit : Weight fun x : Config (N + 1) => (molecule N up nuc).potential (Fin.init x) := by
  refine Weight.comp (A := fun x : Config (N + 1) => Fin.init x) (regular_molecule N up nuc).weight ?_
  refine ⟨ContinuousLinearMap.pi fun i : Fin N => ContinuousLinearMap.proj (R := ℝ) (φ := fun _ => Space) i.castSucc,
    0, Or.inr fun z => ⟨sn z 0, ?_⟩, fun x => ?_⟩
  · funext i; simp
  · funext i; simp [Fin.init]

lemma wCav (c) : Weight ((molecule N up nuc).inCavity ω c).potential :=
  wInit.add (g := fun x => ∑ k, (osc ω c k x ^ 2 - ω) / 2) (by fun_prop)

def ele (up : ℕ) (nuc : List (ℝ × Space)) (Ψ : Config (N + 1) → ℝ) (x : Config (N + 1)) : ℝ :=
  ∑ i : Fin N, ∑ k, pd (unitOf i.castSucc k) Ψ x ^ 2 / 2 + (molecule N up nuc).potential (Fin.init x) * Ψ x ^ 2
def pho (ω : ℝ) (c : Fin 3 → ℝ) (Ψ : Config (N + 1) → ℝ) (x : Config (N + 1)) : ℝ :=
  ∑ k, (pd (unitOf (Fin.last N) k) Ψ x + osc ω c k x * Ψ x) ^ 2 / 2

lemma ele_i {Ψ : Config (N + 1) → ℝ} (h : Trial Ψ) : Integrable (ele up nuc Ψ) := by
  have h1 : Integrable fun x : Config (N + 1) => (molecule N up nuc).potential (Fin.init x) * Ψ x ^ 2 :=
    (wInit.mul_rapid (by fun_prop)).integrable
  exact Integrable.add (by fun_prop) h1
lemma pho_i {Ψ : Config (N + 1) → ℝ} (h : Trial Ψ) (c) : Integrable (pho ω c Ψ) := by
  unfold pho; /-> ⊢ Integrable (fun x => ∑ k, (pd (unitOf (Fin.last N) k) Ψ x + osc ω c k x * Ψ x) ^ 2 / 2) volume -/ fun_prop

lemma energy_split {Ψ : Config (N + 1) → ℝ} (h : Trial Ψ) (hd : Differentiable ℝ Ψ) (c) :
    ((molecule N up nuc).inCavity ω c).energy Ψ = ∫ x, (ele up nuc Ψ x + pho ω c Ψ x) := by
  have ht : ∀ k, Trial fun x => osc ω c k x * (Ψ x * Ψ x) := fun k => by fun_prop
  have h0 : ∫ x, ∑ k, pd (unitOf (Fin.last N) k) (fun x => osc ω c k x * (Ψ x * Ψ x)) x / 2 = 0 := by
    rw [integral_finsetSum _ (fun k _ => by have := ht k; /-> k : Fin 3;  x✝ : k ∈ univ;  this : Trial fun x => osc ω c k x * (Ψ x * Ψ x)  ⊢ Integrable (fun x => pd (unitOf (Fin.last N) k) (fun x => osc ω c k x * (Ψ x * Ψ x)) x / 2) volume -/ fun_prop)]
    --> ⊢ ∑ i, ∫ (a : Config (N + 1)), pd (unitOf (Fin.last N) i) (fun x => osc ω c i x * (Ψ x * Ψ x)) a / 2 = 0
    simp [integral_div, integral_pd (ht _)]
  have ho : ∀ k x, pd (unitOf (Fin.last N) k) (osc ω c k) x = ω := by
    intro k x; unfold osc
    --> k : Fin 3;  x : Config (N + 1)
    --> ⊢ pd (unitOf (Fin.last N) k) (fun x => ω * (x (Fin.last N)).ofLp k - c k * ∑ i, (x i.castSucc).ofLp k) x = ω
    simp (disch := fun_prop) only [pd_sub, pd_const_mul, pd_sum, pd_coordOf]
    --> ⊢ ((ω * if True ∧ True then 1 else 0) - c k * ∑ x, if x.castSucc = Fin.last N ∧ True then 1 else 0) = ω
    simp
  rw [← sub_zero (∫ x, (ele up nuc Ψ x + pho ω c Ψ x)), ← h0,
    ← integral_sub (by exact (ele_i h).add (pho_i h c)) (by fun_prop), Particles.energy]
  --> ⊢ ∫ (x : Fin (N + 1) → Space), kinetic ((molecule N up nuc).inCavity ω c).mass Ψ x + ((molecule N up nuc).inCavity ω c).potential x * Ψ x ^ 2 = ∫ (a : Config (N + 1)), ele up nuc Ψ a + pho ω c Ψ a - ∑ k, pd (unitOf (Fin.last N) k) (fun x => osc ω c k x * (Ψ x * Ψ x)) a / 2
  congr 1; funext x
  --> x : Fin (N + 1) → Space  ⊢ … = ele up nuc Ψ x + pho ω c Ψ x - ∑ k, pd (unitOf (Fin.last N) k) … x / 2
  simp (disch := fun_prop) only [pd_mul, ho]
  --> ⊢ … = ele up nuc Ψ x + pho ω c Ψ x - ∑ x_1, (ω * (Ψ x * Ψ x) + osc ω c x_1 x * (pd (unitOf (Fin.last N) x_1) Ψ x * Ψ x + Ψ x * pd (unitOf (Fin.last N) x_1) Ψ x)) / 2
  have hm : ∀ i, (molecule N up nuc).mass i = 1 := fun _ => rfl
  simp only [kinetic, Particles.inCavity]
  --> ⊢ ∑ x_1, ∑ x_2, (fderiv ℝ Ψ x) (Pi.single x_1 (EuclideanSpace.single x_2 1)) ^ 2 / (2 * Fin.snoc (molecule N up nuc).mass 1 x_1) + ((molecule N up nuc).potential (Fin.init x) + ∑ x_1, ((ω * (x (Fin.last N)).ofLp x_1 - c x_1 * ∑ x_2, (x x_2.castSucc).ofLp x_1) ^ 2 - ω) / 2) * Ψ x ^ 2 = …
  rw [Fin.sum_univ_castSucc]
  --> ⊢ ∑ i, ∑ x_1, (fderiv ℝ Ψ x) (Pi.single i.castSucc (EuclideanSpace.single x_1 1)) ^ 2 / (2 * Fin.snoc (molecule N up nuc).mass 1 i.castSucc) + ∑ x_1, (fderiv ℝ Ψ x) (Pi.single (Fin.last N) (EuclideanSpace.single x_1 1)) ^ 2 / (2 * Fin.snoc (molecule N up nuc).mass 1 (Fin.last N)) + … = …
  simp only [ele, pho, osc, Fin.snoc_castSucc, Fin.snoc_last, hm, mul_one, Fin.sum_univ_three, pd, unitOf, unit]
  ring

lemma atLeast (c) : AtLeast ((molecule N up nuc).inCavity ω c) (molecule N up nuc).groundEnergy := …  -- left out, as it's proved elsewhere

def chi (ω w c : ℝ) (y : Space) : ℝ := Real.exp (-(ω * y 0 ^ 2 + ω * y 1 ^ 2 + w * (y 2 - c) ^ 2) / 2)

lemma chi_trial (hw : 0 < w) (hω : w ≤ ω) : Trial (chi ω w 0) := by
  refine Trial.exp_of_sq (by fun_prop) (half_pos hw) 0 fun y => ?_
  --> y : Space
  --> ⊢ -(ω * y.ofLp 0 ^ 2 + ω * y.ofLp 1 ^ 2 + w * (y.ofLp 2 - 0) ^ 2) / 2 ≤ 0 - w / 2 * ‖y‖ ^ 2
  rw [EuclideanSpace.real_norm_sq_eq, Fin.sum_univ_three]
  --> ⊢ … ≤ 0 - w / 2 * (y.ofLp 0 ^ 2 + y.ofLp 1 ^ 2 + y.ofLp 2 ^ 2)
  nlinarith [mul_nonneg (sub_nonneg.2 hω) (sq_nonneg (y 0)), mul_nonneg (sub_nonneg.2 hω) (sq_nonneg (y 1))]

lemma chi_shift (c : ℝ) (y : Space) : chi ω w c y = chi ω w 0 (y - c • unit 2) := by simp [chi, unit]

lemma pd_chi (c : ℝ) (y : Space) (k : Fin 3) :
    pd (unit k) (chi ω w c) y = -(![ω * y 0, ω * y 1, w * (y 2 - c)] k) * chi ω w c y := by
  unfold chi
  --> ⊢ pd (unit k) (fun y => Real.exp (-(ω * y.ofLp 0 ^ 2 + ω * y.ofLp 1 ^ 2 + w * (y.ofLp 2 - c) ^ 2) / 2)) y = … * Real.exp (-(ω * y.ofLp 0 ^ 2 + ω * y.ofLp 1 ^ 2 + w * (y.ofLp 2 - c) ^ 2) / 2)
  simp (disch := fun_prop) only [pd_exp, pd_div_const, pd_neg, pd_add, pd_const_mul, pd_pow, pd_sub, pd_const, pd_coord]
  --> ⊢ … * (-(ω * (↑2 * y.ofLp 0 ^ (2 - 1) * if 0 = k then 1 else 0) + ω * (↑2 * y.ofLp 1 ^ (2 - 1) * if 1 = k then 1 else 0) + w * (↑2 * (y.ofLp 2 - c) ^ (2 - 1) * ((if 2 = k then 1 else 0) - 0))) / 2) = …
  fin_cases k <;> simp <;> ring

lemma chi_int (hw : 0 < w) (hω : w ≤ ω) (c a b d : ℝ) :
    ∫ y, (a + b * (y 2 - c) + d * (y 2 - c) ^ 2) * chi ω w c y ^ 2 =
      (a + d / (2 * w)) * ∫ y, chi ω w 0 y ^ 2 := by
  have ht := chi_trial hw hω
  --> ht : Trial (chi ω w 0)
  have hd : Differentiable ℝ (chi ω w 0) := by unfold chi; /-> ⊢ Differentiable ℝ fun y => Real.exp (-(ω * y.ofLp 0 ^ 2 + ω * y.ofLp 1 ^ 2 + w * (y.ofLp 2 - 0) ^ 2) / 2) -/ fun_prop
  have h0 := integral_pd (f := fun y : Space => (b + d * y 2) * (chi ω w 0 y * chi ω w 0 y) / (2 * w)) (by fun_prop) (unit 2)
  --> h0 : ∫ (x : Space), pd (unit 2) (fun y => (b + d * y.ofLp 2) * (chi ω w 0 y * chi ω w 0 y) / (2 * w)) x = 0
  have h1 := integral_sub_right_eq_self (μ := volume) (fun y : Space => (a + b * y 2 + d * y 2 ^ 2) * chi ω w 0 y ^ 2) (c • unit 2)
  --> h1 : ∫ (x : Space), (a + b * (x - c • unit 2).ofLp 2 + d * (x - c • unit 2).ofLp 2 ^ 2) * chi ω w 0 (x - c • unit 2) ^ 2 = ∫ (x : Space), (a + b * x.ofLp 2 + d * x.ofLp 2 ^ 2) * chi ω w 0 x ^ 2
  simp only [← chi_shift] at h1
  --> h1 : ∫ (x : Space), … * chi ω w c x ^ 2 = …
  have e : ∀ y : Space, (y - c • unit 2) 2 = y 2 - c := by simp [unit]
  simp only [e] at h1
  --> h1 : ∫ (x : Space), (a + b * (x.ofLp 2 - c) + d * (x.ofLp 2 - c) ^ 2) * chi ω w c x ^ 2 = …
  rw [h1, ← add_zero (∫ y : Space, _), ← integral_const_mul]
  --> ⊢ (∫ (y : Space), (a + b * y.ofLp 2 + d * y.ofLp 2 ^ 2) * chi ω w 0 y ^ 2) + 0 = ∫ (a_1 : Space), (a + d / (2 * w)) * chi ω w 0 a_1 ^ 2
  conv_lhs => rhs; rw [← h0]
  --> ⊢ … + ∫ (x : Space), pd (unit 2) (fun y => (b + d * y.ofLp 2) * (chi ω w 0 y * chi ω w 0 y) / (2 * w)) x = …
  rw [← integral_add (by fun_prop) (Rapid.pd (by fun_prop) _).integrable]
  --> ⊢ ∫ (a_1 : Space), (a + b * a_1.ofLp 2 + d * a_1.ofLp 2 ^ 2) * chi ω w 0 a_1 ^ 2 + pd (unit 2) … a_1 = …
  congr 1; funext y
  --> y : Space
  --> ⊢ (a + b * y.ofLp 2 + d * y.ofLp 2 ^ 2) * chi ω w 0 y ^ 2 + pd (unit 2) … y = (a + d / (2 * w)) * chi ω w 0 y ^ 2
  simp (disch := fun_prop) only [pd_div_const, pd_add, pd_mul, pd_const, pd_coord, pd_chi]
  --> ⊢ … + ((0 + (0 * y.ofLp 2 + d * if True then 1 else 0)) * (chi ω w 0 y * chi ω w 0 y) + (b + d * y.ofLp 2) * (-![ω * y.ofLp 0, ω * y.ofLp 1, w * (y.ofLp 2 - 0)] 2 * chi ω w 0 y * chi ω w 0 y + chi ω w 0 y * (-![ω * y.ofLp 0, ω * y.ofLp 1, w * (y.ofLp 2 - 0)] 2 * chi ω w 0 y))) / (2 * w) = (a + d / (2 * w)) * chi ω w 0 y ^ 2
  simp; field_simp; /-> ⊢ chi ω w 0 y ^ 2 * ((a + b * y.ofLp 2 + y.ofLp 2 ^ 2 * d) * w * 2 + (d + y.ofLp 2 * (b + y.ofLp 2 * d) * w * (-1 + -1))) = chi ω w 0 y ^ 2 * (a * w * 2 + d) -/ ring

def cost (w ω l : ℝ) (F : Config N → ℝ) (x : Config N) : ℝ :=
  (ω - w) ^ 2 / (4 * w) + l ^ 2 / 2 * (F x ^ 2 + w / (2 * ω ^ 2) *
    ∑ i, ∑ k, ((if (2 : Fin 3) = k then 1 else 0) - pd (unitOf i k) F x) ^ 2)

lemma smoothable (c) : Smoothable ((molecule N up nuc).inCavity ω c).Allowed := by
  intro Ψ hΨ hA n q i j hij hs z
  --> Ψ : Config (N + 1) → ℝ;  hΨ : Trial Ψ;  hA : ((molecule N up nuc).inCavity ω c).Allowed Ψ;  n : ℕ
  --> q : Space;  i j : Fin N;  hij : i ≠ j;  hs : ↑i < up ↔ ↑j < up;  z : Fin N → Space
  --> ⊢ (fun x => smoothing n Ψ (Fin.snoc x q)) (z ∘ ⇑(Equiv.swap i j)) = -(fun x => smoothing n Ψ (Fin.snoc x q)) z
  have e : ∀ (z : Config N) q, sn (z ∘ Equiv.swap i j) q = sn z q ∘ Equiv.swap i.castSucc j.castSucc := by
    intro z q; funext k
    --> z : Config N;  k : Fin (N + 1)
    --> ⊢ sn (z ∘ ⇑(Equiv.swap i j)) q k = (sn z q ∘ ⇑(Equiv.swap i.castSucc j.castSucc)) k
    refine Fin.lastCases ?_ (fun k => ?_) k
    --> ⊢ sn (z ∘ ⇑(Equiv.swap i j)) q (Fin.last N) = (sn z q ∘ ⇑(Equiv.swap i.castSucc j.castSucc)) (Fin.last N)
    · simp [Equiv.swap_apply_of_ne_of_ne (Fin.castSucc_lt_last i).ne' (Fin.castSucc_lt_last j).ne']
    --> k : Fin N
    --> ⊢ sn (z ∘ ⇑(Equiv.swap i j)) q k.castSucc = (sn z q ∘ ⇑(Equiv.swap i.castSucc j.castSucc)) k.castSucc
    · simp [(Fin.castSucc_injective N).swap_apply]
  change smoothing n Ψ (sn _ q) = -smoothing n Ψ (sn z q)
  --> ⊢ smoothing n Ψ (sn (z ∘ ⇑(Equiv.swap i j)) q) = -smoothing n Ψ (sn z q)
  rw [e, smoothing_comp (A := fun x => x ∘ Equiv.swap i.castSucc j.castSucc) ⟨fun _ _ => rfl, fun _ _ => rfl⟩
    (fun x => Equiv.sum_comp (Equiv.swap i.castSucc j.castSucc) fun i => ‖x i‖ ^ 2) hΨ]
  --> ⊢ smoothing n (fun y => Ψ (y ∘ ⇑(Equiv.swap i.castSucc j.castSucc))) (sn z q) = -smoothing n Ψ (sn z q)
  have : (fun y : Config (N + 1) => Ψ (y ∘ Equiv.swap i.castSucc j.castSucc)) = fun y => -1 * Ψ y := by
    funext y
    --> y : Config (N + 1)  ⊢ Ψ (y ∘ ⇑(Equiv.swap i.castSucc j.castSucc)) = -1 * Ψ y
    have := hA (y (Fin.last N)) i j hij hs (Fin.init y)
    --> this : (fun x => Ψ (Fin.snoc x (y (Fin.last N)))) (Fin.init y ∘ ⇑(Equiv.swap i j)) = -(fun x => Ψ (Fin.snoc x (y (Fin.last N)))) (Fin.init y)
    change Ψ (sn _ _) = -Ψ (sn _ _) at this
    --> this : Ψ (sn (Fin.init y ∘ ⇑(Equiv.swap i j)) (y (Fin.last N))) = -Ψ (sn (Fin.init y) (y (Fin.last N)))
    rw [e] at this
    --> this : Ψ (sn (Fin.init y) (y (Fin.last N)) ∘ ⇑(Equiv.swap i.castSucc j.castSucc)) = …
    simpa [sn] using this
  rw [this, smoothing_const_mul]; /-> ⊢ -1 * smoothing n Ψ (sn z q) = -smoothing n Ψ (sn z q) -/ simp

lemma trial (hw : 0 < w) (hω : w ≤ ω) {F ψ : Config N → ℝ} (hF : Tempered F) (hFd : Differentiable ℝ F)
    {B : ℝ} (hB : ∀ x, |F x| ≤ B) (hFs : ∀ i j x, F (x ∘ Equiv.swap i j) = F x)
    (hψ : (molecule N up nuc).IsState ψ) :
    ∃ Ψ, Admits ((molecule N up nuc).inCavity ω ![0, 0, l]).Allowed Ψ ∧ 0 < ∫ x, Ψ x ^ 2 ∧
      ((molecule N up nuc).inCavity ω ![0, 0, l]).energy Ψ =
        ((molecule N up nuc).energy ψ + ∫ x, cost w ω l F x * ψ x ^ 2) * ∫ x, Ψ x ^ 2 := by
  have hω0 : 0 < ω := hw.trans_le hω
  have ht : Test ψ := ⟨hψ.1, hψ.2.1⟩
  have hψd : Differentiable ℝ ψ := ht.smooth.differentiable (by simp)
  obtain ⟨c, hc⟩ : ∃ c : Config N → ℝ, c = fun z => l / ω * (∑ i, z i 2 - F z) := ⟨_, rfl⟩
  have hct : Tempered c := by rw [hc]; /-> ⊢ Tempered fun z => l / ω * (∑ i, (z i).ofLp 2 - F z) -/ fun_prop
  have hcd : Differentiable ℝ c := by rw [hc]; /-> ⊢ Differentiable ℝ fun z => l / ω * (∑ i, (z i).ofLp 2 - F z) -/ fun_prop
  have hit : Tempered fun x : Config (N + 1) => (Fin.init x : Config N) := by unfold Fin.init; /-> ⊢ Tempered fun x i => x i.castSucc -/ fun_prop
  have hid : Differentiable ℝ fun x : Config (N + 1) => (Fin.init x : Config N) := by unfold Fin.init; /-> ⊢ Differentiable ℝ fun x i => x i.castSucc -/ fun_prop
  obtain ⟨Ψ, hΨ⟩ : ∃ Ψ : Config (N + 1) → ℝ,
    Ψ = fun x => ψ (Fin.init x) * chi ω w (c (Fin.init x)) (x (Fin.last N)) := ⟨_, rfl⟩
  have hsn : ∀ z y, Ψ (sn z y) = ψ z * chi ω w (c z) y := by simp [hΨ]
  have hd : Differentiable ℝ Ψ := by
    have h1 : Differentiable ℝ fun x : Config (N + 1) => ψ (Fin.init x) := hψd.comp hid
    have h2 : Differentiable ℝ fun x : Config (N + 1) => c (Fin.init x) := hcd.comp hid
    rw [hΨ]; unfold chi Fin.init; /-> ⊢ Differentiable ℝ fun x => (ψ fun i => x i.castSucc) * Real.exp (-(ω * (x (Fin.last N)).ofLp 0 ^ 2 + ω * (x (Fin.last N)).ofLp 1 ^ 2 + w * ((x (Fin.last N)).ofLp 2 - c fun i => x i.castSucc) ^ 2) / 2) -/ fun_prop
  have hT : Trial Ψ := by
    have hP : Proper fun x : Config (N + 1) => ((Fin.init x : Config N), x (Fin.last N) - c (Fin.init x) • unit 2) := by
      refine ⟨hit.prodMk (Tempered.sub (by fun_prop) ((hct.comp hit).smul (by fun_prop))), 1 + |l / ω| * (N + B), fun x => ?_⟩
      --> x : Config (N + 1)
      --> ⊢ ‖x‖ ≤ (1 + |l / ω| * (↑N + B)) * (1 + ‖(Fin.init x, x (Fin.last N) - c (Fin.init x) • unit 2)‖)
      set r := ‖((Fin.init x : Config N), x (Fin.last N) - c (Fin.init x) • unit 2)‖
      --> ⊢ ‖x‖ ≤ (1 + |l / ω| * (↑N + B)) * (1 + r)
      have hr : 0 ≤ r := norm_nonneg _
      have hB0 : 0 ≤ B := (abs_nonneg _).trans (hB 0)
      have h1 : ∀ i : Fin N, ‖x i.castSucc‖ ≤ r := fun i =>
        (norm_le_pi_norm (Fin.init x : Config N) i).trans (le_max_left _ _)
      have h2 : ‖x (Fin.last N) - c (Fin.init x) • unit 2‖ ≤ r := le_max_right _ _
      have h3 : |c (Fin.init x)| ≤ |l / ω| * (N * r + B) := by
        rw [hc]; simp only [abs_mul]; gcongr
        --> ⊢ |∑ x_1, (Fin.init x x_1).ofLp 2 - F (Fin.init x)| ≤ ↑N * r + B
        refine (abs_sub _ _).trans (add_le_add ((abs_sum_le_sum_abs _ _).trans ?_) (hB _))
        --> ⊢ ∑ i, |(Fin.init x i).ofLp 2| ≤ ↑N * r
        simpa using sum_le_sum (s := univ) fun i _ => show |(Fin.init x : Config N) i 2| ≤ r from
          (PiLp.norm_apply_le (x i.castSucc) 2).trans (h1 i)
      have h4 : r + |l / ω| * (N * r + B) ≤ (1 + |l / ω| * (N + B)) * (1 + r) := by
        have : 0 ≤ |l / ω| * (N + B * r) := by positivity
        linarith
      refine le_trans ((pi_norm_le_iff_of_nonneg (by positivity)).2 fun i => ?_) h4
      --> i : Fin (N + 1)  ⊢ ‖x i‖ ≤ r + |l / ω| * (↑N * r + B)
      refine Fin.lastCases ?_ (fun j => (h1 j).trans (le_add_of_nonneg_right (by positivity))) i
      --> ⊢ ‖x (Fin.last N)‖ ≤ r + |l / ω| * (↑N * r + B)
      have h5 := norm_le_norm_sub_add (x (Fin.last N)) (c (Fin.init x) • unit 2)
      --> h5 : ‖x (Fin.last N)‖ ≤ ‖x (Fin.last N) - c (Fin.init x) • unit 2‖ + ‖c (Fin.init x) • unit 2‖
      have h6 : ‖c (Fin.init x) • unit 2‖ = |c (Fin.init x)| := by simp [norm_smul, unit]
      linarith
    have := (ht.trial.tensor (chi_trial hw hω)).comp hP
    --> this : Trial fun x => ψ (Fin.init x, x (Fin.last N) - c (Fin.init x) • unit 2).1 * chi ω w 0 (Fin.init x, x (Fin.last N) - c (Fin.init x) • unit 2).2
    simpa only [hΨ, ← chi_shift] using this
  have hn : ∫ x, Ψ x ^ 2 = ∫ y, chi ω w 0 y ^ 2 := by
    rw [fub1 (by fun_prop)]
    --> ⊢ ∫ (z : Config N) (y : Space), Ψ (sn z y) ^ 2 = ∫ (y : Space), chi ω w 0 y ^ 2
    have := fun z => chi_int hw hω (c z) (ψ z ^ 2) 0 0
    --> this : ∀ (z : Config N), ∫ (y : Space), (ψ z ^ 2 + 0 * (y.ofLp 2 - c z) + 0 * (y.ofLp 2 - c z) ^ 2) * chi ω w (c z) y ^ 2 = (ψ z ^ 2 + 0 / (2 * w)) * ∫ (y : Space), chi ω w 0 y ^ 2
    simp only [zero_mul, add_zero, zero_div] at this
    --> this : ∀ (z : Config N), ∫ (y : Space), ψ z ^ 2 * chi ω w (c z) y ^ 2 = ψ z ^ 2 * ∫ (y : Space), chi ω w 0 y ^ 2
    simp only [hsn, mul_pow, this, integral_mul_const, hψ.2.2.2, one_mul]
  refine ⟨Ψ, (smoothable _).admits hT fun q i j hij hs z => ?_, ?_, ?_⟩
  --> q : Space;  i j : Fin N;  hij : i ≠ j;  hs : ↑i < up ↔ ↑j < up;  z : Fin N → Space
  --> ⊢ (fun x => Ψ (Fin.snoc x q)) (z ∘ ⇑(Equiv.swap i j)) = -(fun x => Ψ (Fin.snoc x q)) z
  · change Ψ (sn _ _) = -Ψ (sn _ _)
    --> ⊢ Ψ (sn (z ∘ ⇑(Equiv.swap i j)) q) = -Ψ (sn z q)
    have : c (z ∘ Equiv.swap i j) = c z := by
      simp only [hc, hFs, Function.comp_apply, Equiv.sum_comp (Equiv.swap i j) fun i => z i 2]
    rw [hsn, hsn, this, hψ.2.2.1 i j hij hs]; /-> ⊢ -ψ z * chi ω w (c z) q = -(ψ z * chi ω w (c z) q) -/ ring
  --> ⊢ 0 < ∫ (x : Config (N + 1)), Ψ x ^ 2
  · have := chi_trial hw hω
    --> this : Trial (chi ω w 0)
    rw [hn]
    --> ⊢ 0 < ∫ (y : Space), chi ω w 0 y ^ 2
    exact integral_pos_of_integrable_nonneg_nonzero (x := 0) (by unfold chi; fun_prop) (by fun_prop)
      (fun _ => sq_nonneg _) (by unfold chi; /-> ⊢ Real.exp (-(ω * WithLp.ofLp 0 0 ^ 2 + ω * WithLp.ofLp 0 1 ^ 2 + w * (WithLp.ofLp 0 2 - 0) ^ 2) / 2) ^ 2 ≠ 0 -/ positivity)
  --> ⊢ ((molecule N up nuc).inCavity ω ![0, 0, l]).energy Ψ = ((molecule N up nuc).energy ψ + ∫ (x : Config N), cost w ω l F x * ψ x ^ 2) * ∫ (x : Config (N + 1)), Ψ x ^ 2
  · have hW := (regular_molecule N up nuc).weight
    --> hW : Weight (molecule N up nuc).potential
    rw [energy_split hT hd, fub1 (by exact (ele_i hT).add (pho_i hT _)), hn, Particles.energy,
      ← integral_add (by fun_prop) (by unfold cost; fun_prop), ← integral_mul_const]
    --> ⊢ ∫ (z : Config N) (y : Space), ele up nuc Ψ (sn z y) + pho ω ![0, 0, l] Ψ (sn z y) = ∫ (a : Fin N → Space), (kinetic (molecule N up nuc).mass ψ a + (molecule N up nuc).potential a * ψ a ^ 2 + cost w ω l F a * ψ a ^ 2) * ∫ (y : Space), chi ω w 0 y ^ 2
    congr 1; funext z
    --> z : Config N
    --> ⊢ ∫ (y : Space), … = (kinetic (molecule N up nuc).mass ψ z + (molecule N up nuc).potential z * ψ z ^ 2 + cost w ω l F z * ψ z ^ 2) * ∫ (y : Space), chi ω w 0 y ^ 2
    have hpc : ∀ i k, pd (unitOf i k) c z = l / ω * ((if (2 : Fin 3) = k then 1 else 0) - pd (unitOf i k) F z) := by
      intro i k
      --> i : Fin N;  k : Fin 3
      simp (disch := fun_prop) only [hc, pd_const_mul, pd_sub, pd_sum, pd_coordOf]
      --> ⊢ l / ω * ((∑ x, if x = i ∧ 2 = k then 1 else 0) - pd (unitOf i k) F z) = …
      simp [ite_and]
    have e1 : ∀ y i k, pd (unitOf (Fin.castSucc i) k) Ψ (sn z y) ^ 2 / 2 =
        pd (unitOf i k) ψ z ^ 2 / 2 * chi ω w (c z) y ^ 2 +
        pd (unitOf i k) ψ z * pd (unitOf i k) c z * (ψ z * w * (y 2 - c z) * chi ω w (c z) y ^ 2) +
        pd (unitOf i k) c z ^ 2 * ((ψ z * w * (y 2 - c z) * chi ω w (c z) y) ^ 2 / 2) := by
      intro y i k
      --> y : Space;  i : Fin N;  k : Fin 3
      simp only [pd_cast hd, hsn, chi]
      simp (disch := fun_prop) only [pd_exp, pd_div_const, pd_neg, pd_add, pd_mul, pd_pow, pd_sub, pd_const]
      simp; ring
    have e2 : ∀ y k, pd (unitOf (Fin.last N) k) Ψ (sn z y) = ψ z * pd (unit k) (chi ω w (c z)) y := by
      intro y k
      --> y : Space;  k : Fin 3
      have : Differentiable ℝ (chi ω w (c z)) := by unfold chi; /-> ⊢ Differentiable ℝ fun y => Real.exp (-(ω * y.ofLp 0 ^ 2 + ω * y.ofLp 1 ^ 2 + w * (y.ofLp 2 - c z) ^ 2) / 2) -/ fun_prop
      rw [pd_last hd _ _ _ (by simp only [hsn]; /-> ⊢ Differentiable ℝ fun y => ψ z * chi ω w (c z) y -/ fun_prop)]
      --> ⊢ pd (unit k) (fun y => Ψ (sn z y)) y = ψ z * pd (unit k) (chi ω w (c z)) y
      simp (disch := fun_prop) only [hsn, pd_const_mul]
    have e3 : l * ∑ i, z i 2 = ω * c z + l * F z := by rw [hc]; field_simp; /-> ⊢ l * ∑ x, (z x).ofLp 2 = l * (∑ x, (z x).ofLp 2 - F z + F z) -/ ring
    have hm : ∀ i, (molecule N up nuc).mass i = 1 := fun _ => rfl
    convert chi_int hw hω (c z) (∑ i, ∑ k, pd (unitOf i k) ψ z ^ 2 / 2 + (molecule N up nuc).potential z * ψ z ^ 2 + (l * F z * ψ z) ^ 2 / 2)
      ((∑ i, ∑ k, pd (unitOf i k) ψ z * pd (unitOf i k) c z) * ψ z * w - (ω - w) * l * F z * ψ z ^ 2)
      ((∑ i, ∑ k, pd (unitOf i k) c z ^ 2) * (ψ z * w) ^ 2 / 2 + ((ω - w) * ψ z) ^ 2 / 2) using 2
    --> ⊢ (fun y => …) = fun y => (∑ i, ∑ k, pd (unitOf i k) ψ z ^ 2 / 2 + … + (l * F z * ψ z) ^ 2 / 2 + ((∑ i, ∑ k, pd (unitOf i k) ψ z * pd (unitOf i k) c z) * ψ z * w - (ω - w) * l * F z * ψ z ^ 2) * (y.ofLp 2 - c z) + ((∑ i, ∑ k, pd (unitOf i k) c z ^ 2) * (ψ z * w) ^ 2 / 2 + ((ω - w) * ψ z) ^ 2 / 2) * (y.ofLp 2 - c z) ^ 2) * chi ω w (c z) y ^ 2
    · funext y
      --> y : Space
      --> ⊢ ele up nuc Ψ (sn z y) + pho ω ![0, 0, l] Ψ (sn z y) = (∑ i, ∑ k, pd (unitOf i k) ψ z ^ 2 / 2 + (molecule N up nuc).potential z * ψ z ^ 2 + (l * F z * ψ z) ^ 2 / 2 + ((∑ i, ∑ k, pd (unitOf i k) ψ z * pd (unitOf i k) c z) * ψ z * w - (ω - w) * l * F z * ψ z ^ 2) * (y.ofLp 2 - c z) + ((∑ i, ∑ k, pd (unitOf i k) c z ^ 2) * (ψ z * w) ^ 2 / 2 + ((ω - w) * ψ z) ^ 2 / 2) * (y.ofLp 2 - c z) ^ 2) * chi ω w (c z) y ^ 2
      simp only [ele, e1, sum_add_distrib, ← sum_mul, sn_init]
      --> ⊢ (∑ i, ∑ i_1, pd (unitOf i i_1) ψ z ^ 2 / 2) * chi ω w (c z) y ^ 2 + (∑ i, ∑ i_1, pd (unitOf i i_1) ψ z * pd (unitOf i i_1) c z) * (ψ z * w * (y.ofLp 2 - c z) * chi ω w (c z) y ^ 2) + (∑ i, ∑ i_1, pd (unitOf i i_1) c z ^ 2) * ((ψ z * w * (y.ofLp 2 - c z) * chi ω w (c z) y) ^ 2 / 2) + (molecule N up nuc).potential z * Ψ (sn z y) ^ 2 + pho ω ![0, 0, l] Ψ (sn z y) = …
      simp only [pho, e2, pd_chi, osc, hsn, sn_last, sn_cast, Fin.sum_univ_three, Matrix.cons_val, e3]
      ring
    --> ⊢ … + cost w ω l F z * ψ z ^ 2 = ∑ i, ∑ k, pd (unitOf i k) ψ z ^ 2 / 2 + (molecule N up nuc).potential z * ψ z ^ 2 + (l * F z * ψ z) ^ 2 / 2 + ((∑ i, ∑ k, pd (unitOf i k) c z ^ 2) * (ψ z * w) ^ 2 / 2 + ((ω - w) * ψ z) ^ 2 / 2) / (2 * w)
    · have hk : kinetic (molecule N up nuc).mass ψ z = ∑ i, ∑ k, pd (unitOf i k) ψ z ^ 2 / 2 := by
        simp only [kinetic, hm, mul_one]; /-> ⊢ ∑ x, ∑ x_1, (fderiv ℝ ψ z) (Pi.single x (EuclideanSpace.single x_1 1)) ^ 2 / 2 = … -/ rfl
      simp only [hpc, mul_pow, ← mul_sum, cost, hk]
      --> ⊢ … + ((ω - w) ^ 2 / (4 * w) + l ^ 2 / 2 * (F z ^ 2 + w / (2 * ω ^ 2) * ∑ i, ∑ k, ((if 2 = k then 1 else 0) - pd (unitOf i k) F z) ^ 2)) * ψ z ^ 2 = ∑ i, ∑ k, pd (unitOf i k) ψ z ^ 2 / 2 + (molecule N up nuc).potential z * ψ z ^ 2 + l ^ 2 * F z ^ 2 * ψ z ^ 2 / 2 + (((l / ω) ^ 2 * ∑ i, ∑ i_1, ((if 2 = i_1 then 1 else 0) - pd (unitOf i i_1) F z) ^ 2) * (ψ z ^ 2 * w ^ 2) / 2 + (ω - w) ^ 2 * ψ z ^ 2 / 2) / (2 * w)
      generalize ∑ i, ∑ k, pd (unitOf i k) ψ z ^ 2 / 2 = T
      --> T : ℝ  ⊢ T + … + … = T + … + l ^ 2 * F z ^ 2 * ψ z ^ 2 / 2 + …
      field_simp; /-> ⊢ (T + …) * ω ^ 2 * w * 4 * 2 ^ 2 + ψ z ^ 2 * (ω ^ 2 * (ω - w) ^ 2 * 2 ^ 2 + w * 4 * l ^ 2 * (ω ^ 2 * 2 * F z ^ 2 + w * ∑ x, ∑ x_1, ((if 2 = x_1 then 1 else 0) - pd (unitOf x x_1) F z) ^ 2)) = 4 * (ω ^ 2 * w * 2 * ((T + …) * 2 + ψ z ^ 2 * l ^ 2 * F z ^ 2) + ψ z ^ 2 * (w ^ 2 * l ^ 2 * ∑ x, ∑ x_1, ((if 2 = x_1 then 1 else 0) - pd (unitOf x x_1) F z) ^ 2 + ω ^ 2 * (ω - w) ^ 2)) -/ ring

lemma states (ε : ℝ) (hε : 0 < ε) : ∃ ψ, (molecule N up nuc).IsState ψ ∧
    (molecule N up nuc).energy ψ < (molecule N up nuc).groundEnergy + ε := by
  by_contra! h
  --> h : ∀ (ψ : (Fin N → Space) → ℝ), (molecule N up nuc).IsState ψ → (molecule N up nuc).groundEnergy + ε ≤ (molecule N up nuc).energy ψ
  --> ⊢ False
  have := (regular_molecule N up nuc).le_groundEnergy_iff_states.2 h
  --> this : (molecule N up nuc).groundEnergy + ε ≤ (molecule N up nuc).groundEnergy
  linarith

lemma regular (hω : 0 < ω) : Regular ((molecule N up nuc).inCavity ω ![0, 0, l]) := by
  refine ⟨wCav _, ⟨?_, ?_⟩, _, atLeast _⟩
  --> ⊢ IsSubspace fun ψ => Test ψ ∧ ((molecule N up nuc).inCavity ω ![0, 0, l]).Allowed ψ
  · constructor
    --> ⊢ Test 0 ∧ ((molecule N up nuc).inCavity ω ![0, 0, l]).Allowed 0
    · exact ⟨Test.zero, fun q i j _ _ z => by simp⟩
    --> ⊢ ∀ (t : ℝ) (f g : Config (N + 1) → ℝ), Test f ∧ … f → Test g ∧ ((molecule N up nuc).inCavity ω ![0, 0, l]).Allowed g → Test (t • f + g) ∧ ((molecule N up nuc).inCavity ω ![0, 0, l]).Allowed (t • f + g)
    · intro t f g hf hg
      --> t : ℝ;  f g : Config (N + 1) → ℝ;  hf : Test f ∧ ((molecule N up nuc).inCavity ω ![0, 0, l]).Allowed f
      --> hg : Test g ∧ ((molecule N up nuc).inCavity ω ![0, 0, l]).Allowed g
      have := hf.1; have := hg.1
      --> this✝ : Test f;  this : Test g
      refine ⟨by fun_prop, fun q i j h1 h2 z => ?_⟩
      --> q : Space;  i j : Fin N;  h1 : i ≠ j;  h2 : ↑i < up ↔ ↑j < up;  z : Fin N → Space
      --> ⊢ (fun x => (t • f + g) (Fin.snoc x q)) (z ∘ ⇑(Equiv.swap i j)) = -(fun x => (t • f + g) (Fin.snoc x q)) z
      have a := hf.2 q i j h1 h2 z; have b := hg.2 q i j h1 h2 z
      --> a : (fun x => f (Fin.snoc x q)) (z ∘ ⇑(Equiv.swap i j)) = -(fun x => f (Fin.snoc x q)) z
      --> b : (fun x => g (Fin.snoc x q)) (z ∘ ⇑(Equiv.swap i j)) = -(fun x => g (Fin.snoc x q)) z
      simp only [Pi.add_apply, Pi.smul_apply, smul_eq_mul] at a b ⊢
      --> a : f (Fin.snoc (z ∘ ⇑(Equiv.swap i j)) q) = -f (Fin.snoc z q)
      --> b : g (Fin.snoc (z ∘ ⇑(Equiv.swap i j)) q) = -g (Fin.snoc z q)
      --> ⊢ t * f (Fin.snoc (z ∘ ⇑(Equiv.swap i j)) q) + g (Fin.snoc (z ∘ ⇑(Equiv.swap i j)) q) = -(t * f (Fin.snoc z q) + g (Fin.snoc z q))
      rw [a, b]; /-> ⊢ t * -f (Fin.snoc z q) + -g (Fin.snoc z q) = -(t * f (Fin.snoc z q) + g (Fin.snoc z q)) -/ ring
  --> ⊢ ∃ ψ, Test ψ ∧ ((molecule N up nuc).inCavity ω ![0, 0, l]).Allowed ψ ∧ 0 < ∫ (x : Config (N + 1)), ψ x ^ 2
  · obtain ⟨ψ, hψ, -⟩ := states (N := N) (up := up) (nuc := nuc) 1 one_pos
    --> ψ : (Fin N → Space) → ℝ;  hψ : (molecule N up nuc).IsState ψ
    obtain ⟨Ψ, ⟨Φ, h1, h2⟩, h3, -⟩ := trial (l := l) (F := fun _ => 0) (B := 0) hω le_rfl (by fun_prop) (by fun_prop) (by simp) (by simp) hψ
    --> Ψ : Config (N + 1) → ℝ;  Φ : ℕ → Config (N + 1) → ℝ;  h1 : Approximates Φ Ψ
    --> h2 : ∀ (n : ℕ), ((molecule N up nuc).inCavity ω ![0, 0, l]).Allowed (Φ n)
    --> h3 : 0 < ∫ (x : Config (N + 1)), Ψ x ^ 2
    obtain ⟨n, hn⟩ := (h1.value.sq.integral.eventually (lt_mem_nhds h3)).exists
    --> n : ℕ;  hn : 0 < ∫ (x : Config (N + 1)), Φ n x ^ 2
    exact ⟨Φ n, h1.test n, h2 n, hn⟩

theorem lower (hω : 0 < ω) :
    (molecule N up nuc).groundEnergy ≤ ((molecule N up nuc).inCavity ω ![0, 0, l]).groundEnergy :=
  (regular hω).le_groundEnergy_iff.2 (atLeast _)

theorem upper (hw : 0 < w) (hω : w ≤ ω) {F ψ : Config N → ℝ} (hF : Tempered F) (hFd : Differentiable ℝ F)
    {B : ℝ} (hB : ∀ x, |F x| ≤ B) (hFs : ∀ i j x, F (x ∘ Equiv.swap i j) = F x)
    (hψ : (molecule N up nuc).IsState ψ) :
    ((molecule N up nuc).inCavity ω ![0, 0, l]).groundEnergy ≤
      (molecule N up nuc).energy ψ + ∫ x, cost w ω l F x * ψ x ^ 2 := by
  obtain ⟨Ψ, h1, h2, h3⟩ := trial (l := l) hw hω hF hFd hB hFs hψ
  --> Ψ : Config (N + 1) → ℝ;  h1 : Admits ((molecule N up nuc).inCavity ω ![0, 0, l]).Allowed Ψ
  --> h2 : 0 < ∫ (x : Config (N + 1)), Ψ x ^ 2
  --> h3 : ((molecule N up nuc).inCavity ω ![0, 0, l]).energy Ψ = ((molecule N up nuc).energy ψ + ∫ (x : Config N), cost w ω l F x * ψ x ^ 2) * ∫ (x : Config (N + 1)), Ψ x ^ 2
  exact (regular (hw.trans_le hω)).groundEnergy_le h1 h2 h3.le

end Cav
end
end

-- Module Ims
section
/-! Localisation turns lower bounds in several potentials into a bound on a mean in the ground state. -/
noncomputable section
namespace Cav
open QM Finset
variable {N up : ℕ} {nuc : List (ℝ × Space)}

lemma of_states {U φ : Config N → ℝ} {E : ℝ} (hU : Weight U)
    (h : ∀ ψ, Test ψ → Pauli up ψ → ∫ x, ψ x ^ 2 = 1 → E + ∫ x, U x * ψ x ^ 2 ≤ (molecule N up nuc).energy ψ)
    (hφ : Trial φ) (hP : Pauli up φ) : E * (∫ x, φ x ^ 2) + ∫ x, U x * φ x ^ 2 ≤ (molecule N up nuc).energy φ := by
  have mw := (regular_molecule N up nuc).weight
  --> mw : Weight (molecule N up nuc).potential
  have e : ∀ ψ, Trial ψ → ((molecule N up nuc).perturb fun x => -U x).energy ψ = (molecule N up nuc).energy ψ - ∫ x, U x * ψ x ^ 2 := fun ψ hψ => by
    --> ψ : (Fin N → Space) → ℝ;  hψ : Trial ψ
    --> ⊢ ((molecule N up nuc).perturb fun x => -U x).energy ψ = (molecule N up nuc).energy ψ - ∫ (x : Config N), U x * ψ x ^ 2
    rw [energy_perturb mw hU.neg hψ]; simp only [mean, neg_mul, integral_neg]; /-> ⊢ (molecule N up nuc).energy ψ + -∫ (a : Fin N → Space), U a * ψ a ^ 2 = … -/ ring
  have a : AtLeast ((molecule N up nuc).perturb fun x => -U x) E := by
    intro ψ hψ hA
    --> ψ : (Fin N → Space) → ℝ;  hψ : Test ψ;  hA : ((molecule N up nuc).perturb fun x => -U x).Allowed ψ
    --> ⊢ E * ∫ (x : Fin N → Space), ψ x ^ 2 ≤ ((molecule N up nuc).perturb fun x => -U x).energy ψ
    rcases (integral_nonneg (μ := volume) (f := fun x => ψ x ^ 2) fun x => sq_nonneg _).eq_or_lt with z | p
    --> z : 0 = ∫ (x : Fin N → Space), ψ x ^ 2
    · have := (Continuous.ae_eq_iff_eq volume (by fun_prop) continuous_zero).1
        ((integral_eq_zero_iff_of_nonneg (f := fun x => ψ x ^ 2) (fun x => sq_nonneg _) (by fun_prop)).1 z.symm)
      --> this : (fun x => ψ x ^ 2) = 0
      obtain rfl : ψ = fun _ => 0 := funext fun x => by simpa using congrFun this x
      --> hψ : Test fun x => 0;  hA : ((molecule N up nuc).perturb fun x => -U x).Allowed fun x => 0
      --> z : 0 = ∫ (x : Fin N → Space), (fun x => 0) x ^ 2;  this : (fun x => (fun x => 0) x ^ 2) = 0
      --> ⊢ E * ∫ (x : Fin N → Space), (fun x => 0) x ^ 2 ≤ ((molecule N up nuc).perturb fun x => -U x).energy fun x => 0
      simp [Particles.energy, kinetic]
    --> p : 0 < ∫ (x : Fin N → Space), ψ x ^ 2
    obtain ⟨c, hc⟩ : ∃ c : ℝ, c ^ 2 * ∫ x, ψ x ^ 2 = 1 := ⟨√(∫ x, ψ x ^ 2)⁻¹, by rw [Real.sq_sqrt (by positivity), inv_mul_cancel₀ p.ne']⟩
    have k := h (fun x => c * ψ x) (hψ.const_mul c) (fun i j a b x => by simp only [hA i j a b x, mul_neg]) (by simp only [mul_pow, integral_const_mul, hc])
    --> k : E + ∫ (x : Config N), U x * (c * ψ x) ^ 2 ≤ (molecule N up nuc).energy fun x => c * ψ x
    rw [← le_sub_iff_add_le, ← e _ (hψ.const_mul c).trial, ← form_self, form_const_mul, form_comm, form_const_mul, form_self] at k
    --> k : E ≤ c * (c * ((molecule N up nuc).perturb fun x => -U x).energy ψ)
    exact (mul_le_mul_of_nonneg_right k p.le).trans (le_of_eq (by linear_combination ((molecule N up nuc).perturb fun x => -U x).energy ψ * hc))
  have := a.admits (mw.add hU.neg) ((smoothable_pauli up).admits hφ hP)
  --> this : E * ∫ (x : Config N), φ x ^ 2 ≤ ((molecule N up nuc).perturb fun x => -U x).energy φ
  rw [e φ hφ] at this; /-> this : E * ∫ (x : Config N), φ x ^ 2 ≤ (molecule N up nuc).energy φ - ∫ (x : Config N), U x * φ x ^ 2 -/ linarith

lemma localise {n : ℕ} {p U : ℕ → Config N → ℝ} {V : Config N → ℝ} {m B c : ℝ} (hm : 0 < m) (hn : 0 < n)
    (pt : ∀ k < n, Tempered (p k)) (pd' : ∀ k < n, Differentiable ℝ (p k)) (ps : ∀ k i j x, p k (x ∘ Equiv.swap i j) = p k x)
    (pb : ∀ k < n, ∀ x, m ≤ p k x ∧ p k x ≤ B) (hU : ∀ k < n, Weight (U k)) (hV : Weight V)
    (h : ∀ k < n, ∀ ψ, Test ψ → Pauli up ψ → ∫ x, ψ x ^ 2 = 1 →
      (molecule N up nuc).groundEnergy + ∫ x, U k x * ψ x ^ 2 ≤ (molecule N up nuc).energy ψ)
    (key : ∀ x, V x + 1001 / 8000 * ∑ i, ∑ d, ∑ k ∈ range n, pd (unitOf i d) (p k) x ^ 2 / p k x ≤ c + ∑ k ∈ range n, p k x * U k x)
    (ε : ℝ) (hε : 0 < ε) : ∃ ψ, (molecule N up nuc).IsState ψ ∧
      (molecule N up nuc).energy ψ < (molecule N up nuc).groundEnergy + ε ∧ ∫ x, V x * ψ x ^ 2 ≤ c + ε := by
  have mw := (regular_molecule N up nuc).weight
  --> mw : Weight (molecule N up nuc).potential
  have pp : ∀ k ∈ range n, ∀ x, 0 < p k x := fun k hk x => hm.trans_le (pb k (mem_range.1 hk) x).1
  obtain ⟨P, hP⟩ : ∃ P : Config N → ℝ, P = fun x => ∑ k ∈ range n, p k x := ⟨_, rfl⟩
  have P0 : ∀ x, 0 < P x := fun x => hP ▸ sum_pos (fun k hk => pp k hk x) ⟨0, mem_range.2 hn⟩
  obtain ⟨M, hM⟩ : ∃ M : ℝ, ∀ x, 1001 * P x + m + 1 ≤ M := ⟨1001 * ∑ k ∈ range n, B + m + 1, fun x => by
    --> x : Config N  ⊢ 1001 * P x + m + 1 ≤ 1001 * ∑ k ∈ range n, B + m + 1
    simp only [hP]; /-> ⊢ 1001 * ∑ k ∈ range n, p k x + m + 1 ≤ 1001 * ∑ k ∈ range n, B + m + 1 -/ linarith [sum_le_sum (s := range n) fun k hk => (pb k (mem_range.1 hk) x).2]⟩
  have M1 : 1 < M := by linarith [hM 0, P0 0]
  obtain ⟨q, hq⟩ : ∃ q : ℕ → Config N → ℝ, (∀ k ∈ range n, q k = p k) ∧ q n = fun x => M - P x :=
    ⟨fun k => if k < n then p k else fun x => M - P x, fun k hk => if_pos (mem_range.1 hk), by simp⟩
  have Pd : Differentiable ℝ P := hP ▸ Differentiable.fun_sum fun k hk => pd' k (mem_range.1 hk)
  have Q : ∀ k ∈ range (n + 1), Tempered (q k) ∧ Differentiable ℝ (q k) ∧ (∀ i j x, q k (x ∘ Equiv.swap i j) = q k x) ∧ ∀ x, m ≤ q k x := by
    intro k hk
    --> k : ℕ;  hk : k ∈ range (n + 1)
    rcases (Nat.lt_succ_iff_lt_or_eq.1 (mem_range.1 hk)) with l | rfl
    --> l : k < n
    · rw [hq.1 k (mem_range.2 l)]; /-> ⊢ Tempered (p k) ∧ Differentiable ℝ (p k) ∧ (∀ (i j : Fin N) (x : Fin N → Space), p k (x ∘ ⇑(Equiv.swap i j)) = p k x) ∧ ∀ (x : Config N), m ≤ p k x -/ exact ⟨pt k l, pd' k l, ps k, fun x => (pb k l x).1⟩
    --> hn : 0 < k;  pt : ∀ k_1 < k, Tempered (p k_1);  pd' : ∀ k_1 < k, Differentiable ℝ (p k_1)
    --> pb : ∀ k_1 < k, ∀ (x : Config N), m ≤ p k_1 x ∧ p k_1 x ≤ B;  hU : ∀ k_1 < k, Weight (U k_1)
    --> h : ∀ k_1 < k, ∀ (ψ : (Fin N → Space) → ℝ), Test ψ → Pauli up ψ → ∫ (x : Fin N → Space), ψ x ^ 2 = 1 → (molecule N up nuc).groundEnergy + ∫ (x : Config N), U k_1 x * ψ x ^ 2 ≤ (molecule N up nuc).energy ψ
    --> key : ∀ (x : Config N), V x + 1001 / 8000 * ∑ i, ∑ d, ∑ k ∈ range k, pd (unitOf i d) (p k) x ^ 2 / p k x ≤ c + ∑ k ∈ range k, p k x * U k x
    --> pp : ∀ k_1 ∈ range k, ∀ (x : Config N), 0 < p k_1 x;  hP : P = fun x => ∑ k ∈ range k, p k x
    --> hq : (∀ k_1 ∈ range k, q k_1 = p k_1) ∧ q k = fun x => M - P x;  hk : k ∈ range (k + 1)
    · rw [hq.2]
      --> ⊢ (Tempered fun x => M - P x) ∧ (Differentiable ℝ fun x => M - P x) ∧ (∀ (i j : Fin N) (x : Fin N → Space), (fun x => M - P x) (x ∘ ⇑(Equiv.swap i j)) = (fun x => M - P x) x) ∧ ∀ (x : Config N), m ≤ (fun x => M - P x) x
      exact ⟨(Tempered.const _).sub (hP ▸ Tempered.sum _ fun k hk => pt k (mem_range.1 hk)), by fun_prop, fun i j x => by simp only [hP, ps],
        fun x => by linarith [hM x, P0 x]⟩
  have M0 : 0 < M := by linarith
  have qp := fun k hk x => div_pos (hm.trans_le ((Q k hk).2.2.2 x)) M0
  --> qp : ∀ k ∈ range (n + 1), ∀ (x : Config N), 0 < q k x / M
  have ct : ∀ k ∈ range (n + 1), Tempered fun x => √(q k x / M) := fun k hk =>
    ((Q k hk).1.div_const M).sqrt (div_pos hm M0) fun x => by gcongr; /-> k : ℕ;  hk : k ∈ range (n + 1);  x : Config N  ⊢ m ≤ q k x -/ exact (Q k hk).2.2.2 x
  have c1 : ∀ x, ∑ k ∈ range (n + 1), √(q k x / M) ^ 2 = 1 := fun x => by
    --> x : Config N  ⊢ ∑ k ∈ range (n + 1), √(q k x / M) ^ 2 = 1
    rw [sum_congr rfl fun k hk => Real.sq_sqrt (qp k hk x).le, ← sum_div, sum_range_succ, sum_congr rfl fun k hk => congrFun (hq.1 k hk) x, hq.2, hP]
    --> ⊢ (∑ k ∈ range n, p k x + (fun x => M - (fun x => ∑ k ∈ range n, p k x) x) x) / M = 1
    simp [M0.ne']
  obtain ⟨ψ, hψ, hE⟩ := states (N := N) (up := up) (nuc := nuc) (ε / M) (by positivity)
  --> ψ : (Fin N → Space) → ℝ;  hψ : (molecule N up nuc).IsState ψ
  --> hE : (molecule N up nuc).energy ψ < (molecule N up nuc).groundEnergy + ε / M
  refine ⟨ψ, hψ, by linarith [div_lt_self hε M1], ?_⟩
  --> ⊢ ∫ (x : Config N), V x * ψ x ^ 2 ≤ c + ε
  have ht : Test ψ := ⟨hψ.1, hψ.2.1⟩
  have I := ims_energy mw (range (n + 1)) ct c1 ht.trial
  --> I : (∑ a ∈ range (n + 1), (molecule N up nuc).energy fun x => √(q a x / M) * ψ x) = ((molecule N up nuc).perturb fun x => ∑ a ∈ range (n + 1), kinetic (molecule N up nuc).mass (fun x => √(q a x / M)) x).energy ψ
  obtain ⟨K, hK⟩ : ∃ K : Config N → ℝ, K = fun x => ∑ k ∈ range (n + 1), kinetic (molecule N up nuc).mass (fun x => √(q k x / M)) x := ⟨_, rfl⟩
  have Kw : Weight K := by
    simp only [hK, kinetic_eq]
    --> ⊢ Weight fun x => ∑ x_1 ∈ range (n + 1), ∑ i, gradSqOf i (fun x => √(q x_1 x / M)) x / (2 * (molecule N up nuc).mass i)
    exact (Slow.sum _ fun k hk => Slow.sum _ fun i _ => (Slow.gradSqOf (ct k hk) i).div_const _).weight
  have Kb : ∀ x, M * K x ≤ 1001 / 8000 * ∑ i, ∑ d, ∑ k ∈ range n, pd (unitOf i d) (p k) x ^ 2 / p k x := fun x => by
    --> x : Config N  ⊢ M * K x ≤ 1001 / 8000 * ∑ i, ∑ d, ∑ k ∈ range n, pd (unitOf i d) (p k) x ^ 2 / p k x
    have hm1 : ∀ i, (molecule N up nuc).mass i = 1 := fun _ => rfl
    simp only [hK, kinetic_eq, gradSqOf, sum_div, hm1]
    --> ⊢ M * ∑ x_1 ∈ range (n + 1), ∑ i, ∑ i_1, pd (unitOf i i_1) (fun x => √(q x_1 x / M)) x ^ 2 / (2 * 1) ≤ …
    rw [sum_comm, mul_sum, mul_sum]; refine sum_le_sum fun i _ => ?_
    --> i : Fin N;  x✝ : i ∈ univ  ⊢ M * ∑ x_1 ∈ range (n + 1), … ≤ 1001 / 8000 * …
    rw [sum_comm, mul_sum, mul_sum]; refine sum_le_sum fun d _ => ?_
    --> d : Fin 3;  x✝ : d ∈ univ
    --> ⊢ M * ∑ x_1 ∈ range (n + 1), pd (unitOf i d) (fun x => √(q x_1 x / M)) x ^ 2 / (2 * 1) ≤ 1001 / 8000 * …
    have e : ∀ k ∈ range (n + 1), M * (pd (unitOf i d) (fun x => √(q k x / M)) x ^ 2 / (2 * 1)) = pd (unitOf i d) (q k) x ^ 2 / q k x / 8 := fun k hk => by
      --> k : ℕ;  hk : k ∈ range (n + 1)
      --> ⊢ M * (pd (unitOf i d) (fun x => √(q k x / M)) x ^ 2 / (2 * 1)) = pd (unitOf i d) (q k) x ^ 2 / q k x / 8
      have := (Q k hk).2.1
      --> this : Differentiable ℝ (q k)
      have := hm.trans_le ((Q k hk).2.2.2 x)
      --> this : 0 < q k x
      rw [pd_comp (f := fun x => q k x / M) (Real.hasDerivAt_sqrt (qp k hk x).ne') (by fun_prop), pd_div_const, mul_pow, div_pow, mul_pow, Real.sq_sqrt (qp k hk x).le]
      --> ⊢ M * (1 ^ 2 / (2 ^ 2 * (q k x / M)) * (pd (unitOf i d) (q k) x / M) ^ 2 / (2 * 1)) = …
      field_simp; /-> ⊢ pd (unitOf i d) (q k) x ^ 2 * 8 = 2 ^ 3 * pd (unitOf i d) (q k) x ^ 2 -/ ring
    have cs := sq_sum_div_le_sum_sq_div (range n) (fun k => pd (unitOf i d) (p k) x) fun k hk => pp k hk x
    --> cs : (∑ i_1 ∈ range n, pd (unitOf i d) (p i_1) x) ^ 2 / ∑ i ∈ range n, p i x ≤ ∑ i_1 ∈ range n, pd (unitOf i d) (p i_1) x ^ 2 / p i_1 x
    rw [← pd_sum _ fun k hk => pd' k (mem_range.1 hk) x, ← hP, ← congrFun hP x] at cs
    --> cs : pd (unitOf i d) P x ^ 2 / P x ≤ ∑ i_1 ∈ range n, pd (unitOf i d) (p i_1) x ^ 2 / p i_1 x
    rw [mul_sum, sum_congr rfl e, ← sum_div, sum_range_succ, sum_congr rfl fun k hk => by rw [hq.1 k hk], hq.2, pd_sub (by fun_prop) (Pd x), pd_const, zero_sub, neg_sq]
    --> ⊢ (… + pd (unitOf i d) P x ^ 2 / (fun x => M - P x) x) / 8 ≤ 1001 / 8000 * ∑ k ∈ range n, pd (unitOf i d) (p k) x ^ 2 / p k x
    have := div_le_div_of_nonneg_left (sq_nonneg (pd (unitOf i d) P x)) (mul_pos (P0 x) (by norm_num : (0 : ℝ) < 1000)) (show _ ≤ M - P x by linarith [hM x])
    --> this : pd (unitOf i d) P x ^ 2 / (M - P x) ≤ pd (unitOf i d) P x ^ 2 / (P x * 1000)
    rw [← div_div] at this; /-> this : pd (unitOf i d) P x ^ 2 / (M - P x) ≤ pd (unitOf i d) P x ^ 2 / P x / 1000 -/ linarith
  rw [← hK, energy_perturb mw Kw ht.trial] at I
  --> I : … = (molecule N up nuc).energy ψ + mean K ψ
  have tr := fun k hk => ht.trial.tempered_mul (ct k hk)
  --> tr : ∀ k ∈ range (n + 1), Trial fun x => √(q k x / M) * ψ x
  have pa : ∀ k ∈ range (n + 1), Pauli up fun x => √(q k x / M) * ψ x := fun k hk i j a b x => by
    --> k : ℕ;  hk : k ∈ range (n + 1);  i j : Fin N;  a : i ≠ j;  b : ↑i < up ↔ ↑j < up;  x : Fin N → Space
    --> ⊢ (fun x => √(q k x / M) * ψ x) (x ∘ ⇑(Equiv.swap i j)) = -(fun x => √(q k x / M) * ψ x) x
    simp only [(Q k hk).2.2.1, hψ.2.2.1 i j a b x, mul_neg]
  have sub : ∀ k ∈ range n, k ∈ range (n + 1) := fun k hk => mem_range.2 (Nat.lt_succ_of_lt (mem_range.1 hk))
  have l1 := sum_le_sum (s := range n) fun k hk => of_states (hU k (mem_range.1 hk)) (h k (mem_range.1 hk)) (tr k (sub k hk)) (pa k (sub k hk))
  --> l1 : ∑ i ∈ range n, (((molecule N up nuc).groundEnergy * ∫ (x : Config N), (√(q i x / M) * ψ x) ^ 2) + ∫ (x : Config N), U i x * (√(q i x / M) * ψ x) ^ 2) ≤ ∑ i ∈ range n, (molecule N up nuc).energy fun x => √(q i x / M) * ψ x
  have l2 := (regular_molecule N up nuc).atLeast.admits mw ((smoothable_pauli up).admits (tr n (by simp)) (pa n (by simp)))
  --> l2 : (molecule N up nuc).groundEnergy * ∫ (x : Config N), (√(q n x / M) * ψ x) ^ 2 ≤ (molecule N up nuc).energy fun x => √(q n x / M) * ψ x
  have n1 : ∑ k ∈ range (n + 1), ∫ x, (√(q k x / M) * ψ x) ^ 2 = 1 := by
    rw [← integral_finsetSum _ fun k hk => ((tr k hk).pow 2).integrable]
    --> ⊢ ∫ (a : Fin N → Space), ∑ i ∈ range (n + 1), (√(q i a / M) * ψ a) ^ 2 = 1
    simp only [mul_pow, ← sum_mul, c1, one_mul, hψ.2.2.2]
  have iu := fun k (hk : k ∈ range n) => ((hU k (mem_range.1 hk)).mul_rapid ((tr k (sub k hk)).pow 2).rapid).integrable
  --> iu : ∀ k ∈ range n, Integrable (fun x => U k x * (√(q k x / M) * ψ x) ^ 2) volume
  have J := integral_mono (μ := volume) (f := fun x => V x * ψ x ^ 2 + M * (K x * ψ x ^ 2) - c * ψ x ^ 2) (by fun_prop)
    ((integrable_finsetSum _ iu).const_mul M) fun x => by
      --> x : Config N
      --> ⊢ (fun x => V x * ψ x ^ 2 + M * (K x * ψ x ^ 2) - c * ψ x ^ 2) x ≤ M * ∑ i ∈ range n, U i x * (√(q i x / M) * ψ x) ^ 2
      have e : M * ∑ k ∈ range n, U k x * (√(q k x / M) * ψ x) ^ 2 = (∑ k ∈ range n, p k x * U k x) * ψ x ^ 2 := by
        rw [mul_sum, sum_mul]; /-> ⊢ ∑ i ∈ range n, M * (U i x * (√(q i x / M) * ψ x) ^ 2) = ∑ i ∈ range n, p i x * U i x * ψ x ^ 2 -/ exact sum_congr rfl fun k hk => by rw [mul_pow, Real.sq_sqrt (qp k (sub k hk) x).le, hq.1 k hk]; /-> k : ℕ;  hk : k ∈ range n  ⊢ M * (U k x * (p k x / M * ψ x ^ 2)) = p k x * U k x * ψ x ^ 2 -/ field_simp
      simp only [e]
      --> ⊢ V x * ψ x ^ 2 + M * (K x * ψ x ^ 2) - c * ψ x ^ 2 ≤ (∑ k ∈ range n, p k x * U k x) * ψ x ^ 2
      nlinarith [mul_le_mul_of_nonneg_right (add_le_add (key x) (Kb x)) (sq_nonneg (ψ x))]
  --> J : ∫ (x : Config N), V x * ψ x ^ 2 + M * (K x * ψ x ^ 2) - c * ψ x ^ 2 ≤ ∫ (x : Config N), M * ∑ i ∈ range n, U i x * (√(q i x / M) * ψ x) ^ 2
  rw [integral_sub (by fun_prop) (by fun_prop), integral_add (by fun_prop) (by fun_prop), integral_const_mul, integral_const_mul, integral_const_mul,
    integral_finsetSum _ iu, hψ.2.2.2] at J
  --> J : ((∫ (a : Config N), V a * ψ a ^ 2) + M * ∫ (a : Config N), K a * ψ a ^ 2) - c * 1 ≤ M * ∑ i ∈ range n, ∫ (a : Config N), U i a * (√(q i a / M) * ψ a) ^ 2
  rw [sum_add_distrib, ← mul_sum] at l1
  --> l1 : ((molecule N up nuc).groundEnergy * ∑ i ∈ range n, …) + ∑ x ∈ range n, ∫ (x_1 : Config N), U x x_1 * (√(q x x_1 / M) * ψ x_1) ^ 2 ≤ …
  rw [sum_range_succ] at I n1
  --> I : ((∑ x ∈ range n, (molecule N up nuc).energy fun x_1 => √(q x x_1 / M) * ψ x_1) + (molecule N up nuc).energy fun x => √(q n x / M) * ψ x) = …
  --> n1 : (∑ x ∈ range n, ∫ (x_1 : Config N), (√(q x x_1 / M) * ψ x_1) ^ 2) + ∫ (x : Config N), (√(q n x / M) * ψ x) ^ 2 = 1
  have n2 := congrArg ((molecule N up nuc).groundEnergy * ·) n1
  --> n2 : (molecule N up nuc).groundEnergy * ((∑ x ∈ range n, ∫ (x_1 : Config N), (√(q x x_1 / M) * ψ x_1) ^ 2) + ∫ (x : Config N), (√(q n x / M) * ψ x) ^ 2) = (molecule N up nuc).groundEnergy * 1
  have : (∑ k ∈ range n, ∫ x, U k x * (√(q k x / M) * ψ x) ^ 2) - ∫ x, K x * ψ x ^ 2 ≤ ε / M := by
    simp only [mean] at I n2; /-> I : … = (molecule N up nuc).energy ψ + ∫ (x : Fin N → Space), K x * ψ x ^ 2 -/ linarith
  rw [le_div_iff₀ M0] at this; /-> this : (… - ∫ (x : Config N), K x * ψ x ^ 2) * M ≤ ε -/ linarith

end Cav
end
end

-- Module HF
def HF.Facts : Prop :=
  (∀ «i» : ℕ, «i» < (17 : ℕ) → ((0 : ℝ) < (Numerics.«hW» «i» «i»))) ∧
  ((((Numerics.«Enn» + (∑ «p» ∈ Finset.range (Numerics.«hN»), (∑ «q» ∈ Finset.range (Numerics.«hN»), (((Numerics.«hP» «p» «q») + (Numerics.«hP» «p» «q»)) * (Numerics.«hOne» (Numerics.«hI» «p») (Numerics.«hI» «q»)))))) + ((∑ «p» ∈ Finset.range (Numerics.«hN»), (∑ «r» ∈ Finset.range («p» + (1 : ℕ)), ((Numerics.«wt» «p» «r») * (∑ «q» ∈ Finset.range («p» + (1 : ℕ)), ((Numerics.«wt» «p» «q») * (∑ «s» ∈ Finset.range («r» + (1 : ℕ)), ((Numerics.«wt» «r» «s») * (Numerics.«hTwoA» «p» «q» «r» «s»)))))))) / (2 : ℝ)))) ≤ (Numerics.«Eup»)) ∧
  True
section
/-! The Hartree-Fock upper bound. -/
noncomputable section
namespace W
open QM Finset Numerics Real

lemma hOne_eq (i j) : form₁ Vn (gf i) (gf j) = hOne i j := by
  have h := gT_eq i j
  --> h : form₁ (fun x => 0) (gf i) (gf j) = gT i j
  rw [form₁_eq (by fun_prop) (gf_trial i) (gf_trial j)] at h ⊢
  --> h : ∑ k, (∫ (x : Space), pd (unit k) (gf i) x * pd (unit k) (gf j) x) / 2 + ∫ (x : Space), 0 * (gf i x * gf j x) = gT i j
  --> ⊢ ∑ k, (∫ (x : Space), pd (unit k) (gf i) x * pd (unit k) (gf j) x) / 2 + ∫ (x : Space), Vn x * (gf i x * gf j x) = hOne i j
  simp only [zero_mul, integral_zero, add_zero] at h
  --> h : ∑ k, (∫ (x : Space), pd (unit k) (gf i) x * pd (unit k) (gf j) x) / 2 = gT i j
  rw [h, hOne, sub_eq_add_neg]; congr 1
  --> ⊢ … = -∑ a ∈ range 12, nZ a * (gS i j * sc (ga i + ga j) (dist2 (gP i j 0) (gP i j 1) (gP i j 2) (nX a 0) (nX a 1) (nX a 2)))
  simp only [Vn, neg_mul, integral_neg, sum_mul, mul_assoc]
  --> ⊢ -∫ (a : Space), ∑ x ∈ range 12, nZ x * (1 / ‖a - nR x‖ * (gf i a * gf j a)) = …
  rw [integral_finsetSum _ (fun a _ => by fun_prop)]
  --> ⊢ -∑ i_1 ∈ range 12, ∫ (a : Space), nZ i_1 * (1 / ‖a - nR i_1‖ * (gf i a * gf j a)) = …
  simp only [integral_const_mul, (cl2 i j).nuc, nsq]; /-> ⊢ -∑ x ∈ range 12, nZ x * (gS i j * sc (ga i + ga j) (dist2 (![gP i j 0, gP i j 1, gP i j 2] 0) (![gP i j 0, gP i j 1, gP i j 2] 1) (![gP i j 0, gP i j 1, gP i j 2] 2) ((nR x).ofLp 0) ((nR x).ofLp 1) ((nR x).ofLp 2))) = … -/ rfl

def hTwo (p q r s : ℕ) : ℝ := (4 * hP p q * hP r s - hP p s * hP q r - hP p r * hP q s) * gE4 (hI p) (hI q) (hI r) (hI s)
lemma hTwo_le (p q r s : ℕ) : hTwo p q r s ≤ hTwoA p q r s := by
  have := gA4_err (hI p) (hI q) (hI r) (hI s)
  --> this : |(∫ (x : Space) (y : Space), gf (hI p) x * gf (hI q) x * (gf (hI r) y * gf (hI s) y) / ‖x - y‖) - gA4 (hI p) (hI q) (hI r) (hI s)| ≤ beps * (gw2 (hI p) (hI q) * gw2 (hI r) (hI s))
  rw [gE4_eq] at this
  --> this : |gE4 (hI p) (hI q) (hI r) (hI s) - gA4 (hI p) (hI q) (hI r) (hI s)| ≤ …
  simp only [hTwo, hTwoA, hw]
  --> ⊢ (4 * hP p q * hP r s - hP p s * hP q r - hP p r * hP q s) * gE4 (hI p) (hI q) (hI r) (hI s) ≤ (4 * hP p q * hP r s - hP p s * hP q r - hP p r * hP q s) * gA4 (hI p) (hI q) (hI r) (hI s) + |4 * hP p q * hP r s - hP p s * hP q r - hP p r * hP q s| * (beps * (gw2 (hI p) (hI q) * gw2 (hI r) (hI s)))
  rw [← sub_le_iff_le_add', ← mul_sub]
  --> ⊢ … * (gE4 (hI p) (hI q) (hI r) (hI s) - gA4 (hI p) (hI q) (hI r) (hI s)) ≤ …
  exact (le_abs_self _).trans ((abs_mul _ _).trans_le (mul_le_mul_of_nonneg_left this (abs_nonneg _)))

lemma hf (h : HF.Facts) : (molecule 34 17 nuclei).groundEnergy ≤ Eup := by
  obtain ⟨h1, h2, -⟩ := h
  --> h1 : ∀ i < 17, 0 < hW i i
  --> h2 : Enn + ∑ p ∈ range hN, ∑ q ∈ range hN, (hP p q + hP p q) * hOne (hI p) (hI q) + (∑ p ∈ range hN, ∑ r ∈ range (p + 1), wt p r * ∑ q ∈ range (p + 1), wt p q * ∑ s ∈ range (r + 1), wt r s * hTwoA p q r s) / 2 ≤ Eup
  have ho : Orbitals 17 (combine hN (fun p => gf (hI p)) hU) :=
    orbitals_of_gramSchmidt (fun p _ => gf_trial _) (fun p q => gS (hI p) (hI q)) hC hW (fun p _ q _ => gS_eq _ _)
      (fun j _ i _ => by rw [hW]) (fun i p => by rw [hU]) (fun i hi => by simpa using h1 i (by simpa using hi))
  obtain ⟨t1, t2, t3⟩ := occupy_spec (N := 34) ho ho rfl
  --> t1 : Trial (occupy 34 17 (combine hN (fun p => gf (hI p)) hU) (combine hN (fun p => gf (hI p)) hU))
  --> t2 : Pauli 17 (occupy 34 17 (combine hN (fun p => gf (hI p)) hU) (combine hN (fun p => gf (hI p)) hU))
  --> t3 : ∫ (x : Config 34), occupy 34 17 (combine hN (fun p => gf (hI p)) hU) (combine hN (fun p => gf (hI p)) hU) x ^ 2 = 1
  refine (regular_molecule _ _ _).groundEnergy_le ((smoothable_pauli 17).admits t1 t2) (by rw [t3]; exact one_pos) ?_
  --> ⊢ (molecule 34 17 nuclei).energy (occupy 34 17 (combine hN (fun p => gf (hI p)) hU) (combine hN (fun p => gf (hI p)) hU)) ≤ Eup * ∫ (x : Config 34), occupy 34 17 (combine hN (fun p => gf (hI p)) hU) (combine hN (fun p => gf (hI p)) hU) x ^ 2
  rw [t3, mul_one, ← form_self, (elements_molecule 34 17 nuclei).density (P := hP) (Q := hP) (fun p _ => gf_trial _) ho ho rfl
    (fun _ _ => rfl) (fun _ _ => rfl)]
  --> ⊢ nuclearRepulsion nuclei + ∑ p ∈ range hN, ∑ q ∈ range hN, (hP p q + hP p q) * form₁ (fun y => -(List.map (fun n => n.1 / ‖y - n.2‖) nuclei).sum) (gf (hI p)) (gf (hI q)) + (∑ p ∈ range hN, ∑ q ∈ range hN, ∑ r ∈ range hN, ∑ s ∈ range hN, ((hP p q + hP p q) * (hP r s + hP r s) - hP p s * hP q r - hP p s * hP q r) * ∫ (y : Space) (z : Space), (gf (hI p) * gf (hI q)) y * (gf (hI r) * gf (hI s)) z / ‖y - z‖) / 2 ≤ Eup
  have w0 : ∀ i j, 0 ≤ wt i j := fun i j => by unfold wt; /-> i j : ℕ  ⊢ 0 ≤ if i = j then 1 else 2 -/ split_ifs <;> norm_num
  refine le_trans (le_of_eq ?_) (le_trans (add_le_add le_rfl (div_le_div_of_nonneg_right (sum_le_sum fun p _ => sum_le_sum fun r _ =>
    mul_le_mul_of_nonneg_left (sum_le_sum fun q _ => mul_le_mul_of_nonneg_left (sum_le_sum fun s _ =>
      mul_le_mul_of_nonneg_left (hTwo_le p q r s) (w0 r s)) (w0 p q)) (w0 p r)) zero_le_two)) h2)
  --> ⊢ … = Enn + ∑ p ∈ range hN, ∑ q ∈ range hN, (hP p q + hP p q) * hOne (hI p) (hI q) + (∑ i ∈ range hN, ∑ i_1 ∈ range (i + 1), wt i i_1 * ∑ i_2 ∈ range (i + 1), wt i i_2 * ∑ i_3 ∈ range (i_1 + 1), wt i_1 i_3 * hTwo i i_2 i_1 i_3) / 2
  simp only [Vn_eq, Enn_eq, hOne_eq, Pi.mul_apply, gE4_eq]
  --> ⊢ Enn + ∑ x ∈ range hN, ∑ x_1 ∈ range hN, (hP x x_1 + hP x x_1) * hOne (hI x) (hI x_1) + (∑ x ∈ range hN, ∑ x_1 ∈ range hN, ∑ x_2 ∈ range hN, ∑ x_3 ∈ range hN, ((hP x x_1 + hP x x_1) * (hP x_2 x_3 + hP x_2 x_3) - hP x x_3 * hP x_1 x_2 - hP x x_3 * hP x_1 x_2) * gE4 (hI x) (hI x_1) (hI x_2) (hI x_3)) / 2 = Enn + ∑ x ∈ range hN, ∑ x_1 ∈ range hN, (hP x x_1 + hP x x_1) * hOne (hI x) (hI x_1) + …
  congr 2
  --> ⊢ ∑ x ∈ range hN, … = ∑ i ∈ range hN, …
  have P : ∀ p q, hP p q = hP q p := fun p q => by simp only [hP, mul_comm]
  have e1 : ∀ i j k l, gE4 i j k l = gE4 i j l k := fun i j k l => by simp only [← gE4_eq, mul_comm (gf k _)]
  have e2 : ∀ i j k l, gE4 i j k l = gE4 k l i j := fun i j k l => by rw [← gE4_eq, ← gE4_eq, (cl2 i j).comm (cl2 k l)]
  have s1 : ∀ p q r s, hTwo p q r s = hTwo p q s r := fun p q r s => by rw [hTwo, hTwo, e1, P r s]; /-> p q r s : ℕ  ⊢ (4 * hP p q * hP s r - hP p s * hP q r - hP p r * hP q s) * gE4 (hI p) (hI q) (hI s) (hI r) = (4 * hP p q * hP s r - hP p r * hP q s - hP p s * hP q r) * gE4 (hI p) (hI q) (hI s) (hI r) -/ ring
  have s2 : ∀ p q r s, hTwo p q r s = hTwo r s p q := fun p q r s => by
    --> p q r s : ℕ  ⊢ hTwo p q r s = hTwo r s p q
    rw [hTwo, hTwo, e2, P r q, P s p, P r p, P s q]; /-> ⊢ (4 * hP p q * hP r s - hP p s * hP q r - hP p r * hP q s) * gE4 (hI r) (hI s) (hI p) (hI q) = (4 * hP r s * hP p q - hP q r * hP p s - hP p r * hP q s) * gE4 (hI r) (hI s) (hI p) (hI q) -/ ring
  trans ∑ p ∈ range hN, ∑ q ∈ range hN, ∑ r ∈ range hN, ∑ s ∈ range hN, hTwo p q r s
  --> ⊢ … = ∑ p ∈ range hN, ∑ q ∈ range hN, ∑ r ∈ range hN, ∑ s ∈ range hN, hTwo p q r s
  · refine sum_congr rfl fun p _ => sum_congr rfl fun q _ => ?_
    --> p : ℕ;  x✝¹ : p ∈ range hN;  q : ℕ;  x✝ : q ∈ range hN
    --> ⊢ ∑ x ∈ range hN, ∑ x_1 ∈ range hN, ((hP p q + hP p q) * (hP x x_1 + hP x x_1) - hP p x_1 * hP q x - hP p x_1 * hP q x) * gE4 (hI p) (hI q) (hI x) (hI x_1) = …
    simp only [hTwo, sub_mul, sum_sub_distrib]
    congr 1
    --> ⊢ ∑ x ∈ range hN, ∑ x_1 ∈ range hN, … * gE4 (hI p) (hI q) (hI x) (hI x_1) - ∑ x ∈ range hN, ∑ x_1 ∈ range hN, hP p x_1 * hP q x * gE4 (hI p) (hI q) (hI x) (hI x_1) = ∑ x ∈ range hN, ∑ x_1 ∈ range hN, 4 * hP p q * hP x x_1 * gE4 (hI p) (hI q) (hI x) (hI x_1) - ∑ x ∈ range hN, ∑ x_1 ∈ range hN, hP p x_1 * hP q x * gE4 (hI p) (hI q) (hI x) (hI x_1)
    · congr 1; /-> ⊢ ∑ x ∈ range hN, ∑ x_1 ∈ range hN, (hP p q + hP p q) * (hP x x_1 + hP x x_1) * gE4 (hI p) (hI q) (hI x) (hI x_1) = ∑ x ∈ range hN, ∑ x_1 ∈ range hN, 4 * hP p q * hP x x_1 * gE4 (hI p) (hI q) (hI x) (hI x_1) -/ exact sum_congr rfl fun r _ => sum_congr rfl fun s _ => by ring
    --> ⊢ ∑ x ∈ range hN, ∑ x_1 ∈ range hN, hP p x_1 * hP q x * gE4 (hI p) (hI q) (hI x) (hI x_1) = ∑ x ∈ range hN, ∑ x_1 ∈ range hN, hP p x * hP q x_1 * gE4 (hI p) (hI q) (hI x) (hI x_1)
    · rw [sum_comm]; /-> ⊢ ∑ y ∈ range hN, ∑ x ∈ range hN, hP p y * hP q x * gE4 (hI p) (hI q) (hI x) (hI y) = … -/ exact sum_congr rfl fun r _ => sum_congr rfl fun s _ => by rw [e1]
  --> ⊢ ∑ p ∈ range hN, ∑ q ∈ range hN, ∑ r ∈ range hN, ∑ s ∈ range hN, hTwo p q r s = …
  rw [sum_tri _ _ (fun p q => sum_congr rfl fun r _ => sum_congr rfl fun s _ => by rw [s2, s1, s2])]
  --> ⊢ ∑ i ∈ range hN, ∑ j ∈ range (i + 1), wt i j * ∑ r ∈ range hN, ∑ s ∈ range hN, hTwo i j r s = …
  rw [← sum_tri hN (fun p r => ∑ q ∈ range (p + 1), wt p q * ∑ s ∈ range (r + 1), wt r s * hTwo p q r s)]
  --> ⊢ … = ∑ i ∈ range hN, ∑ j ∈ range hN, ∑ q ∈ range (i + 1), wt i q * ∑ s ∈ range (j + 1), wt j s * hTwo i q j s
  · refine sum_congr rfl fun p _ => ?_
    --> p : ℕ;  x✝ : p ∈ range hN
    --> ⊢ ∑ j ∈ range (p + 1), wt p j * ∑ r ∈ range hN, ∑ s ∈ range hN, hTwo p j r s = ∑ j ∈ range hN, ∑ q ∈ range (p + 1), wt p q * ∑ s ∈ range (j + 1), wt j s * hTwo p q j s
    rw [sum_comm]
    --> ⊢ … = ∑ y ∈ range (p + 1), ∑ x ∈ range hN, wt p y * ∑ s ∈ range (x + 1), wt x s * hTwo p y x s
    exact sum_congr rfl fun q _ => by rw [sum_tri _ _ (s1 p q), mul_sum]
  --> ⊢ ∀ (i j : ℕ), ∑ q ∈ range (i + 1), wt i q * ∑ s ∈ range (j + 1), wt j s * hTwo i q j s = ∑ q ∈ range (j + 1), wt j q * ∑ s ∈ range (i + 1), wt i s * hTwo j q i s
  · intro p r
    --> p r : ℕ
    --> ⊢ ∑ q ∈ range (p + 1), wt p q * ∑ s ∈ range (r + 1), wt r s * hTwo p q r s = ∑ q ∈ range (r + 1), wt r q * ∑ s ∈ range (p + 1), wt p s * hTwo r q p s
    simp only [mul_sum]; rw [sum_comm]
    --> ⊢ ∑ y ∈ range (r + 1), ∑ x ∈ range (p + 1), wt p x * (wt r y * hTwo p x r y) = ∑ x ∈ range (r + 1), ∑ i ∈ range (p + 1), wt r x * (wt p i * hTwo r x p i)
    exact sum_congr rfl fun s _ => sum_congr rfl fun q _ => by rw [s2]; /-> s : ℕ;  x✝¹ : s ∈ range (r + 1);  q : ℕ;  x✝ : q ∈ range (p + 1)  ⊢ wt p q * (wt r s * hTwo r s p q) = wt r s * (wt p q * hTwo r s p q) -/ ring

end W
end
end

-- Module Final
def Final.Facts : Prop :=
  (∀ «i» : ℕ, «i» < (2 : ℕ) → (∀ «d» : ℕ, «d» < (3 : ℕ) → (((Numerics.«toff» (((4 : ℕ) * «i») + «d»)) = (Numerics.«toff» (((4 : ℕ) * «i») + (3 : ℕ)))) ∧ (∀ «e» : ℕ, «e» < (3 : ℕ) → (((Numerics.«tn» (((4 : ℕ) * «i») + «d») «e») = (Numerics.«tn» (((4 : ℕ) * «i») + (3 : ℕ)) … (the rest restates the numerics in Lean)
section
/-! The upper bound. -/
noncomputable section
namespace W
open QM Finset Numerics Real

lemma z01 (c : Prop) [Decidable c] : (if c then 0 else 1 : ℕ) = 0 ↔ c := by simp
@[fun_prop] lemma fac_d (f) : Differentiable ℝ (fac f) := by unfold fac; /-> ⊢ Differentiable ℝ fun x => ∑ j ∈ range 4, fk f j * ((if fder f = 0 then 1 else -2 * fa f * (x - fm f j)) * rexp (-fa f * (x - fm f j) ^ 2)) -/ split_ifs <;> fun_prop
@[fun_prop] lemma tuck_d (B) : Differentiable ℝ (tuck B) := by unfold tuck; simp only [tk_box]; /-> ⊢ Differentiable ℝ fun x => ∑ v ∈ box (tn B), tC B v.2.2 v.2.1 v.1 * (fac (ti B 0 v.2.2) (x.ofLp 0) * fac (ti B 1 v.2.1) (x.ofLp 1) * fac (ti B 2 v.1) (x.ofLp 2)) -/ fun_prop

lemma fac_deriv {f g : ℕ} (h : dfac f g = 1) (x : ℝ) : deriv (fac f) x = fac g x := by
  rw [dfac] at h; split_ifs at h with k
  --> k : fder f = 0 ∧ fder g = 1 ∧ fa g = fa f ∧ fat g = fat f ∧ fd g = fd f ∧ (∑ j ∈ range 4, if fk g j = fk f j ∧ fo g j = fo f j then 0 else 1) = 0
  --> h : 1 = 1
  obtain ⟨a, b, c, d, e, k⟩ := k
  --> a : fder f = 0;  b : fder g = 1;  c : fa g = fa f;  d : fat g = fat f;  e : fd g = fd f
  --> k : (∑ j ∈ range 4, if fk g j = fk f j ∧ fo g j = fo f j then 0 else 1) = 0
  simp only [sum_eq_zero_iff, z01] at k
  --> k : ∀ i ∈ range 4, fk g i = fk f i ∧ fo g i = fo f i
  refine HasDerivAt.deriv (HasDerivAt.fun_sum fun j hj => ?_)
  --> j : ℕ;  hj : j ∈ range 4
  --> ⊢ HasDerivAt (fun y => fk f j * ((if fder f = 0 then 1 else -2 * fa f * (y - fm f j)) * rexp (-fa f * (y - fm f j) ^ 2))) (fk g j * ((if fder g = 0 then 1 else -2 * fa g * (x - fm g j)) * rexp (-fa g * (x - fm g j) ^ 2))) x
  simp only [a, b, c, d, e, fm, k j hj, if_true, one_ne_zero, if_false, one_mul]
  --> ⊢ HasDerivAt (fun y => fk f j * rexp (-fa f * (y - (nX (fat f) (fd f) + fo f j)) ^ 2)) (fk f j * (-2 * fa f * (x - (nX (fat f) (fd f) + fo f j)) * rexp (-fa f * (x - (nX (fat f) (fd f) + fo f j)) ^ 2))) x
  exact ((dgauss _ _).comp_sub_const x _).const_mul _

lemma pd_tuck (H : Final.Facts) {i : ℕ} (hi : i < 2) (d : Fin 3) (y : Space) : pd (unit d) (tuck (4 * i + 3)) y = tuck (4 * i + d) y := by
  obtain ⟨o, h⟩ := H.1 i hi d d.2
  --> o : toff (4 * i + ↑d) = toff (4 * i + 3)
  --> h : ∀ e < 3, tn (4 * i + ↑d) e = tn (4 * i + 3) e ∧ ∀ a < tn (4 * i + 3) e, ↑d = e ∧ dfac (ti (4 * i + 3) e a) (ti (4 * i + ↑d) e a) = 1 ∨ ¬↑d = e ∧ ti (4 * i + ↑d) e a = ti (4 * i + 3) e a
  generalize 4 * i + 3 = B, 4 * i + (d : ℕ) = B' at *
  --> B B' : ℕ;  o : toff B' = toff B
  --> h : ∀ e < 3, tn B' e = tn B e ∧ ∀ a < tn B e, ↑d = e ∧ dfac (ti B e a) (ti B' e a) = 1 ∨ ¬↑d = e ∧ ti B' e a = ti B e a
  --> ⊢ pd (unit d) (tuck B) y = tuck B' y
  have n := fun e he => (h e he).1
  --> n : ∀ e < 3, tn B' e = tn B e
  have pf : ∀ f (e : Fin 3), pd (unit d) (fun y : Space => fac f (y e)) y = deriv (fac f) (y e) * if e = d then 1 else 0 := fun f e => by
    --> f : ℕ;  e : Fin 3
    --> ⊢ pd (unit d) (fun y => fac f (y.ofLp e)) y = deriv (fac f) (y.ofLp e) * if e = d then 1 else 0
    rw [pd_comp (f := fun y : Space => y e) (fac_d f _).hasDerivAt (by fun_prop), pd_coord]
  have k : ∀ e < 3, ∀ a < tn B e, ∀ u, fac (ti B' e a) u = if (d : ℕ) = e then deriv (fac (ti B e a)) u else fac (ti B e a) u := fun e he a ha u => by
    --> e : ℕ;  he : e < 3;  a : ℕ;  ha : a < tn B e;  u : ℝ
    --> ⊢ fac (ti B' e a) u = if ↑d = e then deriv (fac (ti B e a)) u else fac (ti B e a) u
    rcases (h e he).2 a ha with ⟨p, q⟩ | ⟨p, q⟩
    --> p : ↑d = e;  q : dfac (ti B e a) (ti B' e a) = 1
    · rw [if_pos p, fac_deriv q]
    --> p : ¬↑d = e;  q : ti B' e a = ti B e a
    · rw [if_neg p, q]
  have bx : box (tn B') = box (tn B) := by simp only [box, n 0 (by omega), n 1 (by omega), n 2 (by omega)]
  have tc : tC B' = tC B := by funext a b c; /-> a b c : ℕ  ⊢ tC B' a b c = tC B a b c -/ simp only [tC, o, n 0 (by omega), n 1 (by omega)]
  unfold tuck; simp only [tk_box, bx, tc]
  --> ⊢ pd (unit d) (fun x => ∑ v ∈ box (tn B), tC B v.2.2 v.2.1 v.1 * (fac (ti B 0 v.2.2) (x.ofLp 0) * fac (ti B 1 v.2.1) (x.ofLp 1) * fac (ti B 2 v.1) (x.ofLp 2))) y = ∑ x ∈ box (tn B), tC B x.2.2 x.2.1 x.1 * (fac (ti B' 0 x.2.2) (y.ofLp 0) * fac (ti B' 1 x.2.1) (y.ofLp 1) * fac (ti B' 2 x.1) (y.ofLp 2))
  rw [pd_sum _ fun _ _ => by fun_prop]
  --> ⊢ ∑ i ∈ box (tn B), pd (unit d) (fun x => tC B i.2.2 i.2.1 i.1 * (fac (ti B 0 i.2.2) (x.ofLp 0) * fac (ti B 1 i.2.1) (x.ofLp 1) * fac (ti B 2 i.1) (x.ofLp 2))) y = …
  refine sum_congr rfl fun v hv => ?_
  --> v : ℕ × ℕ × ℕ;  hv : v ∈ box (tn B)
  --> ⊢ pd (unit d) (fun x => tC B v.2.2 v.2.1 v.1 * (fac (ti B 0 v.2.2) (x.ofLp 0) * fac (ti B 1 v.2.1) (x.ofLp 1) * fac (ti B 2 v.1) (x.ofLp 2))) y = tC B v.2.2 v.2.1 v.1 * (fac (ti B' 0 v.2.2) (y.ofLp 0) * fac (ti B' 1 v.2.1) (y.ofLp 1) * fac (ti B' 2 v.1) (y.ofLp 2))
  rw [pd_const_mul, pd_mul (by fun_prop) (by fun_prop), pd_mul (by fun_prop) (by fun_prop), pf, pf, pf,
    k 0 (by omega) _ (mem_box hv).1, k 1 (by omega) _ (mem_box hv).2.1, k 2 (by omega) _ (mem_box hv).2.2]
  clear * -; fin_cases d <;> simp

def mir : Space ≃ₗᵢ[ℝ] Space := LinearIsometryEquiv.piLpCongrRight 2 fun k => if k = 2 then .neg ℝ else .refl ℝ ℝ
lemma mir_eq (y : Space) : mir y 0 = y 0 ∧ mir y 1 = y 1 ∧ mir y 2 = -y 2 := by simp [mir]
lemma mir_mir (y : Space) : mir (mir y) = y := by ext k; fin_cases k <;> simp [mir]

lemma tuck_odd (H : Final.Facts) {i : ℕ} (hi : i < 2) (y : Space) : tuck (4 * i + 3) (mir y) = -tuck (4 * i + 3) y := by
  simp only [tuck, tk_box, mir_eq, ← sum_neg_distrib]
  --> ⊢ ∑ v ∈ box (tn (4 * i + 3)), tC (4 * i + 3) v.2.2 v.2.1 v.1 * (fac (ti (4 * i + 3) 0 v.2.2) (y.ofLp 0) * fac (ti (4 * i + 3) 1 v.2.1) (y.ofLp 1) * fac (ti (4 * i + 3) 2 v.1) (-y.ofLp 2)) = ∑ x ∈ box (tn (4 * i + 3)), -(tC (4 * i + 3) x.2.2 x.2.1 x.1 * (fac (ti (4 * i + 3) 0 x.2.2) (y.ofLp 0) * fac (ti (4 * i + 3) 1 x.2.1) (y.ofLp 1) * fac (ti (4 * i + 3) 2 x.1) (y.ofLp 2)))
  refine sum_congr rfl fun v hv => ?_
  --> v : ℕ × ℕ × ℕ;  hv : v ∈ box (tn (4 * i + 3))
  --> ⊢ … = -(tC (4 * i + 3) v.2.2 v.2.1 v.1 * (fac (ti (4 * i + 3) 0 v.2.2) (y.ofLp 0) * fac (ti (4 * i + 3) 1 v.2.1) (y.ofLp 1) * fac (ti (4 * i + 3) 2 v.1) (y.ofLp 2)))
  have h := H.2.1 i hi _ (mem_box hv).2.2
  --> h : ofac (ti (4 * i + 3) 2 v.1) = 1
  generalize ti (4 * i + 3) 2 v.1 = f at *
  --> f : ℕ;  h : ofac f = 1
  --> ⊢ tC (4 * i + 3) v.2.2 v.2.1 v.1 * (… * fac f (-y.ofLp 2)) = -(tC (4 * i + 3) v.2.2 v.2.1 v.1 * (… * fac f (y.ofLp 2)))
  simp only [ofac, ite_eq_left_iff, zero_ne_one, imp_false, not_not] at h
  --> h : fder f = 0 ∧ fk f 2 = -fk f 0 ∧ fk f 3 = -fk f 1 ∧ fm f 2 = -fm f 0 ∧ fm f 3 = -fm f 1
  have : fac f (-y 2) = -fac f (y 2) := by simp only [fac, sum_range_succ, sum_range_zero, h, if_true]; ring_nf
  rw [this]; /-> ⊢ tC (4 * i + 3) v.2.2 v.2.1 v.1 * (… * -fac f (y.ofLp 2)) = … -/ ring

lemma Upot_mir (H : Final.Facts) (k : ℕ) (y : Space) : Upot k (-1) (mir y) = Upot k 1 y := by
  have g : ∀ i < 2, ∀ d : Fin 3, tuck (4 * i + d) (mir y) = (if d = 2 then 1 else -1) * tuck (4 * i + d) y := fun i hi d => by
    --> i : ℕ;  hi : i < 2;  d : Fin 3
    --> ⊢ tuck (4 * i + ↑d) (mir y) = (if d = 2 then 1 else -1) * tuck (4 * i + ↑d) y
    have := pd_affine mir.toContinuousLinearEquiv 0 (tuck (4 * i + 3)) (unit d) y
    --> this : pd (unit d) (fun x => tuck (4 * i + 3) (↑mir x + 0)) y = pd (↑mir (unit d)) (tuck (4 * i + 3)) (↑mir y + 0)
    have u : mir (unit d) = if d = 2 then -unit d else unit d := by ext k; /-> k : Fin 3  ⊢ (mir (unit d)).ofLp k = (if d = 2 then -unit d else unit d).ofLp k -/ fin_cases d <;> fin_cases k <;> simp [mir, unit]
    simp only [add_zero, LinearIsometryEquiv.coe_toContinuousLinearEquiv, tuck_odd H hi, pd_neg, u] at this
    --> this : -pd (unit d) (tuck (4 * i + 3)) y = pd (if d = 2 then -unit d else unit d) (tuck (4 * i + 3)) (mir y)
    rw [← pd_tuck H hi, ← pd_tuck H hi]
    --> ⊢ pd (unit d) (tuck (4 * i + 3)) (mir y) = (if d = 2 then 1 else -1) * pd (unit d) (tuck (4 * i + 3)) y
    split_ifs at this ⊢ <;> simp only [pd, map_neg] at this ⊢ <;> linarith
  have a0 : tuck 0 (mir y) = -1 * tuck 0 y := g 0 (by omega) 0
  have a1 : tuck 1 (mir y) = -1 * tuck 1 y := g 0 (by omega) 1
  have a2 : tuck 2 (mir y) = 1 * tuck 2 y := g 0 (by omega) 2
  have a3 : tuck 3 (mir y) = -tuck 3 y := tuck_odd H (i := 0) (by omega) y
  have a4 : tuck 4 (mir y) = -1 * tuck 4 y := g 1 (by omega) 0
  have a5 : tuck 5 (mir y) = -1 * tuck 5 y := g 1 (by omega) 1
  have a6 : tuck 6 (mir y) = 1 * tuck 6 y := g 1 (by omega) 2
  have a7 : tuck 7 (mir y) = -tuck 7 y := tuck_odd H (i := 1) (by omega) y
  rw [Upot, Upot, a0, a1, a2, a3, a4, a5, a6, a7]
  --> ⊢ -1 * (qt k 0 * -tuck 3 y + qt k 1 * -tuck 7 y) + qsq k (-1 * tuck 0 y) (-1 * tuck 1 y) (1 * tuck 2 y) (-1 * tuck 4 y) (-1 * tuck 5 y) (1 * tuck 6 y) = 1 * (qt k 0 * tuck 3 y + qt k 1 * tuck 7 y) + qsq k (tuck 0 y) (tuck 1 y) (tuck 2 y) (tuck 4 y) (tuck 5 y) (tuck 6 y)
  exact congrArg₂ (· + ·) (by ring) (sum_congr rfl fun j _ => by simp only [sqr]; /-> j : ℕ;  x✝ : j ∈ range 3  ⊢ (long) -/ ring)

lemma cert_mir (F : All) (H : Final.Facts) {k : ℕ} (hk : k < nC) {ψ : Config 34 → ℝ} (hψ : Test ψ) (hP : Pauli 17 ψ) (h1 : ∫ x, ψ x ^ 2 = 1) :
    Ek k + ∫ x, (∑ i, Upot k (-1) (x i)) * ψ x ^ 2 ≤ (molecule 34 17 nuclei).energy ψ := by
  have s := fun ψ : Config 34 → ℝ => similarity mir 0 one_pos ψ
  --> s : ∀ (ψ : Config 34 → ℝ), (∫ (x : Config 34), ψ fun i => 1 • mir (x i) + 0) = (∫ (x : Config 34), ψ x) / 1 ^ (34 * 3) ∧ (Test ψ → Test fun x => ψ fun i => 1 • mir (x i) + 0) ∧ ∀ (j : Fin 34) (x : Config 34), gradSqOf j (fun x => ψ fun i => 1 • mir (x i) + 0) x = 1 ^ 2 * gradSqOf j ψ fun i => 1 • mir (x i) + 0
  simp only [one_smul, add_zero, one_pow, div_one, one_mul] at s
  --> s : ∀ (ψ : Config 34 → ℝ), (∫ (x : Config 34), ψ fun i => mir (x i)) = ∫ (x : Config 34), ψ x ∧ (Test ψ → Test fun x => ψ fun i => mir (x i)) ∧ ∀ (j : Fin 34) (x : Config 34), gradSqOf j (fun x => ψ fun i => mir (x i)) x = gradSqOf j ψ fun i => mir (x i)
  have c := cert F hk ((s ψ).2.1 hψ) (fun i j a b x => hP i j a b fun i => mir (x i)) ((s fun x => ψ x ^ 2).1.trans h1)
  --> c : Ek k + ∫ (x : Config 34), (∑ i, Upot k 1 (x i)) * (ψ fun i => mir (x i)) ^ 2 ≤ (molecule 34 17 nuclei).energy fun x => ψ fun i => mir (x i)
  refine le_trans (le_of_eq ?_) (c.trans (le_of_eq ?_))
  --> ⊢ … = Ek k + ∫ (x : Config 34), (∑ i, Upot k 1 (x i)) * (ψ fun i => mir (x i)) ^ 2
  · rw [← (s fun x => (∑ i, Upot k (-1) (x i)) * ψ x ^ 2).1]; /-> ⊢ Ek k + ∫ (x : Config 34), (∑ i, Upot k (-1) ((fun i => mir (x i)) i)) * (ψ fun i => mir (x i)) ^ 2 = … -/ simp only [Upot_mir H]
  --> ⊢ ((molecule 34 17 nuclei).energy fun x => ψ fun i => mir (x i)) = (molecule 34 17 nuclei).energy ψ
  · refine Eq.trans ?_ (s fun x => kinetic (molecule 34 17 nuclei).mass ψ x + (molecule 34 17 nuclei).potential x * ψ x ^ 2).1
    --> ⊢ … = ∫ (x : Config 34), (kinetic (molecule 34 17 nuclei).mass ψ fun i => mir (x i)) + ((molecule 34 17 nuclei).potential fun i => mir (x i)) * (ψ fun i => mir (x i)) ^ 2
    have m : ∀ (y : Space) (a b c : ℝ), ‖mir y - !₂[a, b, c]‖ = ‖y - !₂[a, b, -c]‖ := fun y a b c => by
      --> y : Space;  a b c : ℝ  ⊢ ‖mir y - !₂[a, b, c]‖ = ‖y - !₂[a, b, -c]‖
      rw [← mir.norm_map (y - _), map_sub]; congr 2; ext k; /-> hk : k✝ < nC;  c✝ : Ek k✝ + ∫ (x : Config 34), (∑ i, Upot k✝ 1 (x i)) * (ψ fun i => mir (x i)) ^ 2 ≤ (molecule 34 17 nuclei).energy fun x => ψ fun i => mir (x i);  k : Fin 3  ⊢ !₂[a, b, c].ofLp k = (mir !₂[a, b, -c]).ofLp k -/ fin_cases k <;> simp [mir]
    have v : ∀ y, (nuclei.map fun n => n.1 / ‖mir y - n.2‖).sum = (nuclei.map fun n => n.1 / ‖y - n.2‖).sum := fun y => by
      --> y : Space
      --> ⊢ (List.map (fun n => n.1 / ‖mir y - n.2‖) nuclei).sum = (List.map (fun n => n.1 / ‖y - n.2‖) nuclei).sum
      simp only [nuclei, List.map_cons, List.map_nil, List.sum_cons, List.sum_nil, m, neg_zero, neg_neg]; ac_rfl
    simp only [Particles.energy, kinetic_eq, (s ψ).2.2, molecule, coulomb, v, ← map_sub, mir.norm_map]

def qf (k : ℕ) (x y z : ℝ) : ℝ := ∑ j ∈ range 3, (qa (k / 2) j 0 * x + (qa (k / 2) j 1 * y + qa (k / 2) j 2 * z)) ^ 2

lemma spline_key (H : Final.Facts) {a b : ℝ} (ha : 0 ≤ a ∧ a ≤ sn 0) (hb : 0 ≤ b ∧ b ≤ sn 1) :
    |Sp2 (sn 0) (sn 1) (sv nJ) a b| ≤ sbd 1 ∧ (∀ k < nJ, sbd 0 ≤ Sp2 (sn 0) (sn 1) (sv k) a b ∧ Sp2 (sn 0) (sn 1) (sv k) a b ≤ sbd 1) ∧
    ∀ x y z : ℝ, sl2 * (x - (Sx (sn 0) (sn 1) (sv nJ) a b * (sh 0 * y) + Sy (sn 0) (sn 1) (sv nJ) a b * (sh 1 * z))) ^ 2 +
      1001 / 8000 * ∑ k ∈ range nJ, (Sx (sn 0) (sn 1) (sv k) a b * (sh 0 * y) + Sy (sn 0) (sn 1) (sv k) a b * (sh 1 * z)) ^ 2 / Sp2 (sn 0) (sn 1) (sv k) a b +
      x ^ 2 / 34 * Sp2 (sn 0) (sn 1) (sv nJ) a b ^ 2 ≤ x ^ 2 / 34 * (sc2 + ∑ k ∈ range nJ, Sp2 (sn 0) (sn 1) (sv k) a b *
        (Ek (k / 2) - Eup + sgn k * (qt (k / 2) 0 * ((a - (sn 0 : ℝ) / 2) / sh 0) + qt (k / 2) 1 * ((b - (sn 1 : ℝ) / 2) / sh 1)))) +
      ∑ k ∈ range nJ, Sp2 (sn 0) (sn 1) (sv k) a b * qf k x y z := by
  obtain ⟨-, -, ⟨-, b0, w0, -⟩, hn, hf, -⟩ := H
  --> b0 : 0 < sbd 0;  w0 : 0 < sw;  hn : ∀ i < 2, 0 < sn i ∧ 0 < sh i ∧ 34 * gmx i * sh i ≤ ↑(sn i) / 2
  --> hf : ∀ p < sn 0, ∀ q < sn 1, ∀ u < 4, ∀ v < 4, fin p q u v = 0
  obtain ⟨p, hp, q, hq, A, hA⟩ := loc2 (hn 0 (by omega)).1 (hn 1 (by omega)).1 ha hb
  --> p : ℕ;  hp : p < sn 0;  q : ℕ;  hq : q < sn 1;  A : Avg fun w => w.1 < 4 ∧ w.2 < 4
  --> hA : ∀ (c : ℕ → ℕ → ℝ), A.E (cc ct0 ct0 c p q) = Sp2 (sn 0) (sn 1) c a b ∧ A.E (cc ct1 ct0 c p q) = Sx (sn 0) (sn 1) c a b ∧ A.E (cc ct0 ct1 c p q) = Sy (sn 0) (sn 1) c a b ∧ A.E (cc ct2 ct0 c p q) = (a - ↑p) * Sp2 (sn 0) (sn 1) c a b ∧ A.E (cc ct0 ct2 c p q) = (b - ↑q) * Sp2 (sn 0) (sn 1) c a b
  have h := fun (w : ℕ × ℕ) (hw : w.1 < 4 ∧ w.2 < 4) => hf p hp q hq w.1 hw.1 w.2 hw.2
  --> h : ∀ (w : ℕ × ℕ), w.1 < 4 ∧ w.2 < 4 → fin p q w.1 w.2 = 0
  simp only [fin, chk3, Nat.add_eq_zero_iff, sum_eq_zero_iff, z01] at h
  have e0 : ∀ k, A.E (fun w => s00 k p q w.1 w.2) = _ := fun k => (hA (sv k)).1
  --> e0 : ∀ (k : ℕ), (A.E fun w => s00 k p q w.1 w.2) = Sp2 (sn 0) (sn 1) (sv k) a b
  have e1 : ∀ k, A.E (fun w => s10 k p q w.1 w.2) = _ := fun k => (hA (sv k)).2.1
  --> e1 : ∀ (k : ℕ), (A.E fun w => s10 k p q w.1 w.2) = Sx (sn 0) (sn 1) (sv k) a b
  have e2 : ∀ k, A.E (fun w => s01 k p q w.1 w.2) = _ := fun k => (hA (sv k)).2.2.1
  --> e2 : ∀ (k : ℕ), (A.E fun w => s01 k p q w.1 w.2) = Sy (sn 0) (sn 1) (sv k) a b
  have e3 : ∀ k, A.E (fun w => s20 k p q w.1 w.2) = _ := fun k => (hA (sv k)).2.2.2.1
  --> e3 : ∀ (k : ℕ), (A.E fun w => s20 k p q w.1 w.2) = (a - ↑p) * Sp2 (sn 0) (sn 1) (sv k) a b
  have e4 : ∀ k, A.E (fun w => s02 k p q w.1 w.2) = _ := fun k => (hA (sv k)).2.2.2.2
  --> e4 : ∀ (k : ℕ), (A.E fun w => s02 k p q w.1 w.2) = (b - ↑q) * Sp2 (sn 0) (sn 1) (sv k) a b
  have bd : ∀ k l u, (∀ w : ℕ × ℕ, w.1 < 4 ∧ w.2 < 4 → l ≤ s00 k p q w.1 w.2 ∧ s00 k p q w.1 w.2 ≤ u) →
      l ≤ Sp2 (sn 0) (sn 1) (sv k) a b ∧ Sp2 (sn 0) (sn 1) (sv k) a b ≤ u := fun k l u h => by
    --> k : ℕ;  l u : ℝ;  h : ∀ (w : ℕ × ℕ), w.1 < 4 ∧ w.2 < 4 → l ≤ s00 k p q w.1 w.2 ∧ s00 k p q w.1 w.2 ≤ u
    --> ⊢ l ≤ Sp2 (sn 0) (sn 1) (sv k) a b ∧ Sp2 (sn 0) (sn 1) (sv k) a b ≤ u
    rw [← e0]
    --> ⊢ (l ≤ A.E fun w => s00 k p q w.1 w.2) ∧ (A.E fun w => s00 k p q w.1 w.2) ≤ u
    exact ⟨(A.const l).ge.trans (A.mono _ _ fun w hw => (h w hw).1), (A.mono _ _ fun w hw => (h w hw).2).trans (A.const u).le⟩
  refine ⟨abs_le.2 (bd _ _ _ fun w hw => abs_le.1 (h w hw).1.1), fun k hk => bd _ _ _ fun w hw => (h w hw).1.2 k (mem_range.2 hk), fun x y z => ?_⟩
  --> x y z : ℝ
  have M := A.mono (fun w => sl2 * (x - (s10 nJ p q w.1 w.2 * (sh 0 * y) + s01 nJ p q w.1 w.2 * (sh 1 * z))) ^ 2 +
      1001 / 8000 * ∑ k ∈ range nJ, (s10 k p q w.1 w.2 * (sh 0 * y) + s01 k p q w.1 w.2 * (sh 1 * z)) ^ 2 / s00 k p q w.1 w.2 + x ^ 2 / 34 * s00 nJ p q w.1 w.2 ^ 2)
    (fun w => x ^ 2 / 34 * (sc2 + ∑ k ∈ range nJ, ((Ek (k / 2) - Eup) * s00 k p q w.1 w.2 + sgn k *
      (qt (k / 2) 0 * ((s20 k p q w.1 w.2 + ((p : ℝ) - (sn 0 : ℝ) / 2) * s00 k p q w.1 w.2) / sh 0) +
        qt (k / 2) 1 * ((s02 k p q w.1 w.2 + ((q : ℝ) - (sn 1 : ℝ) / 2) * s00 k p q w.1 w.2) / sh 1)))) + ∑ k ∈ range nJ, s00 k p q w.1 w.2 * qf k x y z) fun w hw => by
      --> w : ℕ × ℕ;  hw : w.1 < 4 ∧ w.2 < 4  ⊢ (long)
      obtain ⟨-, h1, h2, h3⟩ := h w hw
      --> h1 : 0 < ∑ x ∈ range nJ, s00 x p q w.1 w.2 * QQ x 2 2 - sl2 * (s01 nJ p q w.1 w.2 * sh 1) * (s01 nJ p q w.1 w.2 * sh 1) - 1001 / 8000 * ∑ x ∈ range nJ, s01 x p q w.1 w.2 * sh 1 * (s01 x p q w.1 w.2 * sh 1) / s00 x p q w.1 w.2
      --> ⊢ (long)
      have := pos3 h1 h2 h3 x y z
      have s1 : ∀ X Y P : ℕ → ℝ, ∑ k ∈ range nJ, (X k * (sh 0 * y) + Y k * (sh 1 * z)) ^ 2 / P k = (∑ k ∈ range nJ, X k * sh 0 * (X k * sh 0) / P k) * y ^ 2 +
          (∑ k ∈ range nJ, X k * sh 0 * (Y k * sh 1) / P k) * (2 * y * z) + (∑ k ∈ range nJ, Y k * sh 1 * (Y k * sh 1) / P k) * z ^ 2 := fun X Y P => by
        --> X Y P : ℕ → ℝ
        --> ⊢ ∑ k ∈ range nJ, (X k * (sh 0 * y) + Y k * (sh 1 * z)) ^ 2 / P k = (∑ k ∈ range nJ, X k * sh 0 * (X k * sh 0) / P k) * y ^ 2 + (∑ k ∈ range nJ, X k * sh 0 * (Y k * sh 1) / P k) * (2 * y * z) + (∑ k ∈ range nJ, Y k * sh 1 * (Y k * sh 1) / P k) * z ^ 2
        simp only [sum_mul, ← sum_add_distrib]; /-> ⊢ … = ∑ x ∈ range nJ, (X x * sh 0 * (X x * sh 0) / P x * y ^ 2 + X x * sh 0 * (Y x * sh 1) / P x * (2 * y * z) + Y x * sh 1 * (Y x * sh 1) / P x * z ^ 2) -/ exact sum_congr rfl fun _ _ => by ring
      have s2 : ∀ P : ℕ → ℝ, ∑ k ∈ range nJ, P k * qf k x y z = (∑ k ∈ range nJ, P k * QQ k 0 0) * x ^ 2 + (∑ k ∈ range nJ, P k * QQ k 0 1) * (2 * x * y) +
          (∑ k ∈ range nJ, P k * QQ k 0 2) * (2 * x * z) + (∑ k ∈ range nJ, P k * QQ k 1 1) * y ^ 2 + (∑ k ∈ range nJ, P k * QQ k 1 2) * (2 * y * z) +
          (∑ k ∈ range nJ, P k * QQ k 2 2) * z ^ 2 := fun P => by
        --> P : ℕ → ℝ
        --> ⊢ ∑ k ∈ range nJ, P k * qf k x y z = (∑ k ∈ range nJ, P k * QQ k 0 0) * x ^ 2 + (∑ k ∈ range nJ, P k * QQ k 0 1) * (2 * x * y) + (∑ k ∈ range nJ, P k * QQ k 0 2) * (2 * x * z) + (∑ k ∈ range nJ, P k * QQ k 1 1) * y ^ 2 + (∑ k ∈ range nJ, P k * QQ k 1 2) * (2 * y * z) + (∑ k ∈ range nJ, P k * QQ k 2 2) * z ^ 2
        simp only [sum_mul, ← sum_add_distrib]; /-> ⊢ ∑ k ∈ range nJ, P k * qf k x y z = ∑ x_1 ∈ range nJ, (P x_1 * QQ x_1 0 0 * x ^ 2 + P x_1 * QQ x_1 0 1 * (2 * x * y) + P x_1 * QQ x_1 0 2 * (2 * x * z) + P x_1 * QQ x_1 1 1 * y ^ 2 + P x_1 * QQ x_1 1 2 * (2 * y * z) + P x_1 * QQ x_1 2 2 * z ^ 2) -/ exact sum_congr rfl fun _ _ => by simp only [qf, QQ, sum_range_succ, sum_range_zero]; /-> x✝ : x✝¹ ∈ range nJ  ⊢ (long) -/ ring
      rw [s1, s2]; rw [sqr_eq] at this; linarith only [this]
  simp only [A.add, A.mul, A.mulr, A.sum, A.const, A.div, e0, e3, e4] at M
  refine le_trans (add_le_add (add_le_add (mul_le_mul_of_nonneg_left (le_trans (le_of_eq ?_) (A.sq _)) (by unfold sl2; /-> ⊢ 0 ≤ sw / (2 * 0.11 ^ 2) -/ positivity))
    (mul_le_mul_of_nonneg_left (sum_le_sum fun k hk => le_trans (le_of_eq ?_) (A.sqdiv _ _ fun w hw => b0.trans_le ((h w hw).1.2 k hk).1)) (by norm_num)))
    (mul_le_mul_of_nonneg_left (le_trans (le_of_eq ?_) (A.sq _)) (by positivity))) (M.trans (le_of_eq ?_))
  --> ⊢ … = (A.E fun i => x - (s10 nJ p q i.1 i.2 * (sh 0 * y) + s01 nJ p q i.1 i.2 * (sh 1 * z))) ^ 2
  · simp only [A.sub, A.const, A.add, A.mulr, e1, e2]
  --> k : ℕ;  hk : k ∈ range nJ
  --> ⊢ … = (A.E fun i => s10 k p q i.1 i.2 * (sh 0 * y) + s01 k p q i.1 i.2 * (sh 1 * z)) ^ 2 / A.E fun w => s00 k p q w.1 w.2
  · simp only [A.add, A.mulr, e0, e1, e2]
  --> ⊢ Sp2 (sn 0) (sn 1) (sv nJ) a b ^ 2 = (A.E fun i => s00 nJ p q i.1 i.2) ^ 2
  · rw [e0]
  --> ⊢ x ^ 2 / 34 * (sc2 + ∑ x ∈ range nJ, ((Ek (x / 2) - Eup) * Sp2 (sn 0) (sn 1) (sv x) a b + sgn x * (qt (x / 2) 0 * (((a - ↑p) * Sp2 (sn 0) (sn 1) (sv x) a b + (↑p - ↑(sn 0) / 2) * Sp2 (sn 0) (sn 1) (sv x) a b) / sh 0) + qt (x / 2) 1 * (((b - ↑q) * Sp2 (sn 0) (sn 1) (sv x) a b + (↑q - ↑(sn 1) / 2) * Sp2 (sn 0) (sn 1) (sv x) a b) / sh 1)))) + ∑ x_1 ∈ range nJ, Sp2 (sn 0) (sn 1) (sv x_1) a b * qf x_1 x y z = …
  · congr 3; exact sum_congr rfl fun _ _ => by ring

def xi (i : ℕ) (x : Config 34) : ℝ := sh i * ∑ e, tuck (4 * i + 3) (x e) + (sn i : ℝ) / 2
def spl (k : ℕ) (x : Config 34) : ℝ := Sp2 (sn 0) (sn 1) (sv k) (xi 0 x) (xi 1 x)

theorem top (F : All) (H : Final.Facts) (U : HF.Facts) : quantity ≤ Numerics.Top := by
  obtain ⟨-, -, ⟨n0, b0, w0, w1⟩, hn, -⟩ := id H
  --> n0 : 0 < nC;  b0 : 0 < sbd 0;  w0 : 0 < sw;  w1 : sw ≤ 0.11
  --> hn : ∀ i < 2, 0 < sn i ∧ 0 < sh i ∧ 34 * gmx i * sh i ≤ ↑(sn i) / 2
  have xr : ∀ i < 2, ∀ x, 0 ≤ xi i x ∧ xi i x ≤ sn i := fun i hi x => by
    --> i : ℕ;  hi : i < 2;  x : Config 34  ⊢ 0 ≤ xi i x ∧ xi i x ≤ ↑(sn i)
    obtain ⟨-, s0, s1⟩ := hn i hi
    --> s0 : 0 < sh i;  s1 : 34 * gmx i * sh i ≤ ↑(sn i) / 2
    have g : ∀ y, |tuck (4 * i + 3) y| ≤ gmx i := fun y => by
      --> y : Space  ⊢ |tuck (4 * i + 3) y| ≤ gmx i
      interval_cases i; /-> hi : 0 < 2;  s0 : 0 < sh 0;  s1 : 34 * gmx 0 * sh 0 ≤ ↑(sn 0) / 2  ⊢ |tuck (4 * 0 + 3) y| ≤ gmx 0 -/ exacts [(g_bound F.hull F.tuck y).1, (g_bound F.hull F.tuck y).2]
    have := (abs_sum_le_sum_abs _ _).trans (sum_le_sum (s := univ) fun (e : Fin 34) _ => g (x e))
    --> this : |∑ i_1, tuck (4 * i + 3) (x i_1)| ≤ ∑ i_1, gmx i
    simp only [sum_const, card_univ, Fintype.card_fin, nsmul_eq_mul, Nat.cast_ofNat, abs_le] at this
    --> this : -(34 * gmx i) ≤ ∑ i_1, tuck (4 * i + 3) (x i_1) ∧ ∑ i_1, tuck (4 * i + 3) (x i_1) ≤ 34 * gmx i
    unfold xi; /-> ⊢ 0 ≤ sh i * ∑ e, tuck (4 * i + 3) (x e) + ↑(sn i) / 2 ∧ sh i * ∑ e, tuck (4 * i + 3) (x e) + ↑(sn i) / 2 ≤ ↑(sn i) -/ constructor <;> nlinarith [this.1, this.2]
  have xt : ∀ i < 2, Tempered (xi i) := fun i hi =>
    ((Tempered.const _).mul (Tempered.sum _ fun e _ => (tuck_t F (by unfold nT; omega)).comp (Tempered.apply e))).add (.const _)
  have xd : ∀ i, Differentiable ℝ (xi i) := fun i => by unfold xi; /-> i : ℕ  ⊢ Differentiable ℝ fun x => sh i * ∑ e, tuck (4 * i + 3) (x e) + ↑(sn i) / 2 -/ fun_prop
  have xp : ∀ i < 2, ∀ e d x, pd (unitOf e d) (xi i) x = sh i * tuck (4 * i + d) (x e) := fun i hi e d x => by
    --> i : ℕ;  hi : i < 2;  e : Fin 34;  d : Fin 3;  x : Config 34
    --> ⊢ pd (unitOf e d) (xi i) x = sh i * tuck (4 * i + ↑d) (x e)
    unfold xi
    --> ⊢ pd (unitOf e d) (fun x => sh i * ∑ e, tuck (4 * i + 3) (x e) + ↑(sn i) / 2) x = sh i * tuck (4 * i + ↑d) (x e)
    rw [pd_add (by fun_prop) (by fun_prop), pd_const, pd_const_mul, pd_sum _ fun _ _ => by fun_prop]
    --> ⊢ sh i * ∑ i_1, pd (unitOf e d) (fun x => tuck (4 * i + 3) (x i_1)) x + 0 = sh i * tuck (4 * i + ↑d) (x e)
    simp only [pd_particle _ _ _ (tuck_d _ _), pd_tuck H hi, sum_ite_eq', mem_univ, if_true, add_zero]
  have st : ∀ k, Tempered (spl k) := fun k => Sp2_t _ _ _ (xt 0 (by omega)) (xt 1 (by omega))
  have sd : ∀ k, Differentiable ℝ (spl k) := fun k => Sp2_d _ _ _ (xd 0) (xd 1)
  have ss : ∀ k i j x, spl k (x ∘ Equiv.swap i j) = spl k x := fun k i j x => by
    --> k : ℕ;  i j : Fin 34;  x : Fin 34 → Space  ⊢ spl k (x ∘ ⇑(Equiv.swap i j)) = spl k x
    have : ∀ m, xi m (x ∘ Equiv.swap i j) = xi m x := fun m => by
      --> m : ℕ  ⊢ xi m (x ∘ ⇑(Equiv.swap i j)) = xi m x
      simp only [xi, Function.comp_apply, Equiv.sum_comp (Equiv.swap i j) fun e => tuck (4 * m + 3) (x e)]
    simp only [spl, this]
  have sp : ∀ k e d x, pd (unitOf e d) (spl k) x = Sx (sn 0) (sn 1) (sv k) (xi 0 x) (xi 1 x) * (sh 0 * tuck (4 * 0 + d) (x e)) +
      Sy (sn 0) (sn 1) (sv k) (xi 0 x) (xi 1 x) * (sh 1 * tuck (4 * 1 + d) (x e)) := fun k e d x => by
    --> k : ℕ;  e : Fin 34;  d : Fin 3;  x : Config 34
    --> ⊢ pd (unitOf e d) (spl k) x = Sx (sn 0) (sn 1) (sv k) (xi 0 x) (xi 1 x) * (sh 0 * tuck (4 * 0 + ↑d) (x e)) + Sy (sn 0) (sn 1) (sv k) (xi 0 x) (xi 1 x) * (sh 1 * tuck (4 * 1 + ↑d) (x e))
    rw [← xp 0 (by omega), ← xp 1 (by omega)]; /-> ⊢ pd (unitOf e d) (spl k) x = … * pd (unitOf e d) (xi 0) x + … * pd (unitOf e d) (xi 1) x -/ exact Sp2_pd _ _ _ (xd 0) (xd 1) _ _
  have K := fun x => spline_key H (xr 0 (by omega) x) (xr 1 (by omega) x)
  have uw : ∀ k s, Tempered fun x : Config 34 => ∑ i, Upot k s (x i) := fun k s => Tempered.sum _ fun e _ => (Upot_t F k s).comp (Tempered.apply e)
  obtain ⟨V, hV⟩ : ∃ V : Config 34 → ℝ, V = fun x => spl nJ x ^ 2 + sl2 * ∑ i, ∑ k, ((if (2 : Fin 3) = k then 1 else 0) - pd (unitOf i k) (spl nJ) x) ^ 2 := ⟨_, rfl⟩
  have Vw : Weight V := by
    rw [hV]; have := st nJ; generalize spl nJ = f at this; /-> f : Config 34 → ℝ;  this : Tempered f  ⊢ Weight fun x => f x ^ 2 + sl2 * ∑ i, ∑ k, ((if 2 = k then 1 else 0) - pd (unitOf i k) f x) ^ 2 -/ exact Slow.weight (by fun_prop)
  refine le_of_forall_pos_le_add fun ε hε => ?_
  --> ε : ℝ;  hε : 0 < ε  ⊢ quantity ≤ Numerics.Top + ε
  obtain ⟨ψ, hψ, hE, hI⟩ := Cav.localise (N := 34) (up := 17) (nuc := nuclei) (n := nJ) (p := spl) (V := V) (c := sc2)
    (U := fun k x => Ek (k / 2) - Eup + ∑ i, Upot (k / 2) (sgn k) (x i)) b0 (by unfold nJ; omega) (fun k _ => st k) (fun k _ => sd k) ss
    (fun k hk x => (K x).2.1 k hk) (fun k _ => ((Tempered.const _).add (uw _ _)).weight) Vw
    (fun k hk ψ hψ hP h1 => by
      --> k : ℕ;  hk : k < nJ;  ψ : (Fin 34 → Space) → ℝ;  hψ : Test ψ;  hP : Pauli 17 ψ
      --> h1 : ∫ (x : Fin 34 → Space), ψ x ^ 2 = 1
      --> ⊢ (molecule 34 17 nuclei).groundEnergy + ∫ (x : Config 34), (Ek (k / 2) - Eup + ∑ i, Upot (k / 2) (sgn k) (x i)) * ψ x ^ 2 ≤ (molecule 34 17 nuclei).energy ψ
      have hk : k / 2 < nC := by unfold nJ at hk; /-> hk : k < nC * 2 -/ omega
      have c : Ek (k / 2) + ∫ x, (∑ i, Upot (k / 2) (sgn k) (x i)) * ψ x ^ 2 ≤ (molecule 34 17 nuclei).energy ψ := by
        unfold sgn; split_ifs; /-> h✝ : k % 2 = 0  ⊢ Ek (k / 2) + ∫ (x : Fin 34 → Space), (∑ x_1, Upot (k / 2) 1 (x x_1)) * ψ x ^ 2 ≤ (molecule 34 17 nuclei).energy ψ -/ exacts [cert F hk hψ hP h1, cert_mir F H hk hψ hP h1]
      simp only [add_mul]
      --> ⊢ … + ∫ (x : Config 34), (Ek (k / 2) - Eup) * ψ x ^ 2 + (∑ i, Upot (k / 2) (sgn k) (x i)) * ψ x ^ 2 ≤ (molecule 34 17 nuclei).energy ψ
      rw [integral_add (by fun_prop) ((uw _ _).weight.mul_rapid (by fun_prop)).integrable, integral_const_mul, h1]
      --> ⊢ … + ((Ek (k / 2) - Eup) * 1 + ∫ (a : Config 34), (∑ i, Upot (k / 2) (sgn k) (a i)) * ψ a ^ 2) ≤ (molecule 34 17 nuclei).energy ψ
      linarith [hf U])
    (fun x => by
      --> x : Config 34
      --> ⊢ V x + 1001 / 8000 * ∑ i, ∑ d, ∑ k ∈ range nJ, pd (unitOf i d) (spl k) x ^ 2 / spl k x ≤ sc2 + ∑ k ∈ range nJ, spl k x * (Ek (k / 2) - Eup + ∑ i, Upot (k / 2) (sgn k) (x i))
      have S := sum_le_sum (s := univ) fun (e : Fin 34) _ => sum_le_sum (s := univ) fun (d : Fin 3) _ =>
        (K x).2.2 (if (2 : Fin 3) = d then 1 else 0) (tuck (4 * 0 + d) (x e)) (tuck (4 * 1 + d) (x e))
      have o : ∑ e : Fin 34, ∑ d : Fin 3, (if (2 : Fin 3) = d then (1 : ℝ) else 0) ^ 2 / 34 = 1 := by simp [Fin.sum_univ_three]
      simp only [← sp, show ∀ k, Sp2 (sn 0) (sn 1) (sv k) (xi 0 x) (xi 1 x) = spl k x from fun _ => rfl, sum_add_distrib, ← sum_mul, o, ← mul_sum] at S
      rw [hV]; refine le_trans (le_of_eq (by ring)) (S.trans (le_of_eq ?_))
      --> ⊢ 1 * (sc2 + ∑ x_1 ∈ range nJ, spl x_1 x * (Ek (x_1 / 2) - Eup + sgn x_1 * (qt (x_1 / 2) 0 * ((xi 0 x - ↑(sn 0) / 2) / sh 0) + qt (x_1 / 2) 1 * ((xi 1 x - ↑(sn 1) / 2) / sh 1)))) + ∑ x_1, ∑ x_2, ∑ x_3 ∈ range nJ, spl x_3 x * qf x_3 (if 2 = x_2 then 1 else 0) (tuck (4 * 0 + ↑x_2) (x x_1)) (tuck (4 * 1 + ↑x_2) (x x_1)) = …
      rw [one_mul, add_assoc, sum_congr rfl fun _ _ => sum_comm (s := (univ : Finset (Fin 3))), sum_comm (s := (univ : Finset (Fin 34))), ← sum_add_distrib]
      --> ⊢ sc2 + ∑ x_1 ∈ range nJ, (… + ∑ x_2, ∑ x_3, spl x_1 x * qf x_1 (if 2 = x_3 then 1 else 0) (tuck (4 * 0 + ↑x_3) (x x_2)) (tuck (4 * 1 + ↑x_3) (x x_2))) = …
      refine congrArg _ (sum_congr rfl fun k _ => ?_)
      --> k : ℕ;  x✝ : k ∈ range nJ
      --> ⊢ spl k x * (Ek (k / 2) - Eup + sgn k * (qt (k / 2) 0 * ((xi 0 x - ↑(sn 0) / 2) / sh 0) + qt (k / 2) 1 * ((xi 1 x - ↑(sn 1) / 2) / sh 1))) + ∑ x_1, ∑ x_2, spl k x * qf k (if 2 = x_2 then 1 else 0) (tuck (4 * 0 + ↑x_2) (x x_1)) (tuck (4 * 1 + ↑x_2) (x x_1)) = …
      have xe : ∀ i < 2, (xi i x - (sn i : ℝ) / 2) / sh i = ∑ e, tuck (4 * i + 3) (x e) := fun i hi => by
        --> i : ℕ;  hi : i < 2  ⊢ (xi i x - ↑(sn i) / 2) / sh i = ∑ e, tuck (4 * i + 3) (x e)
        rw [xi, add_sub_cancel_right, mul_div_cancel_left₀ _ (hn i hi).2.1.ne']
      have q : ∀ y, ∑ d : Fin 3, qf k (if (2 : Fin 3) = d then 1 else 0) (tuck (4 * 0 + d) y) (tuck (4 * 1 + d) y) =
          qsq (k / 2) (tuck 0 y) (tuck 1 y) (tuck 2 y) (tuck 4 y) (tuck 5 y) (tuck 6 y) := fun y => by
        --> y : Space
        --> ⊢ ∑ d, qf k (if 2 = d then 1 else 0) (tuck (4 * 0 + ↑d) y) (tuck (4 * 1 + ↑d) y) = qsq (k / 2) (tuck 0 y) (tuck 1 y) (tuck 2 y) (tuck 4 y) (tuck 5 y) (tuck 6 y)
        simp only [qf]; rw [sum_comm]; /-> ⊢ ∑ y_1 ∈ range 3, ∑ x, ((qa (k / 2) y_1 0 * if 2 = x then 1 else 0) + (qa (k / 2) y_1 1 * tuck (4 * 0 + ↑x) y + qa (k / 2) y_1 2 * tuck (4 * 1 + ↑x) y)) ^ 2 = … -/ exact sum_congr rfl fun j _ => by simp [Fin.sum_univ_three, sqr_eq]
      simp only [← mul_sum, q, Upot, sum_add_distrib, xe 0 (by omega), xe 1 (by omega)]; ring) (ε / 2) (by positivity)
  --> ψ : (Fin 34 → Space) → ℝ;  hψ : (molecule 34 17 nuclei).IsState ψ
  --> hE : (molecule 34 17 nuclei).energy ψ < (molecule 34 17 nuclei).groundEnergy + ε / 2
  --> hI : ∫ (x : Config 34), V x * ψ x ^ 2 ≤ sc2 + ε / 2
  have ht : Test ψ := ⟨hψ.1, hψ.2.1⟩
  have u := Cav.upper (l := 0.024) w0 w1 (st nJ) (sd nJ) (fun x => (K x).1) (ss nJ) hψ
  --> u : ((molecule 34 17 nuclei).inCavity 0.11 ![0, 0, 24e-3]).groundEnergy ≤ (molecule 34 17 nuclei).energy ψ + ∫ (x : Config 34), Cav.cost sw 0.11 24e-3 (spl nJ) x * ψ x ^ 2
  have e : ∀ x, Cav.cost sw 0.11 0.024 (spl nJ) x * ψ x ^ 2 = (0.11 - sw) ^ 2 / (4 * sw) * ψ x ^ 2 + 0.024 ^ 2 / 2 * (V x * ψ x ^ 2) := fun x => by
    --> x : Config 34
    --> ⊢ Cav.cost sw 0.11 24e-3 (spl nJ) x * ψ x ^ 2 = (0.11 - sw) ^ 2 / (4 * sw) * ψ x ^ 2 + 24e-3 ^ 2 / 2 * (V x * ψ x ^ 2)
    rw [hV, Cav.cost, sl2, add_mul, mul_assoc]
  simp only [e] at u
  --> u : … ≤ (molecule 34 17 nuclei).energy ψ + ∫ (x : Config 34), (0.11 - sw) ^ 2 / (4 * sw) * ψ x ^ 2 + 24e-3 ^ 2 / 2 * (V x * ψ x ^ 2)
  rw [integral_add (by fun_prop) (by fun_prop), integral_const_mul, integral_const_mul, hψ.2.2.2] at u
  --> u : … ≤ (molecule 34 17 nuclei).energy ψ + ((0.11 - sw) ^ 2 / (4 * sw) * 1 + 24e-3 ^ 2 / 2 * ∫ (a : Config 34), V a * ψ a ^ 2)
  rw [quantity, Numerics.Top]; /-> ⊢ ((molecule 34 17 nuclei).inCavity 0.11 ![0, 0, 24e-3]).groundEnergy - (molecule 34 17 nuclei).groundEnergy ≤ (0.11 - sw) ^ 2 / (4 * sw) + 24e-3 ^ 2 / 2 * sc2 + ε -/ linarith only [u, hE, hI, hε]

end W
end
end

-- Module Main
def Main.Facts : Prop :=
  ((Numerics.«Top») < (0.02542684 : ℝ)) ∧
  True
theorem Facts.Rad (h : _root_.Facts) : Rad.Facts :=
  ⟨h.1, h.2.1, h.2.2.1, h.2.2.2.1, h.2.2.2.2.1, h.2.2.2.2.2.1, h.2.2.2.2.2.2.1, trivial⟩
theorem Facts.Kd (h : _root_.Facts) : Kd.Facts :=
  ⟨h.2.2.2.2.2.2.2.1, h.2.2.2.2.2.2.2.2.1, h.2.2.2.2.2.2.2.2.2.1, trivial⟩
theorem Facts.Base (h : _root_.Facts) : Base.Facts := …  -- left out, as it's much like another proof
theorem Facts.Pair (h : _root_.Facts) : Pair.Facts :=
  ⟨h.2.2.2.2.2.2.2.2.2.2.2.2.2.2.2.2.2.2.1, h.2.2.2.2.2.2.2.2.2.2.2.2.2.2.2.2.2.2.2.1, trivial⟩
theorem Facts.CoreA (h : _root_.Facts) : CoreA.Facts :=
  ⟨h.2.2.2.2.2.2.2.2.2.2.2.2.2.2.2.2.2.2.2.2.1, h.2.2.2.2.2.2.2.2.2.2.2.2.2.2.2.2.2.2.2.2.2.1, h.2.2.2.2.2.2.2.2.2.2.2.2.2.2.2.2.2.2.2.2.2.2.1, h.2.2.2.2.2.2.2.2.2.2.2.2.2.2.2.2.2.2.2.2.2.2.2.1, h.2.2.2.2.2.2.2.2.2.2.2.2.2.2.2.2.2.2.2.2.2.2.2.2.1, h.2.2.2.2.2.2.2.2.2.2.2.2.2.2.2.2.2.2.2.2.2.2.2.2.2.1, h.2.2.2.2.2.2.2.2.2.2.2.2.2.2.2.2.2.2.2.2.2.2.2.2.2.2.1, trivial⟩
theorem Facts.CoreB (h : _root_.Facts) : CoreB.Facts :=
  ⟨h.2.2.2.2.2.2.2.2.2.2.2.2.2.2.2.2.2.2.2.2.2.2.2.2.2.2.2.1, h.2.2.2.2.2.2.2.2.2.2.2.2.2.2.2.2.2.2.2.2.2.2.2.2.2.2.2.2.1, h.2.2.2.2.2.2.2.2.2.2.2.2.2.2.2.2.2.2.2.2.2.2.2.2.2.2.2.2.2.1, h.2.2.2.2.2.2.2.2.2.2.2.2.2.2.2.2.2.2.2.2.2.2.2.2.2.2.2.2.2.2.1, h.2.2.2.2.2.2.2.2.2.2.2.2.2.2.2.2.2.2.2.2.2.2.2.2.2.2.2.2.2.2.2.1, h.2.2.2.2.2.2.2.2.2.2.2.2.2.2.2.2.2.2.2.2.2.2.2.2.2.2.2.2.2.2.2.2.1, h.2.2.2.2.2.2.2.2.2.2.2.2.2.2.2.2.2.2.2.2.2.2.2.2.2.2.2.2.2.2.2.2.2.1, trivial⟩
theorem Facts.Hull (h : _root_.Facts) : Hull.Facts :=
  ⟨h.2.2.2.2.2.2.2.2.2.2.2.2.2.2.2.2.2.2.2.2.2.2.2.2.2.2.2.2.2.2.2.2.2.2.1, h.2.2.2.2.2.2.2.2.2.2.2.2.2.2.2.2.2.2.2.2.2.2.2.2.2.2.2.2.2.2.2.2.2.2.2.1, h.2.2.2.2.2.2.2.2.2.2.2.2.2.2.2.2.2.2.2.2.2.2.2.2.2.2.2.2.2.2.2.2.2.2.2.2.1, h.2.2.2.2.2.2.2.2.2.2.2.2.2.2.2.2.2.2.2.2.2.2.2.2.2.2.2.2.2.2.2.2.2.2.2.2.2.1, h.2.2.2.2.2.2.2.2.2.2.2.2.2.2.2.2.2.2.2.2.2.2.2.2.2.2.2.2.2.2.2.2.2.2.2.2.2.2.1, h.2.2.2.2.2.2.2.2.2.2.2.2.2.2.2.2.2.2.2.2.2.2.2.2.2.2.2.2.2.2.2.2.2.2.2.2.2.2.2.1, trivial⟩
theorem Facts.Tuck (h : _root_.Facts) : Tuck.Facts := …  -- left out, as it's much like another proof
theorem Facts.Ons (h : _root_.Facts) : Ons.Facts := …  -- left out, as it's much like another proof
theorem Facts.Omg (h : _root_.Facts) : Omg.Facts :=
  ⟨h.2.2.2.2.2.2.2.2.2.2.2.2.2.2.2.2.2.2.2.2.2.2.2.2.2.2.2.2.2.2.2.2.2.2.2.2.2.2.2.2.2.2.2.2.2.2.1, trivial⟩
theorem Facts.Cert (h : _root_.Facts) : Cert.Facts := …  -- left out, as it's much like another proof
theorem Facts.HF (h : _root_.Facts) : HF.Facts :=
  ⟨h.2.2.2.2.2.2.2.2.2.2.2.2.2.2.2.2.2.2.2.2.2.2.2.2.2.2.2.2.2.2.2.2.2.2.2.2.2.2.2.2.2.2.2.2.2.2.2.2.2.2.2.2.2.1, h.2.2.2.2.2.2.2.2.2.2.2.2.2.2.2.2.2.2.2.2.2.2.2.2.2.2.2.2.2.2.2.2.2.2.2.2.2.2.2.2.2.2.2.2.2.2.2.2.2.2.2.2.2.2.1, trivial⟩
theorem Facts.Final (h : _root_.Facts) : Final.Facts := …  -- left out, as it's much like another proof
theorem Facts.Main (h : _root_.Facts) : Main.Facts :=
  ⟨h.2.2.2.2.2.2.2.2.2.2.2.2.2.2.2.2.2.2.2.2.2.2.2.2.2.2.2.2.2.2.2.2.2.2.2.2.2.2.2.2.2.2.2.2.2.2.2.2.2.2.2.2.2.2.2.2.2.2.2.2.1, trivial⟩
section
theorem main : Facts → Claim (0) ∧ ¬Claim (0.02542684) := fun h =>
  ⟨sub_nonneg.2 (Cav.lower (by norm_num)), not_le.2 ((W.top ⟨h.Kd, h.Base, h.Rad, h.Pair, h.CoreA, h.CoreB, h.Hull, h.Tuck, h.Ons, h.Omg, h.Cert⟩
    h.Final h.HF).trans_lt h.Main.1)⟩
end
```
